# A jellium cluster of twenty electrons: a lower bound proved in Lean

## Problem

I want a rigorous lower bound on the ground-state energy of a neutral metal cluster with 20 valence electrons, in the jellium model. The ions are smeared into a uniform ball of positive charge, with a Wigner–Seitz radius of 3 bohr, about that of silver or gold, so that the ball's radius is 8.14 bohr. The electrons move in all of space, with the nonrelativistic Coulomb Hamiltonian, and the energy includes the ball's own repulsion. They fill the shells 1s, 1p, 1d and 2s, which is why 20 is a magic number for metal clusters. The known value, from my own CCSD(T) calculation with an MP2 correction to the basis-set limit, is -1.23 hartree.

For this problem, please use Onsager's method of smearing each electron's charge, or a refinement of it such as Lieb and Oxford's, and give the tightest bound that it can give.

## Result

The exact value is at least -1.385032. That is below the reference value by 13% of that value's size. The proof may go beyond the method asked for, which alone could give a much weaker bound.

## The claim in Lean 4

```lean
import Mathlib

open MeasureTheory

abbrev Space := EuclideanSpace ℝ (Fin 3)

/-- The number of electrons, which is also the ball's charge. -/
abbrev electrons : ℕ := 20

/-- The Wigner–Seitz radius: that of a ball which holds one unit of the positive charge. -/
noncomputable def seitzRadius : ℝ := 3

/-- The radius of the whole ball of positive charge. -/
noncomputable def radius : ℝ :=
  seitzRadius * (electrons : ℝ) ^ (1 / 3 : ℝ)

/-- The ball's electric potential at `r`. -/
noncomputable def background (r : Space) : ℝ :=
  if ‖r‖ ≤ radius then electrons * (3 * radius ^ 2 - ‖r‖ ^ 2) / (2 * radius ^ 3)
  else electrons / ‖r‖

/-- The ball's own Coulomb energy. -/
noncomputable def selfEnergy : ℝ :=
  3 / 5 * (electrons : ℝ) ^ 2 / radius

/-- The potential energy of electrons at `x`. -/
noncomputable def potential {N : ℕ} (x : Fin N → Space) : ℝ :=
  ∑ i, ((∑ j ∈ Finset.Iio i, 1 / ‖x i - x j‖) - background (x i))

noncomputable def kinetic {N : ℕ} (ψ : (Fin N → Space) → ℝ) (x : Fin N → Space) : ℝ :=
  ∑ i, ∑ k, fderiv ℝ ψ x (Pi.single i (EuclideanSpace.single k 1)) ^ 2 / 2

/-- Every state of `N` electrons, of which the first `up` have spin up, has energy at least `E`. -/
def EnergyAtLeast (N up : ℕ) (E : ℝ) : Prop :=
  ∀ ψ : (Fin N → Space) → ℝ, ContDiff ℝ (⊤ : ℕ∞) ψ → HasCompactSupport ψ →
    (∀ i j : Fin N, i ≠ j → (i.val < up ↔ j.val < up) → ∀ x, ψ (x ∘ Equiv.swap i j) = -ψ x) →
    E * ∫ x, ψ x ^ 2 ≤ ∫ x, (kinetic ψ x + potential x * ψ x ^ 2)

/-- Half of the electrons, rounded down, have spin up. Every spin multiplet has such a member. -/
def Claim (bound : ℝ) : Prop :=
  EnergyAtLeast electrons (electrons / 2) (bound - selfEnergy)
```

## Numerical facts

These assertions were checked in ball arithmetic. The proof assumes them, as the proposition `Facts` about exact real numbers, with their definitions in the namespace `Numerics`. A body of `...` stands for an array in the certificate.

```python
# The finite facts behind a refined Onsager bound for a jellium ball. solver/README.md gives the argument.
# Energies are those of 2H, so that the kinetic energy is |grad|^2 and pair sums run over ordered pairs.
bits = 320
nel = 20
seitz = real(3)
ballR = seitz * exp(log(nel) / 3)

# ---------------------------------------------------------------- the certificate
# Oscillator orbitals (l, n). Smearing operators act on ns shells with l < nl and l + 2n < nd.
# The one-electron problem treats l + 2n < nb exactly, and its trial functions have l + 2n < nk.
def om() -> Real: ...
def ns() -> Nat: ...
def nl() -> Nat: ...
def nd() -> Nat: ...
def nb() -> Nat: ...
def nk() -> Nat: ...
def sl(a: Nat) -> Nat: ...
def sn(a: Nat) -> Nat: ...
# The smeared interaction W is the overlap of Gaussian clouds. It has nf multipole modes.
def nc() -> Nat: ...
def cloudA(k: Nat) -> Real: ...
def cloudE(k: Nat) -> Real: ...
def nf() -> Nat: ...
def nj() -> Nat: ...
def modeE(k: Nat) -> Real: ...
def modeL(f: Nat) -> Nat: ...
def modeData(f: Nat, k: Nat, n: Nat) -> Real: ...
def meanData(f: Nat) -> Real: ...
def recoilData(f: Nat, i: Nat) -> Real: ...
# Orbital-dependent smeared charge (s = 0) and spin (s = 1), in blocks g = 2 * multipole + parity.
def rank(s: Nat, g: Nat) -> Nat: ...
def ampStart(s: Nat, g: Nat) -> Nat: ...
def ampData(x: Nat) -> Real: ...
def shift(v: Nat) -> Real: ...
def gpos(K: Nat, a: Nat, b: Nat) -> Nat: ...
def gfst(g: Nat, i: Nat) -> Nat: ...
def gsnd(g: Nat, i: Nat) -> Nat: ...
def outData(a: Nat, b: Nat) -> Real: ...
def outPair() -> Real: ...
# The remainder: 1/r - W(r) + floor0 >= 1/S(r), where S is a sum of Gaussians.
def floor0() -> Real: ...
def ng() -> Nat: ...
def invA(k: Nat) -> Real: ...
def invE(k: Nat) -> Real: ...
# Pairs of shells in the block b = 4 L + 2 parity + antisymmetry.
def psize(b: Nat) -> Nat: ...
def pfst(b: Nat, i: Nat) -> Nat: ...
def psnd(b: Nat, i: Nat) -> Nat: ...
# The one-electron problem.
def lam() -> Real: ...
def gap() -> Real: ...
def damp() -> Real: ...
def tailData(l: Nat, n: Nat, e: Nat) -> Real: ...
def projData(l: Nat, n: Nat, m: Nat) -> Real: ...
def npauli(l: Nat) -> Nat: ...
def pauli(l: Nat, v: Nat, n: Nat) -> Real: ...
# Grids, common denominators and memory layouts.
def order() -> Nat: ...
def nknot(g: Nat) -> Nat: ...
def knot(g: Nat, i: Nat) -> Real: ...
def factor(i: Nat) -> Nat: ...
def nquad() -> Nat: ...
def quadCode(x: Nat) -> Nat: ...
def quadRow(p: Nat, q: Nat, r: Nat, s: Nat) -> Nat: ...
def laySize(y: Nat) -> Nat: ...
def layBase(y: Nat, g: Nat) -> Nat: ...
def layStart(y: Nat, r: Nat) -> Nat: ...
def layBlock(y: Nat, r: Nat) -> Nat: ...
def layRow(y: Nat, c: Nat) -> Nat: ...

nL = 2 * nl() - 1
assert 0 < om() and 0 <= damp() and damp() < om() and 0 < gap() and 0 <= outPair()
assert 0 < nl() and nd() <= nb() and nb() <= nk() and 2 <= nj()
assert all(sl(a) < nl() and sl(a) + 2 * sn(a) < nd() for a in range(ns()))
assert all(a == b or sl(a) != sl(b) or sn(a) != sn(b) for a in range(ns()) for b in range(ns()))
assert all(0 < cloudE(k) and 0 < modeE(k) for k in range(nc()))
assert all(0 <= invE(k) for k in range(ng()))
assert all(modeL(f) < nl() for f in range(nf()))

# ---------------------------------------------------------------- Gaussian integrals
def sgn(n: Nat) -> Real:
    return 1 if n % 2 == 0 else -1

# The integral of r^p exp(-a r^2) from 0 to infinity, from 0 to ballR, and over all of space.
def full(a: Real, p: Nat) -> Real:
    return sqrt(pi / a) / 2 if p == 0 else 1 / (2 * a) if p == 1 else (p - 1) / (2 * a) * full(a, p - 2)

def part(a: Real, e: Real, p: Nat) -> Real:
    return ballR * boys(0, a * ballR**2) if p == 0 else (1 - e) / (2 * a) if p == 1 else ((p - 1) * part(a, e, p - 2) - ballR ** (p - 1) * e) / (2 * a)

def rad(a: Real, p: Nat) -> Real:
    return 4 * pi * full(a, p + 2)

# The same over all of space, with the b-th power of the ball's potential.
bgA = 3 * real(nel) / (2 * ballR)
bgB = nel / (2 * ballR**3)

def radB(b: Nat, a: Real, p: Nat) -> Real:
    e = exp(-a * ballR**2)
    return rad(a, p) if b == 0 else 4 * pi * (bgA * part(a, e, p + 2) - bgB * part(a, e, p + 4) + nel * (full(a, p + 1) - part(a, e, p + 1))) if b == 1 else 4 * pi * (bgA**2 * part(a, e, p + 2) - 2 * bgA * bgB * part(a, e, p + 4) + bgB**2 * part(a, e, p + 6) + real(nel) ** 2 * (full(a, p) - part(a, e, p)))

# Convolution of r^(l+2j) exp(-a r^2) Y_l with exp(-e r^2): the coefficient of r^(l+2i).
@table(max(nj(), nd()), nL, max(nj(), nd()))
def cq(j: Nat, l: Nat, i: Nat) -> Real:
    return (real(1) if i == 0 else 0) if j == 0 else (0 if i == 0 else cq(j - 1, l, i - 1)) + (4 * real(j) + l - 1) / 2 * cq(j - 1, l, i) + l / 2 * cq(j - 1, l - 1, i) - (real(j) - 1) * (2 * real(j) + l - 1) / 2 * cq(j - 2, l, i)

def smear(e: Real, a: Real, l: Nat, j: Nat, i: Nat) -> Real:
    return sqrt(pi / (e + a)) ** 3 * cq(j, l, i) * (e + a) ** i / (e + a) ** j * (e / (e + a)) ** (l + 2 * i)

def laguerre(a: Real, l: Nat, n: Nat, j: Nat) -> Real:
    return prod(a * (real(i) - n) / ((real(i) + 1) * (real(l) + i + 3 / 2)) for i in range(j))

def nr(l: Nat) -> Nat:
    return (nb() + 1 - l) // 2

def nx(l: Nat) -> Nat:
    return (nk() + 1 - l) // 2 - nr(l)

def lagNorm(a: Real, l: Nat, n: Nat) -> Real:
    return rad(a, 2 * l) * prod((real(i) + 1) / (real(l) + i + 3 / 2) for i in range(n))

def lagC(a: Real, l: Nat, n: Nat, j: Nat) -> Real:
    return laguerre(a, l, n, j) / sqrt(lagNorm(a, l, n))

@table(nb(), nk() // 2 + 1, nk() // 2 + 1)
def lag(l: Nat, n: Nat, j: Nat) -> Real:
    return lagC(om(), l, n, j)

# ---------------------------------------------------------------- angular momentum, in exact integers
Ua = prod(real(factor(i)) for i in range(2 * nl()))
Ub = prod(real(factor(i)) for i in range(4 * nl()))
Uw = Ub * Ub
assert 0 < Ua and 0 < Ub

@table(2 * nL + 2, 2 * nL + 2)
def binom(n: Nat, k: Nat) -> Real:
    return choose(n, k)

# Zero exactly when a, b and c form a triangle.
def off(a: Nat, b: Nat, c: Nat) -> Nat:
    return (a - (b + c)) + (b - (a + c)) + (c - (a + b))

# The coefficient of x^i y^j in (x - y)^(a+b-c) (1 + x)^(a+c-b) (1 + y)^(b+c-a).
def tj(a: Nat, b: Nat, c: Nat, i: Nat, j: Nat) -> Real:
    return sum(sgn(a + b - c - s) * binom(a + b - c, s) * binom(a + c - b, i - s) * binom(b + c - a, j - (a + b - c - s)) if s <= i and a + b - c - s <= j else 0 for s in range(a + b - c + 1)) if off(a, b, c) == 0 and i <= 2 * a and j <= 2 * b and a + b <= i + j + c and i + j <= a + b + c else 0

@table(nl(), nl(), nL, nL, nL)
def tjT(a: Nat, b: Nat, i: Nat, j: Nat, c: Nat) -> Real:
    return tj(a, b, c, i, j)

assert all(off(a, b, c) != 0 or all(
    (real(i) + 1) * tj(a, b, c, i + 1, j) + (real(j) + 1) * tj(a, b, c, i, j + 1) == (real(a) + b + c - i - j) * tj(a, b, c, i, j)
    and (2 * real(a) + 1 - i) * (0 if i == 0 else tj(a, b, c, i - 1, j)) + (2 * real(b) + 1 - j) * (0 if j == 0 else tj(a, b, c, i, j - 1)) == (real(i) + j + c - a - b) * tj(a, b, c, i, j)
    for i in range(2 * a + 2) for j in range(2 * b + 2)) for a in range(nl()) for b in range(nL) for c in range(nL))

def sumC(a: Nat, b: Nat, c: Nat, d: Nat, k: Nat) -> Real:
    return sum(tj(a, b, c, i, j) * tj(a, b, d, i, j) * (Ua / binom(2 * a, i)) * (Ub / binom(2 * b, j)) if i + j + c == k + a + b else 0 for i in range(2 * a + 1) for j in range(2 * b + 1))

def sumA(a: Nat, d: Nat, b: Nat, c: Nat, i: Nat, m: Nat) -> Real:
    return sum(tj(a, b, c, i, j) * tj(d, b, c, m, j) * (Ua / binom(2 * c, k)) * (Ub / binom(2 * b, j)) if i + j + c == k + a + b else 0 for k in range(2 * c + 1) for j in range(2 * b + 1))

assert all(off(a, b, c) + off(a, b, d) != 0 or all(k + d != m + c or sumC(a, b, c, d, k) == (sumC(a, b, c, c, 0) * binom(2 * c, k) if c == d else 0)
    for k in range(2 * c + 1) for m in range(2 * d + 1)) for a in range(nl()) for b in range(nl()) for c in range(nL) for d in range(nL))
assert all(off(a, b, c) + off(d, b, c) != 0 or all(i + d != m + a or sumA(a, d, b, c, i, m) == (sumA(a, a, b, c, 0, 0) * binom(2 * a, i) if a == d else 0)
    for i in range(2 * a + 1) for m in range(2 * d + 1)) for a in range(nl()) for d in range(nL) for b in range(nL) for c in range(nl()))

@table(nl(), nl(), nL)
def normC(a: Nat, b: Nat, c: Nat) -> Real:
    return sumC(a, b, c, c, 0) / (Ua * Ub)

@table(nl(), nL, nl())
def normA(a: Nat, b: Nat, c: Nat) -> Real:
    return sumA(a, a, b, c, 0, 0) / (Ua * Ub)

# Recoupling from multipoles K to pair angular momenta L. The ladder relations extend it from the top component.
def crossed(p: Nat, q: Nat, r: Nat, s: Nat, K: Nat, k: Nat, m: Nat) -> Real:
    return tj(p, K, r, 0, k + p + K - r) * tj(s, K, q, m, k + p + K - r) * (Uw / binom(2 * K, k + p + K - r)) if k + p <= K + r else 0

@table(nquad(), nL)
def crossedT(x: Nat, L: Nat) -> Real:
    p = quadCode(x) % 32
    q = quadCode(x) // 32 % 32
    r = quadCode(x) // 1024 % 32
    s = quadCode(x) // 32768 % 32
    return crossed(p, q, r, s, quadCode(x) // 1048576, 0, r + s - L) if off(p, q, L) + off(r, s, L) == 0 else 0

# The sum is cut into loops of seven, which are too short to start threads.
@table(nquad(), nL)
def sixT(x: Nat, d: Nat) -> Real:
    p = quadCode(x) % 32
    q = quadCode(x) // 32 % 32
    r = quadCode(x) // 1024 % 32
    s = quadCode(x) // 32768 % 32
    L = nL - 1 - d
    return sgn(p + q + r + s) * (crossedT(x, L) - sum(sixT(x, 7 * e + f) * tjT(p, q, 0, p + q - L, nL - 1 - (7 * e + f)) * tjT(r, s, 0, r + s - L, nL - 1 - (7 * e + f)) / binom(2 * (nL - 1 - (7 * e + f)), d - (7 * e + f)) if 7 * e + f < d else 0 for e in range(d // 7 + 1) for f in range(7))) if off(p, q, L) + off(r, s, L) == 0 else 0

def six(p: Nat, q: Nat, r: Nat, s: Nat, K: Nat, L: Nat) -> Real:
    return sixT(quadRow(p, q, r, s) + K - nL, nL - 1 - L)

assert all((p + q + r + s) % 2 + off(p, K, r) + off(s, K, q) != 0 or all(j + r + s != k + m + p + q or
    crossed(p, q, r, s, K, k, m) == sum(six(p, q, r, s, K, L) * tjT(p, q, 0, j, L) * tjT(r, s, k, m, L) / binom(2 * L, j + L - (p + q)) if off(p, q, L) + off(r, s, L) == 0 and p + q <= j + L else 0 for L in range(nL))
    for j in range(2 * q + 1) for k in range(2 * r + 1) for m in range(2 * s + 1))
    for p in range(nl()) for q in range(nl()) for r in range(nl()) for s in range(nl()) for K in range(nL))

@table(nL, nL, nL)
def wick(c: Nat, a: Nat, b: Nat) -> Real:
    return (sgn(a) * factorial(a) if a == b else 0) if c == 0 else a * wick(c - 1, a - 1, b) + b * wick(c - 1, a, b - 1)

def harmN(l: Nat) -> Real:
    return sqrt(rad(1, l + l) / (rad(1, 0) * factorial(l)))

@table(nl(), nL, nl())
def gaunt(a: Nat, b: Nat, c: Nat) -> Real:
    return harmN(a) * harmN(b) * harmN(c) * wick(c, a, b) * rad(1, 0) / rad(1, a + b + c)

# ---------------------------------------------------------------- Onsager's smeared interaction and its modes
def cloudW(k: Nat) -> Real:
    return cloudA(k) ** 2 * sqrt(pi / (2 * cloudE(k))) ** 3

@table(nf(), nc(), nj())
def modeC(f: Nat, k: Nat, j: Nat) -> Real:
    return sum(modeData(f, k, n) * laguerre(2 * modeE(k), modeL(f), n, j) for n in range(nj()))

@table(nf(), nf())
def modeG(f: Nat, g: Nat) -> Real:
    return sum(modeC(f, k, i) * modeC(g, k, j) * rad(modeE(k) + modeE(k), modeL(f) + 2 * i + (modeL(g) + 2 * j)) for k in range(nc()) for i in range(nj()) for j in range(nj())) if modeL(f) == modeL(g) else 0

assert psd(nf(), lambda f, g: (real(1) if f == g else 0) - modeG(f, g))

# The potential of mode f is the sum of fieldC r^(l+2i) exp(-fieldE r^2) Y_l.
def fieldE(k: Nat) -> Real:
    return cloudE(k) * modeE(k) / (cloudE(k) + modeE(k))

@table(nf(), nc(), nj())
def fieldC(f: Nat, k: Nat, i: Nat) -> Real:
    return cloudA(k) * sum(modeC(f, k, j) * smear(cloudE(k), modeE(k), modeL(f), j, i) for j in range(nj()))

def mean(f: Nat) -> Real:
    return meanData(f) if modeL(f) == 0 else 0

@table(nc(), nj())
def hartree(k: Nat, i: Nat) -> Real:
    return sum(2 * mean(f) * fieldC(f, k, i) for f in range(nf()))

# ---------------------------------------------------------------- pointwise inequalities
# Three sums of s^j exp(-a s), with s = r^2. 0: Hartree potential plus kinetic cutoff. 1: -W. 2: S.
def famT(f: Nat) -> Nat:
    return nc() + 1 if f == 0 else nc() if f == 1 else ng()

def famJ(f: Nat) -> Nat:
    return nj() if f == 0 else 1

@table(3, nc() + ng() + 1)
def famE(f: Nat, t: Nat) -> Real:
    return ((damp() if t == 0 else fieldE(t - 1)) if f == 0 else cloudE(t) / 2 if f == 1 else invE(t)) if t < famT(f) else 0

def cutoff(j: Nat) -> Real:
    return (om() - damp()) * (2 * real(nb()) + 3) - 3 * damp() if j == 0 else damp() ** 2 - (om() - damp()) ** 2 if j == 1 else 0

def famC(f: Nat, t: Nat, j: Nat) -> Real:
    return (cutoff(j) if t == 0 else hartree(t - 1, j)) if f == 0 else -cloudW(t) if f == 1 else invA(t)

@table(order() + 2, 3, nc() + ng() + 1, nj() + 1)
def der(k: Nat, f: Nat, t: Nat, j: Nat) -> Real:
    return (famC(f, t, j) if k == 0 else (real(j) + 1) * der(k - 1, f, t, j + 1) - famE(f, t) * der(k - 1, f, t, j)) if t < famT(f) and j < famJ(f) else 0

def lower(f: Nat, s: Real, u: Real) -> Real:
    @table(famT(f))
    def ex(t: Nat) -> Real:
        return exp(-famE(f, t) * s)
    @table(famT(f), famJ(f))
    def term(t: Nat, j: Nat) -> Real:
        return s**j * ex(t)
    def value(k: Nat) -> Real:
        return sum(der(k, f, t, j) * term(t, j) for t in range(famT(f)) for j in range(famJ(f)))
    return value(0) - (u - s) * (sum(abs(value(1 + k)) * (u - s) ** k for k in range(order())) + (u - s) ** order() * sum(abs(der(1 + order(), f, t, j)) * (u**j * ex(t)) for t in range(famT(f)) for j in range(famJ(f))))

def beyond(f: Nat, s: Real) -> Real:
    return sum(der(0, f, t, j) if j == 0 and famE(f, t) == 0 else -abs(der(0, f, t, j)) * (s**j * exp(-famE(f, t) * s)) for t in range(famT(f)) for j in range(famJ(f)))

def grid(g: Nat, i: Nat) -> Real:
    return 0 if i == 0 else abs(knot(g, i // 64) + (i % 64) / 64 * (knot(g, i // 64 + 1) - knot(g, i // 64)))

def ball(r: Real) -> Real:
    return bgA - bgB * r**2 if r <= ballR else nel / r

def pairSlack(r: Real, u: Real) -> Real:
    S = lower(2, r**2, u**2)
    return min(S, 1 / u + floor0() + lower(1, r**2, u**2) - 1 / S)

end0 = grid(0, nknot(0))
end1 = grid(1, nknot(1))
assert all(lam() + gap() <= lower(0, grid(0, i) ** 2, grid(0, i + 1) ** 2) - 2 * ball(grid(0, i)) for i in range(nknot(0)))
assert lam() + gap() <= beyond(0, end0**2) - 2 * ball(end0) and all(nj() <= famE(0, t) * end0**2 for t in range(famT(0)))
assert all(0 < pairSlack(grid(1, i), grid(1, i + 1)) for i in range(nknot(1)))
assert 0 < beyond(2, end1**2) and 1 / beyond(2, end1**2) <= floor0() + beyond(1, end1**2)

# ---------------------------------------------------------------- the pair inequality
def place(y: Nat, g: Nat, i: Nat) -> Nat:
    return layStart(y, layBase(y, g) + i)

def blockOf(y: Nat, x: Nat) -> Nat:
    return layBlock(y, layRow(y, x // 16))

def rowOf(y: Nat, x: Nat) -> Nat:
    return layRow(y, x // 16) - layBase(y, blockOf(y, x))

def colOf(y: Nat, x: Nat) -> Nat:
    return min(x - layStart(y, layRow(y, x // 16)), layBase(y, blockOf(y, x) + 1) - layBase(y, blockOf(y, x)) - 1)

def amp(s: Nat, g: Nat, v: Nat, i: Nat) -> Real:
    return ampData(ampStart(s, g) + i * rank(s, g) + v)

def modeB(f: Nat) -> Nat:
    return 2 * modeL(f) + modeL(f) % 2

def sqD(s: Nat, g: Nat, i: Nat, j: Nat) -> Real:
    return sum(amp(s, g, v, i) * amp(s, g, v, j) for v in range(rank(s, g))) + (sum(recoilData(f, i) * recoilData(f, j) if modeB(f) == g else 0 for f in range(nf())) if s == 0 else 0)

@table(laySize(0), 2)
def sqT(x: Nat, s: Nat) -> Real:
    return sqD(s, blockOf(0, x), rowOf(0, x), colOf(0, x))

# Charge plus c times spin. This looks up sqD in the table.
def sqM(c: Real, g: Nat, i: Nat, j: Nat) -> Real:
    x = place(0, g, i) + j
    return sqT(x, 0) + c * sqT(x, 1) if blockOf(0, x) == g and rowOf(0, x) == i and colOf(0, x) == j else sqD(0, g, i, j) + c * sqD(1, g, i, j)

def outX(a: Nat, b: Nat) -> Real:
    return outData(a, b) if sl(a) == sl(b) else 0

assert psd(ns(), lambda a, b: outX(a, b))

# The multipole K of the interaction of two smeared electrons.
def zK(c: Real, K: Nat, r: Nat, p: Nat, q: Nat, s: Nat) -> Real:
    z = sqM(c, 2 * K + (sl(r) + sl(p)) % 2, max(gpos(K, r, p), gpos(K, q, s)), min(gpos(K, r, p), gpos(K, q, s)))
    return z + ((outPair() if p == r else 0) - outX(p, r)) if K == 0 and q == s else z

# The multipole K of S.
@table(nL, nd(), nd())
def kerS(K: Nat, i: Nat, j: Nat) -> Real:
    return sum(invA(k) * sum(smear(invE(k), om(), K, j, m) * rad(om() + invE(k) * om() / (invE(k) + om()), K + 2 * i + (K + 2 * m)) for m in range(nd())) for k in range(ng()))

@table(nL, ns(), ns(), nd())
def dens(K: Nat, q: Nat, s: Nat, m: Nat) -> Real:
    return gaunt(sl(s), K, sl(q)) * sum(lag(sl(q), sn(q), i) * lag(sl(s), sn(s), j) if sl(q) + 2 * i + (sl(s) + 2 * j) == K + 2 * m else 0 for i in range(sn(q) + 1) for j in range(sn(s) + 1))

@table(nL, ns(), ns(), nd())
def densS(K: Nat, q: Nat, s: Nat, i: Nat) -> Real:
    return sum(kerS(K, i, j) * dens(K, q, s, j) for j in range(nd()))

def zSD(K: Nat, r: Nat, p: Nat, q: Nat, s: Nat) -> Real:
    return sum(dens(K, r, p, i) * densS(K, q, s, i) for i in range(nd()))

@table(laySize(1))
def zST(x: Nat) -> Real:
    g = blockOf(1, x)
    return zSD(g // 2, gfst(g, rowOf(1, x)), gsnd(g, rowOf(1, x)), gfst(g, colOf(1, x)), gsnd(g, colOf(1, x)))

def zS(K: Nat, r: Nat, p: Nat, q: Nat, s: Nat) -> Real:
    x = place(1, 2 * K + K % 2, gpos(K, r, p)) + gpos(K, q, s)
    g = blockOf(1, x)
    return zST(x) if g // 2 == K and gfst(g, rowOf(1, x)) == r and gsnd(g, rowOf(1, x)) == p and gfst(g, colOf(1, x)) == q and gsnd(g, colOf(1, x)) == s else zSD(K, r, p, q, s)

# Both operators between pairs of shells coupled to L, times Uw.
def pairK(c: Real, L: Nat, p: Nat, q: Nat, r: Nat, s: Nat) -> Real:
    return sum(six(sl(p), sl(q), sl(r), sl(s), K, L) * zK(c, K, r, p, q, s) if off(sl(p), K, sl(r)) + off(sl(s), K, sl(q)) == 0 else 0 for K in range(min(sl(p) + sl(r), sl(s) + sl(q)) + 1))

def pairS(L: Nat, p: Nat, q: Nat, r: Nat, s: Nat) -> Real:
    return sum(six(sl(p), sl(q), sl(r), sl(s), K, L) * zS(K, r, p, q, s) if (sl(p) + K + sl(r)) % 2 == 0 and off(sl(p), K, sl(r)) + off(sl(s), K, sl(q)) == 0 else 0 for K in range(min(sl(p) + sl(r), sl(s) + sl(q)) + 1))

def swapSign(b: Nat, p: Nat, q: Nat) -> Real:
    return sgn(sl(p) + sl(q) + b // 4 + b)

@table(nl(), nl(), nL)
def scale(a: Nat, b: Nat, c: Nat) -> Real:
    return sqrt(normC(a, b, c))

def pscale(b: Nat, i: Nat) -> Real:
    return scale(sl(pfst(b, i)), sl(psnd(b, i)), b // 4)

assert all(pfst(b, i) < ns() and psnd(b, i) < ns() and (sl(pfst(b, i)) + sl(psnd(b, i))) % 2 == b // 2 % 2 and 0 < pscale(b, i) for b in range(4 * nL) for i in range(psize(b)))
assert all(off(sl(p), sl(q), b // 4) != 0 or (sl(p) + sl(q)) % 2 != b // 2 % 2 or (p == q and (b // 4 + b) % 2 == 1)
    or sum(1 if (pfst(b, i) == p and psnd(b, i) == q) or (pfst(b, i) == q and psnd(b, i) == p) else 0 for i in range(psize(b))) == 1
    for b in range(4 * nL) for p in range(ns()) for q in range(ns()))
assert all(blockOf(2, place(2, b, i) + j) == b and rowOf(2, place(2, b, i) + j) == i and colOf(2, place(2, b, i) + j) == j
    for b in range(4 * nL) for i in range(psize(b)) for j in range(psize(b)))

# This is x. It shortens the ball's midpoint, and widens its radius to match, which speeds up the matrix products.
huge = real(2) ** 262

def short(x: Real) -> Real:
    return x + huge - huge

def blockS(b: Nat, i: Nat, j: Nat) -> Real:
    p = pfst(b, i)
    q = psnd(b, i)
    r = pfst(b, j)
    s = psnd(b, j)
    return (pairS(b // 4, p, q, r, s) + swapSign(b, r, s) * pairS(b // 4, p, q, s, r) + swapSign(b, p, q) * (pairS(b // 4, q, p, r, s) + swapSign(b, r, s) * pairS(b // 4, q, p, s, r))) * pscale(b, i) * pscale(b, j) / Uw

def pweight(b: Nat, i: Nat) -> Real:
    return pscale(b, i) / (real(4) if pfst(b, i) == psnd(b, i) else 2)

def blockK(b: Nat, i: Nat, j: Nat) -> Real:
    p = pfst(b, i)
    q = psnd(b, i)
    r = pfst(b, j)
    s = psnd(b, j)
    c = -1 - 2 * sgn(b)
    return (pairK(c, b // 4, p, q, r, s) + swapSign(b, r, s) * pairK(c, b // 4, p, q, s, r) + swapSign(b, p, q) * (pairK(c, b // 4, q, p, r, s) + swapSign(b, r, s) * pairK(c, b // 4, q, p, s, r))) * pweight(b, i) * pweight(b, j) / Uw

@table(laySize(2))
def matS(x: Nat) -> Real:
    return short(blockS(blockOf(2, x), rowOf(2, x), colOf(2, x)))

# K, folded onto its lower triangle.
def foldK(b: Nat, i: Nat, j: Nat) -> Real:
    return short(blockK(b, i, j) + blockK(b, j, i)) if j < i else short(blockK(b, i, i)) if j == i else 0

@table(laySize(2))
def matK(x: Nat) -> Real:
    return foldK(blockOf(2, x), rowOf(2, x), colOf(2, x))

@table(laySize(2))
def matSK(x: Nat) -> Real:
    u = place(2, blockOf(2, x), rowOf(2, x))
    v = place(2, blockOf(2, x), colOf(2, x))
    return short(sum(matK(v + k) * matS(u + k) for k in range(colOf(2, x) + 1)))

def pairM(b: Nat, i: Nat, j: Nat) -> Real:
    u = place(2, b, i)
    v = place(2, b, j)
    return matS(u + j) - sum(matS(u + k) * matSK(v + k) for k in range(psize(b))) - (1 / huge if i == j else 0)

assert all(psd(psize(b), lambda i, j: pairM(b, i, j)) for b in range(4 * nL))

# ---------------------------------------------------------------- self-energies
def ampAt(s: Nat, g: Nat, v: Nat, a: Nat, b: Nat) -> Real:
    return amp(s, g, v, gpos(g // 2, a, b)) if (sl(a) + sl(b)) % 2 == g % 2 else 0

def recoil(f: Nat, a: Nat, b: Nat) -> Real:
    return recoilData(f, gpos(modeL(f), a, b)) if (sl(a) + sl(b)) % 2 == modeL(f) % 2 else 0

def selfSq(s: Nat, a: Nat, b: Nat) -> Real:
    return sum(ampAt(s, g, v, r, a) * ampAt(s, g, v, r, b) * normA(sl(a), g // 2, sl(r)) for g in range(2 * nL) for v in range(rank(s, g)) for r in range(ns()))

def selfRecoil(f: Nat, a: Nat, b: Nat) -> Real:
    return (sum(recoil(f, r, a) * recoil(f, r, b) * normA(sl(a), modeL(f), sl(r)) for r in range(ns())) + sum(recoil(f, a, r) * recoil(f, b, r) * normC(sl(r), modeL(f), sl(a)) for r in range(ns()))) / 2

@table(ns(), ns())
def oneU(a: Nat, b: Nat) -> Real:
    return sum(2 * shift(v) * ampAt(0, 0, v, a, b) for v in range(rank(0, 0))) - selfSq(0, a, b) - 3 * selfSq(1, a, b) - sum(selfRecoil(f, a, b) for f in range(nf())) + (real(nel) - 1) * (2 * (outPair() if a == b else 0) - outX(a, b)) if sl(a) == sl(b) else 0

@table(nf(), ns(), ns())
def commut(f: Nat, a: Nat, b: Nat) -> Real:
    return recoil(f, b, a) * gaunt(sl(a), modeL(f), sl(b)) * normC(sl(a), modeL(f), sl(b)) - recoil(f, a, b) * gaunt(sl(b), modeL(f), sl(a)) * normA(sl(b), modeL(f), sl(a))

# ---------------------------------------------------------------- the one-electron problem
# Radial weights. 0: one. 1: the potential, less the oscillator's. f + 2: mode f.
def wE(k: Nat) -> Real:
    return 0 if k < 2 else fieldE(k - 2)

def wB(k: Nat) -> Nat:
    return 1 if k == 1 else 0

def wL(w: Nat) -> Nat:
    return 0 if w < 2 else modeL(w - 2)

@table(nf() + 2, nc() + 2, nj())
def wC(w: Nat, k: Nat, j: Nat) -> Real:
    return (real(1) if k == 0 and j == 0 else 0) if w == 0 else ((-lam() - gap() if j == 0 else -om() ** 2 if j == 1 else 0) if k == 0 else (-2 if j == 0 else 0) if k == 1 else hartree(k - 2, j)) if w == 1 else 0 if k < 2 else fieldC(w - 2, k - 2, j)

@table(nc() + 2, nc() + 2, 2 * nk() + 4 * nj() + 2 * nl())
def momB(k: Nat, m: Nat, p: Nat) -> Real:
    return radB(wB(k) + wB(m), wE(k) + wE(m) + om(), p)

@table(nf() + 2, nf() + 2, 2 * nk())
def mom(w: Nat, u: Nat, p: Nat) -> Real:
    return sum(wC(w, k, i) * sum(wC(u, m, j) * momB(k, m, wL(w) + 2 * i + (wL(u) + 2 * j) + p) for m in range(nc() + 2) for j in range(nj())) for k in range(nc() + 2) for i in range(nj()))

@table(nb(), nk() // 2 + 1, nk())
def orbP(l: Nat, n: Nat, k: Nat) -> Real:
    return sum(lag(l, n, j) if l + 2 * j == k else 0 for j in range(n + 1))

def level(l: Nat, n: Nat) -> Real:
    return om() * (4 * real(n) + 2 * real(l) + 3)

@table(nb(), nr(0), nk())
def trialP(l: Nat, n: Nat, k: Nat) -> Real:
    return orbP(l, n, k) + sum(tailData(l, n, e) * orbP(l, nr(l) + e, k) for e in range(nx(l)))

@table(nb(), nr(0), nk())
def levelP(l: Nat, n: Nat, k: Nat) -> Real:
    return level(l, n) * orbP(l, n, k) + sum(tailData(l, n, e) * level(l, nr(l) + e) * orbP(l, nr(l) + e, k) for e in range(nx(l)))

@table(nb(), nr(0), nf() + 2, nk())
def resP(l: Nat, n: Nat, w: Nat, k: Nat) -> Real:
    return levelP(l, n, k) - sum(projData(l, n, m) * orbP(l, m, k) for m in range(nr(l))) if w == 0 else trialP(l, n, k) if w == 1 else sum(sum(commut(w - 2, a, b) / 2 * orbP(sl(a), sn(a), k) for a in range(ns())) if sl(b) == l and sn(b) == n else 0 for b in range(ns()))

@table(nb(), nr(0), nf() + 2, nk())
def resM(l: Nat, n: Nat, w: Nat, k: Nat) -> Real:
    return sum(sum(resP(l, n, u, m) * mom(w, u, k + m) for m in range(nk())) if u < 2 or l + 2 * n < nd() else 0 for u in range(nf() + 2)) if n < nr(l) and (w < 2 or l < nd()) else 0

@table(nb(), nr(0), nk())
def hamM(l: Nat, n: Nat, k: Nat) -> Real:
    return sum(levelP(l, n, m) * mom(0, 0, k + m) for m in range(nk())) + sum(trialP(l, n, m) * mom(0, 1, k + m) for m in range(nk()))

def oneH(l: Nat, n: Nat, m: Nat) -> Real:
    return 2 * projData(l, n, m) - sum(trialP(l, n, k) * hamM(l, m, k) for k in range(nk())) - sum(resP(l, n, w, k) * resM(l, m, w, k) for w in range(nf() + 2) for k in range(nk())) / gap()

def oneV(l: Nat, n: Nat, m: Nat) -> Real:
    return sum(sum(oneU(a, b) if sl(b) == l and sn(b) == m else 0 for b in range(ns())) if sl(a) == l and sn(a) == n else 0 for a in range(ns()))

def oneP(l: Nat, n: Nat, m: Nat) -> Real:
    return sum(pauli(l, v, n) * pauli(l, v, m) for v in range(npauli(l)))

assert all(psd(nr(l), lambda n, m: oneH(l, n, m) + (oneV(l, n, m) + oneP(l, n, m))) for l in range(nb()))

# ---------------------------------------------------------------- the bound
twice = nel * lam() - sum(mean(f) ** 2 for f in range(nf())) - nel * sum(cloudW(k) for k in range(nc())) - (floor0() + outPair()) * nel * (real(nel) - 1) - sum(shift(v) ** 2 for v in range(rank(0, 0))) - sum(2 * (2 * real(l) + 1) * sum(pauli(l, v, n) ** 2 for v in range(npauli(l)) for n in range(nr(l))) for l in range(nb()))
total = twice / 2 + 3 / 5 * real(nel) ** 2 / ballR
claimed = real(-1.385032)
assert twice <= 0 and claimed <= show(total)
```

The certificate's arrays, by value or by size: om = 0.162; ns = 81; nl = 17; nd = 17; nb = 68; nk = 138; sl: 81; sn: 81; nc = 12; cloudA: 12; cloudE: 12; nf = 14; nj = 6; modeE: 12; modeL = [0, 0, 0, 1, 1, 1, 2, 2, 3, 3, 4, 4, 5, 6]; meanData = [5.868698622854598, 0.0, 0.0, 0.0, 0.0, 0.0, 0.0, 0.0, 0.0, 0.0, 0.0, 0.0, 0.0, 0.0]; modeData: 14 × 12 × 6; recoilData: 14 × 1881; rank: 2 × 66; ampStart: 2 × 66; ampData: 6122143; shift: 64; gpos: 33 × 81 × 81; gfst: 66 × 1891; gsnd: 66 × 1891; outData: 81 × 81; outPair = 0.02147458764104015; floor0 = 0.0004; ng = 71; invA: 71; invE: 71; psize: 132; pfst: 132 × 969; psnd: 132 × 969; lam = -0.08092570437503331; gap = 0.0797051588181683; damp = 0.011699003864290972; tailData: 68 × 35 × 36; projData: 68 × 35 × 35; npauli: 68; pauli: 68 × 1 × 35; order = 4; nknot = [9344, 631296]; knot: 2 × 9866; factor: 68; nquad = 239105; quadCode: 239105; quadRow: 17 × 17 × 17 × 17; laySize = [31023408, 38389744, 30997120]; layBase: 3 × 134; layStart: 3 × 47242; layBlock: 3 × 47242; layRow: 3 × 2399360.

The calls to `show` printed:

```text
[-1.385031126620135157229850 +/- 2.19e-25]
```

## Proof

Comments that start with `-->` or `/->` are Lean's own output: what is new in the first goal and its hypotheses before the next tactic, apart from very long entries. In them, … is a subterm that hasn't changed since that goal or hypothesis was last shown.

```lean
/-! A lower bound for a jellium ball by Onsager's smearing, with clouds that may depend on the electron's orbital and spin.
`onsager` is the smearing inequality, `pair_bound` and `squares` bound the terms that Onsager drops,
and `one_body` and `levels` solve the one-electron problem that remains. -/

noncomputable section
namespace Ons
open MeasureTheory Finset ComplexConjugate Numerics
open scoped InnerProductSpace
set_option autoImplicit false

/-! ## Names for the assertions of numerics.py -/

section
variable [H : Fact Facts]
theorem fact_pos : type_of% H.out.1 := H.out.1
theorem fact_sizes : type_of% H.out.2.1 := H.out.2.1
theorem fact_shells : type_of% H.out.2.2.1 := H.out.2.2.1
theorem fact_distinct : type_of% H.out.2.2.2.1 := H.out.2.2.2.1
theorem fact_clouds : type_of% H.out.2.2.2.2.1 := H.out.2.2.2.2.1
theorem fact_inv : type_of% H.out.2.2.2.2.2.1 := H.out.2.2.2.2.2.1
theorem fact_modes : type_of% H.out.2.2.2.2.2.2.1 := H.out.2.2.2.2.2.2.1
theorem fact_denom : type_of% H.out.2.2.2.2.2.2.2.1 := H.out.2.2.2.2.2.2.2.1

-- Left out here: 16 repetitive declarations (fact_ladder, fact_orthC, fact_orthA, …, fact_total).
end
/-- A bound on every magnetic index. -/
def MM : ℕ := 6 * nl + 2 * nb + 1
theorem MM_eq : MM = 6 * nl + 2 * nb + 1 ∧ nL = 2 * nl - 1 := ⟨rfl, rfl⟩
macro "sizes" : tactic => `(tactic| (have := MM_eq; omega))

/-! ## Rapidly decaying functions, and their inner product -/

section sums
variable {α β γ δ ε M : Type*} [AddCommMonoid M] {A : Finset α} {B : Finset β} {C : Finset γ} {D : Finset δ} {E : Finset ε}
theorem pull3 {f : α → β → γ → M} : ∑ a ∈ A, ∑ b ∈ B, ∑ c ∈ C, f a b c = ∑ c ∈ C, ∑ a ∈ A, ∑ b ∈ B, f a b c :=
  (sum_congr rfl fun _ _ => sum_comm).trans sum_comm
theorem pull4 {f : α → β → γ → δ → M} :
    ∑ a ∈ A, ∑ b ∈ B, ∑ c ∈ C, ∑ d ∈ D, f a b c d = ∑ d ∈ D, ∑ a ∈ A, ∑ b ∈ B, ∑ c ∈ C, f a b c d :=
  (sum_congr rfl fun _ _ => pull3).trans sum_comm
theorem pull5 {f : α → β → γ → δ → ε → M} : ∑ a ∈ A, ∑ b ∈ B, ∑ c ∈ C, ∑ d ∈ D, ∑ e ∈ E, f a b c d e =
    ∑ e ∈ E, ∑ a ∈ A, ∑ b ∈ B, ∑ c ∈ C, ∑ d ∈ D, f a b c d e :=
  (sum_congr rfl fun _ _ => pull4).trans sum_comm
theorem rcongr {n : ℕ} {f g : ℕ → M} (h : ∀ i < n, f i = g i) : ∑ i ∈ range n, f i = ∑ i ∈ range n, g i :=
  sum_congr rfl fun i hi => h i (mem_range.1 hi)
theorem rzero {n : ℕ} {f : ℕ → M} (h : ∀ i < n, f i = 0) : ∑ i ∈ range n, f i = 0 :=
  sum_eq_zero fun i hi => h i (mem_range.1 hi)
theorem rsingle {n : ℕ} {f : ℕ → M} (k : ℕ) (hk : k < n) (h : ∀ i < n, i ≠ k → f i = 0) : ∑ i ∈ range n, f i = f k :=
  sum_eq_single_of_mem k (mem_range.2 hk) fun i hi => h i (mem_range.1 hi)
theorem rshrink {n : ℕ} {f : ℕ → M} (k : ℕ) (hk : k ≤ n) (h : ∀ i, k ≤ i → f i = 0) : ∑ i ∈ range n, f i = ∑ i ∈ range k, f i :=
  (sum_subset (range_mono hk) fun i _ hi => h i (by simpa using hi)).symm
end sums

theorem psd_complex {n : ℕ} {m : ℕ → ℕ → ℝ} (h : psd n m) (c : ℕ → ℂ) :
    0 ≤ ∑ i ∈ range n, ∑ j ∈ range n, m i j * (conj (c i) * c j).re := by
  refine (add_nonneg (h fun i => (c i).re) (h fun i => (c i).im)).trans_eq ?_
  --> ⊢ ∑ i ∈ range n, ∑ j ∈ range n, (c i).re * m i j * (c j).re + ∑ i ∈ range n, ∑ j ∈ range n, (c i).im * m i j * (c j).im = …
  simp only [← sum_add_distrib]
  --> ⊢ ∑ x ∈ range n, ∑ x_1 ∈ range n, ((c x).re * m x x_1 * (c x_1).re + (c x).im * m x x_1 * (c x_1).im) = …
  exact rcongr fun i _ => rcongr fun j _ => by simp; /-> i : ℕ;  x✝¹ : i < n;  j : ℕ;  x✝ : j < n  ⊢ (c i).re * m i j * (c j).re + (c i).im * m i j * (c j).im = m i j * ((c i).re * (c j).re + (c i).im * (c j).im) -/ ring

section classes
variable {X Y 𝕜 : Type*} [NormedAddCommGroup X] [MeasurableSpace X] [BorelSpace X]
  [NormedAddCommGroup Y] [MeasurableSpace Y] [BorelSpace Y] [RCLike 𝕜] {f g : X → 𝕜}

/-- At most polynomial growth. -/
@[fun_prop] def Mod (f : X → 𝕜) : Prop := Measurable f ∧ ∃ (n : ℕ) (C : ℝ), 0 ≤ C ∧ ∀ x, ‖f x‖ ≤ C * (1 + ‖x‖) ^ n
/-- Decay that is faster than any power. -/
def Dec (f : X → 𝕜) : Prop := Measurable f ∧ ∀ n : ℕ, ∃ C : ℝ, ∀ x, ‖f x‖ * (1 + ‖x‖) ^ n ≤ C

theorem Mod.bdd (h : Measurable f) (C : ℝ) (hC : ∀ x, ‖f x‖ ≤ C) : Mod f :=
  ⟨h, 0, C, (norm_nonneg _).trans (hC 0), by simpa⟩
@[fun_prop] theorem Mod.const (c : 𝕜) : Mod fun _ : X => c := .bdd measurable_const _ fun _ => le_rfl
@[fun_prop] theorem Mod.add (hf : Mod f) (hg : Mod g) : Mod fun x => f x + g x := by
  obtain ⟨a, n, C, hC, h⟩ := hf; obtain ⟨b, m, D, hD, k⟩ := hg
  --> a : Measurable f;  n : ℕ;  C : ℝ;  hC : 0 ≤ C;  h : ∀ (x : X), ‖f x‖ ≤ C * (1 + ‖x‖) ^ n
  --> b : Measurable g;  m : ℕ;  D : ℝ;  hD : 0 ≤ D;  k : ∀ (x : X), ‖g x‖ ≤ D * (1 + ‖x‖) ^ m
  refine ⟨a.add b, n + m, C + D, by positivity, fun x => (norm_add_le _ _).trans ?_⟩
  --> x : X  ⊢ ‖f x‖ + ‖g x‖ ≤ (C + D) * (1 + ‖x‖) ^ (n + m)
  rw [add_mul]
  --> ⊢ ‖f x‖ + ‖g x‖ ≤ C * (1 + ‖x‖) ^ (n + m) + D * (1 + ‖x‖) ^ (n + m)
  exact add_le_add ((h x).trans (by gcongr <;> simp)) ((k x).trans (by gcongr <;> simp))
@[fun_prop] theorem Mod.mul (hf : Mod f) (hg : Mod g) : Mod fun x => f x * g x := by
  obtain ⟨a, n, C, hC, h⟩ := hf; obtain ⟨b, m, D, hD, k⟩ := hg
  --> a : Measurable f;  n : ℕ;  C : ℝ;  hC : 0 ≤ C;  h : ∀ (x : X), ‖f x‖ ≤ C * (1 + ‖x‖) ^ n
  --> b : Measurable g;  m : ℕ;  D : ℝ;  hD : 0 ≤ D;  k : ∀ (x : X), ‖g x‖ ≤ D * (1 + ‖x‖) ^ m
  refine ⟨a.mul b, n + m, C * D, by positivity, fun x => ?_⟩
  --> x : X  ⊢ ‖(fun x => f x * g x) x‖ ≤ C * D * (1 + ‖x‖) ^ (n + m)
  rw [norm_mul]
  --> ⊢ ‖f x‖ * ‖g x‖ ≤ C * D * (1 + ‖x‖) ^ (n + m)
  exact (mul_le_mul (h x) (k x) (norm_nonneg _) (by positivity)).trans_eq (by ring)
@[fun_prop] theorem Mod.neg (hf : Mod f) : Mod fun x => -f x := by simpa using (Mod.const (-1)).mul hf
@[fun_prop] theorem Mod.sub (hf : Mod f) (hg : Mod g) : Mod fun x => f x - g x := by
  simpa [sub_eq_add_neg] using hf.add hg.neg
@[fun_prop] theorem Mod.pow (hf : Mod f) (n : ℕ) : Mod fun x => f x ^ n := by
  induction n with
  --> ⊢ Mod fun x => f x ^ 0
  | zero => simpa using Mod.const 1
  --> ih : Mod fun x => f x ^ n  ⊢ Mod fun x => f x ^ (n + 1)
  | succ n ih => simpa [pow_succ] using ih.mul hf
@[fun_prop] theorem Mod.sum {ι : Type*} (s : Finset ι) {f : ι → X → 𝕜} (h : ∀ i ∈ s, Mod (f i)) : Mod fun x => ∑ i ∈ s, f i x := by
  classical
  induction s using Finset.induction with
  --> h : ∀ i ∈ ∅, Mod (f i)  ⊢ Mod fun x => ∑ i ∈ ∅, f i x
  | empty => simpa using Mod.const 0
  --> a : ι;  ha : a ∉ s;  ih : (∀ i ∈ s, Mod (f i)) → Mod fun x => ∑ i ∈ s, f i x
  --> h : ∀ i ∈ insert a s, Mod (f i)  ⊢ Mod fun x => ∑ i ∈ insert a s, f i x
  | insert a s ha ih => simpa [ha] using (h a (by simp)).add (ih fun i hi => h i (by simp [hi]))
@[fun_prop] theorem Mod.ofReal {f : X → ℝ} (hf : Mod f) : Mod fun x => (f x : ℂ) :=
  ⟨Complex.measurable_ofReal.comp hf.1, by simpa using hf.2⟩
theorem Mod.cj {f : X → ℂ} (hf : Mod f) : Mod fun x => conj (f x) :=
  ⟨Complex.continuous_conj.measurable.comp hf.1, by simpa using hf.2⟩
@[fun_prop] theorem Mod.norm : Mod fun x : X => ‖x‖ := ⟨measurable_norm, 1, 1, by simp, by simp⟩
theorem Mod.comp (hf : Mod f) {φ : Y → X} (m : Measurable φ) (c : ℝ) (h : ∀ y, 1 + ‖φ y‖ ≤ c * (1 + ‖y‖)) :
    Mod fun y => f (φ y) := by
  obtain ⟨a, n, C, hC, k⟩ := hf
  --> a : Measurable f;  n : ℕ;  C : ℝ;  hC : 0 ≤ C;  k : ∀ (x : X), ‖f x‖ ≤ C * (1 + ‖x‖) ^ n
  have : 0 ≤ c := by have := h 0; simp at this; /-> this : 1 + ‖φ 0‖ ≤ c -/ linarith [norm_nonneg (φ 0)]
  refine ⟨a.comp m, n, C * c ^ n, by positivity, fun y => (k _).trans ?_⟩
  --> y : Y  ⊢ C * (1 + ‖φ y‖) ^ n ≤ C * c ^ n * (1 + ‖y‖) ^ n
  rw [mul_assoc, ← mul_pow]; gcongr; /-> ⊢ 1 + ‖φ y‖ ≤ c * (1 + ‖y‖) -/ exact h y

theorem Dec.mod (hf : Dec f) : Mod f := let ⟨C, h⟩ := hf.2 0; .bdd hf.1 C (by simpa using h)
theorem Dec.zero : Dec fun _ : X => (0 : 𝕜) := ⟨measurable_const, fun _ => ⟨0, by simp⟩⟩
theorem Dec.add (hf : Dec f) (hg : Dec g) : Dec fun x => f x + g x := by
  refine ⟨hf.1.add hg.1, fun n => ?_⟩
  --> n : ℕ  ⊢ ∃ C, ∀ (x : X), ‖(fun x => f x + g x) x‖ * (1 + ‖x‖) ^ n ≤ C
  obtain ⟨C, h⟩ := hf.2 n; obtain ⟨D, k⟩ := hg.2 n
  --> C : ℝ;  h : ∀ (x : X), ‖f x‖ * (1 + ‖x‖) ^ n ≤ C;  D : ℝ;  k : ∀ (x : X), ‖g x‖ * (1 + ‖x‖) ^ n ≤ D
  refine ⟨C + D, fun x => le_trans ?_ (add_le_add (h x) (k x))⟩
  --> x : X  ⊢ ‖(fun x => f x + g x) x‖ * (1 + ‖x‖) ^ n ≤ ‖f x‖ * (1 + ‖x‖) ^ n + ‖g x‖ * (1 + ‖x‖) ^ n
  rw [← add_mul]; gcongr; /-> ⊢ ‖(fun x => f x + g x) x‖ ≤ ‖f x‖ + ‖g x‖ -/ exact norm_add_le _ _
theorem Mod.dec (hf : Mod f) (hg : Dec g) : Dec fun x => f x * g x := by
  obtain ⟨a, m, C, hC, h⟩ := hf
  --> a : Measurable f;  m : ℕ;  C : ℝ;  hC : 0 ≤ C;  h : ∀ (x : X), ‖f x‖ ≤ C * (1 + ‖x‖) ^ m
  refine ⟨a.mul hg.1, fun n => ?_⟩
  --> n : ℕ  ⊢ ∃ C, ∀ (x : X), ‖(fun x => f x * g x) x‖ * (1 + ‖x‖) ^ n ≤ C
  obtain ⟨D, k⟩ := hg.2 (n + m)
  --> D : ℝ;  k : ∀ (x : X), ‖g x‖ * (1 + ‖x‖) ^ (n + m) ≤ D
  refine ⟨C * D, fun x => ?_⟩
  --> x : X  ⊢ ‖(fun x => f x * g x) x‖ * (1 + ‖x‖) ^ n ≤ C * D
  calc _ ≤ C * (1 + ‖x‖) ^ m * ‖g x‖ * (1 + ‖x‖) ^ n := by rw [norm_mul]; gcongr; /-> ⊢ ‖f x‖ ≤ C * (1 + ‖x‖) ^ m -/ exact h x
    _ = C * (‖g x‖ * (1 + ‖x‖) ^ (n + m)) := by ring
    _ ≤ _ := by gcongr; /-> ⊢ ‖g x‖ * (1 + ‖x‖) ^ (n + m) ≤ D -/ exact k x
theorem Dec.mul (hf : Dec f) (hg : Mod g) : Dec fun x => f x * g x := by simpa [mul_comm] using hg.dec hf
theorem Dec.cmul (hf : Dec f) (c : 𝕜) : Dec fun x => c * f x := (Mod.const c).dec hf
theorem Dec.sub (hf : Dec f) (hg : Dec g) : Dec fun x => f x - g x := by
  simpa [sub_eq_add_neg] using hf.add (hg.cmul (-1))
theorem Dec.sum {ι : Type*} (s : Finset ι) {f : ι → X → 𝕜} (h : ∀ i ∈ s, Dec (f i)) : Dec fun x => ∑ i ∈ s, f i x := …  -- left out, as it's much like another proof
theorem Dec.ofReal {f : X → ℝ} (hf : Dec f) : Dec fun x => (f x : ℂ) :=
  ⟨Complex.measurable_ofReal.comp hf.1, by simpa using hf.2⟩
theorem Dec.re {f : X → ℂ} (hf : Dec f) : Dec fun x => (f x).re :=
  ⟨Complex.measurable_re.comp hf.1, fun n => (hf.2 n).imp fun C h x => le_trans (by gcongr; exact Complex.abs_re_le_norm _) (h x)⟩
theorem Dec.comp (hf : Dec f) {φ : Y → X} (m : Measurable φ) (c : ℝ) (hc : 0 ≤ c) (h : ∀ y, ‖y‖ ≤ ‖φ y‖ + c) :
    Dec fun y => f (φ y) := by
  refine ⟨hf.1.comp m, fun n => ?_⟩
  --> n : ℕ  ⊢ ∃ C, ∀ (x : Y), ‖(fun y => f (φ y)) x‖ * (1 + ‖x‖) ^ n ≤ C
  obtain ⟨C, k⟩ := hf.2 n
  --> C : ℝ;  k : ∀ (x : X), ‖f x‖ * (1 + ‖x‖) ^ n ≤ C
  refine ⟨C * (1 + c) ^ n, fun y => le_trans ?_ (mul_le_mul_of_nonneg_right (k (φ y)) (by positivity))⟩
  --> y : Y  ⊢ ‖(fun y => f (φ y)) y‖ * (1 + ‖y‖) ^ n ≤ ‖f (φ y)‖ * (1 + ‖φ y‖) ^ n * (1 + c) ^ n
  rw [mul_assoc, ← mul_pow]; gcongr; /-> ⊢ 1 + ‖y‖ ≤ (1 + ‖φ y‖) * (1 + c) -/ nlinarith [h y, norm_nonneg (φ y)]
theorem Dec.prod {g : Y → 𝕜} (hf : Dec f) (hg : Dec g) : Dec fun p : X × Y => f p.1 * g p.2 := by
  refine ⟨(hf.1.comp measurable_fst).mul (hg.1.comp measurable_snd), fun n => ?_⟩
  --> n : ℕ  ⊢ ∃ C, ∀ (x : X × Y), ‖(fun p => f p.1 * g p.2) x‖ * (1 + ‖x‖) ^ n ≤ C
  obtain ⟨C, h⟩ := hf.2 n; obtain ⟨D, k⟩ := hg.2 n
  --> C : ℝ;  h : ∀ (x : X), ‖f x‖ * (1 + ‖x‖) ^ n ≤ C;  D : ℝ;  k : ∀ (x : Y), ‖g x‖ * (1 + ‖x‖) ^ n ≤ D
  refine ⟨C * D, fun p => le_trans ?_ (mul_le_mul (h p.1) (k p.2) (by positivity) (le_trans (by positivity) (h 0)))⟩
  --> p : X × Y
  --> ⊢ ‖(fun p => f p.1 * g p.2) p‖ * (1 + ‖p‖) ^ n ≤ ‖f p.1‖ * (1 + ‖p.1‖) ^ n * (‖g p.2‖ * (1 + ‖p.2‖) ^ n)
  rw [mul_mul_mul_comm, ← mul_pow, norm_mul]; gcongr
  --> ⊢ 1 + ‖p‖ ≤ (1 + ‖p.1‖) * (1 + ‖p.2‖)
  have : ‖p‖ ≤ ‖p.1‖ + ‖p.2‖ := by simp [Prod.norm_def]
  nlinarith [norm_nonneg p.1, norm_nonneg p.2]
theorem Dec.compact (h : Continuous f) (k : HasCompactSupport f) : Dec f := by
  refine ⟨h.measurable, fun n => ?_⟩
  --> n : ℕ  ⊢ ∃ C, ∀ (x : X), ‖f x‖ * (1 + ‖x‖) ^ n ≤ C
  obtain ⟨C, hC⟩ := (k.norm.mul_right (f' := fun x => (1 + ‖x‖) ^ n)).exists_bound_of_continuous (h.norm.mul (by fun_prop))
  --> C : ℝ;  hC : ∀ (x : X), ‖((fun x => ‖f x‖) * fun x => (1 + ‖x‖) ^ n) x‖ ≤ C
  exact ⟨C, fun x => (Real.le_norm_self _).trans (hC x)⟩

def gs (a : ℝ) (x : X) : ℝ := Real.exp (-a * ‖x‖ ^ 2)
theorem gs_add (a b : ℝ) (x : X) : gs (a + b) x = gs a x * gs b x := by
  simp only [gs, ← Real.exp_add]; /-> ⊢ Real.exp (-(a + b) * ‖x‖ ^ 2) = Real.exp (-a * ‖x‖ ^ 2 + -b * ‖x‖ ^ 2) -/ ring_nf
theorem Mod.gauss {a : ℝ} (ha : 0 ≤ a) : Mod (gs a : X → ℝ) :=
  .bdd (by unfold gs; fun_prop) 1 fun x => by simp [gs]; /-> ⊢ 0 ≤ a * ‖x‖ ^ 2 -/ positivity
theorem Dec.gauss {a : ℝ} (ha : 0 < a) : Dec (gs a : X → ℝ) := by
  refine ⟨by unfold gs; fun_prop, fun n => ⟨Real.exp (n ^ 2 / (4 * a)), fun x => ?_⟩⟩
  --> n : ℕ;  x : X  ⊢ ‖gs a x‖ * (1 + ‖x‖) ^ n ≤ Real.exp (↑n ^ 2 / (4 * a))
  calc _ ≤ Real.exp (-a * ‖x‖ ^ 2) * Real.exp ‖x‖ ^ n := by
        rw [gs, Real.norm_eq_abs, Real.abs_exp]; gcongr; /-> ⊢ 1 + ‖x‖ ≤ Real.exp ‖x‖ -/ linarith [Real.add_one_le_exp ‖x‖]
    _ ≤ _ := by
        rw [← Real.exp_nat_mul, ← Real.exp_add, Real.exp_le_exp, le_div_iff₀ (by positivity)]
        --> ⊢ (-a * ‖x‖ ^ 2 + ↑n * ‖x‖) * (4 * a) ≤ ↑n ^ 2
        nlinarith [sq_nonneg (2 * a * ‖x‖ - n)]

def decSub (X : Type*) [NormedAddCommGroup X] [MeasurableSpace X] [BorelSpace X] : Submodule ℂ (X → ℂ) where
  carrier := {f | Dec f}
  add_mem' := Dec.add
  zero_mem' := Dec.zero
  smul_mem' c _ h := Dec.cmul h c

/-- The space of rapidly decaying complex functions. -/
def DF (X : Type*) [NormedAddCommGroup X] [MeasurableSpace X] [BorelSpace X] := ↥(decSub X)
instance : AddCommGroup (DF X) := inferInstanceAs (AddCommGroup (decSub X))
instance : Module ℂ (DF X) := inferInstanceAs (Module ℂ (decSub X))
instance : FunLike (DF X) X ℂ := ⟨fun f => (show decSub X from f).1, fun _ _ h => Subtype.ext h⟩
theorem DF.dec (u : DF X) : Dec u := (show decSub X from u).2
def DF.mk (f : X → ℂ) (h : Dec f) : DF X := (⟨f, h⟩ : decSub X)
@[simp] theorem DF.mk_apply (f : X → ℂ) (h : Dec f) (x : X) : DF.mk f h x = f x := rfl
@[ext] theorem DF.ext {u v : DF X} (h : ∀ x, u x = v x) : u = v := DFunLike.ext _ _ h
@[simp] theorem DF.zero_apply (x : X) : (0 : DF X) x = 0 := rfl
@[simp] theorem DF.add_apply (u v : DF X) (x : X) : (u + v) x = u x + v x := rfl
@[simp] theorem DF.sub_apply (u v : DF X) (x : X) : (u - v) x = u x - v x := rfl
@[simp] theorem DF.neg_apply (u : DF X) (x : X) : (-u) x = -u x := rfl
@[simp] theorem DF.smul_apply (c : ℂ) (u : DF X) (x : X) : (c • u) x = c * u x := rfl
@[simp] theorem DF.rsmul_apply (c : ℝ) (u : DF X) (x : X) : (c • u) x = c * u x := rfl
theorem DF.rsmul (c : ℝ) (u : DF X) : c • u = (c : ℂ) • u := rfl
@[simp] theorem DF.sum_apply {ι : Type*} (s : Finset ι) (u : ι → DF X) (x : X) : (∑ i ∈ s, u i) x = ∑ i ∈ s, u i x :=
  map_sum (⟨⟨fun u : DF X => u x, rfl⟩, fun _ _ => rfl⟩ : DF X →+ ℂ) u s

open Classical in
/-- Multiplication by a function of moderate growth. -/
def mulD (w : X → ℂ) : DF X →ₗ[ℂ] DF X := if h : Mod w then
  { toFun u := .mk _ (h.dec u.dec)
    map_add' u v := by ext; /-> x✝ : X  ⊢ (DF.mk (fun x => w x * (u + v) x) ⋯) x✝ = (DF.mk (fun x => w x * u x) ⋯ + DF.mk (fun x => w x * v x) ⋯) x✝ -/ simp [mul_add]
    map_smul' c u := by ext; simp; ring } else 0
theorem mulD_apply {w : X → ℂ} (h : Mod w) (u : DF X) (x : X) : mulD w u x = w x * u x := by simp [mulD, h]
def mulR (w : X → ℝ) : DF X →ₗ[ℂ] DF X := mulD fun x => w x
theorem mulR_apply {w : X → ℝ} (h : Mod w) (u : DF X) (x : X) : mulR w u x = w x * u x := mulD_apply h.ofReal u x
end classes

section integrals
variable {X 𝕜 : Type*} [NormedAddCommGroup X] [NormedSpace ℝ X] [FiniteDimensional ℝ X] [MeasureSpace X] [BorelSpace X]
  [(volume : Measure X).IsAddHaarMeasure] [RCLike 𝕜]

theorem Dec.int {f : X → 𝕜} (hf : Dec f) : Integrable f := by
  obtain ⟨C, h⟩ := hf.2 (Module.finrank ℝ X + 1)
  --> C : ℝ;  h : ∀ (x : X), ‖f x‖ * (1 + ‖x‖) ^ (Module.finrank ℝ X + 1) ≤ C
  refine ((integrable_one_add_norm (E := X) (μ := volume) (r := (Module.finrank ℝ X + 1 : ℕ)) (by simp)).const_mul C).mono'
    hf.1.aestronglyMeasurable (.of_forall fun x => ?_)
  --> x : X  ⊢ ‖f x‖ ≤ C * (1 + ‖x‖) ^ (-↑(Module.finrank ℝ X + 1))
  rw [Real.rpow_neg (by positivity), Real.rpow_natCast, le_mul_inv_iff₀ (by positivity)]; /-> ⊢ ‖f x‖ * (1 + ‖x‖) ^ (Module.finrank ℝ X + 1) ≤ C -/ exact h x

theorem Dec.memLp {f : X → 𝕜} (hf : Dec f) : MemLp f 2 :=
  (memLp_two_iff_integrable_sq_norm hf.1.aestronglyMeasurable).2 (by simpa [sq] using (hf.mul hf.mod).int.norm)

theorem int_deriv {f f' : X → 𝕜} {v : X} (hf : Dec f) (hf' : Dec f') (h : ∀ x, HasLineDerivAt ℝ f (f' x) x v) :
    ∫ x, f' x = 0 := by
  have := integral_bilinear_hasLineDerivAt_right_eq_neg_left_of_integrable (μ := volume) (f := fun _ : X => (1 : ℝ)) (f' := fun _ => 0)
    (g := f) (g' := f') (v := v) (B := ContinuousLinearMap.lsmul ℝ ℝ) (by simp) (by simpa using hf'.int) (by simpa using hf.int)
    (fun x _ => hasDerivAt_const _ _) (fun x _ => h x)
  --> this : ∫ (x : X), ((ContinuousLinearMap.lsmul ℝ ℝ) 1) (f' x) = -∫ (x : X), ((ContinuousLinearMap.lsmul ℝ ℝ) 0) (f x)
  simpa using this

def toL2 : DF X →ₗ[ℂ] Lp ℂ 2 (volume : Measure X) where
  toFun u := u.dec.memLp.toLp
  map_add' _ _ := rfl
  map_smul' _ _ := rfl
theorem toL2_ae (u : DF X) : toL2 u =ᵐ[volume] u := u.dec.memLp.coeFn_toLp

instance : SeminormedAddCommGroup (DF X) := SeminormedAddCommGroup.induced _ _ (toL2 (X := X))
instance : InnerProductSpace ℂ (DF X) := InnerProductSpace.induced (toL2 (X := X))
instance : InnerProductSpace ℝ (DF X) := InnerProductSpace.complexToReal

theorem inner_eq (u v : DF X) : ⟪u, v⟫_ℂ = ∫ x, conj (u x) * v x := by
  change ⟪toL2 u, toL2 v⟫_ℂ = _
  --> ⊢ ⟪toL2 u, toL2 v⟫_ℂ = ∫ (x : X), (starRingEnd ℂ) (u x) * v x
  rw [L2.inner_def]
  --> ⊢ ∫ (a : X), ⟪↑↑(toL2 u) a, ↑↑(toL2 v) a⟫_ℂ = ∫ (x : X), (starRingEnd ℂ) (u x) * v x
  refine integral_congr_ae ?_
  --> ⊢ (fun a => ⟪↑↑(toL2 u) a, ↑↑(toL2 v) a⟫_ℂ) =ᵐ[volume] fun x => (starRingEnd ℂ) (u x) * v x
  filter_upwards [toL2_ae u, toL2_ae v] with x a b
  --> x : X;  a : ↑↑(toL2 u) x = u x;  b : ↑↑(toL2 v) x = v x
  --> ⊢ ⟪↑↑(toL2 u) x, ↑↑(toL2 v) x⟫_ℂ = (starRingEnd ℂ) (u x) * v x
  simp [a, b, mul_comm]
theorem rinner (u v : DF X) : ⟪u, v⟫_ℝ = (⟪u, v⟫_ℂ).re := rfl

/-- `f` decays rapidly and has the integral `c`. -/
def HasInt (f : X → ℝ) (c : ℝ) : Prop := Dec f ∧ ∫ x, f x = c
variable {f g : X → ℝ} {c d : ℝ}
theorem HasInt.add (h : HasInt f c) (k : HasInt g d) : HasInt (fun x => f x + g x) (c + d) :=
  ⟨h.1.add k.1, by rw [integral_add h.1.int k.1.int, h.2, k.2]⟩
theorem HasInt.sub (h : HasInt f c) (k : HasInt g d) : HasInt (fun x => f x - g x) (c - d) :=
  ⟨h.1.sub k.1, by rw [integral_sub h.1.int k.1.int, h.2, k.2]⟩
theorem HasInt.cmul (h : HasInt f c) (a : ℝ) : HasInt (fun x => a * f x) (a * c) :=
  ⟨h.1.cmul a, by rw [integral_const_mul, h.2]⟩
theorem HasInt.sum {ι : Type*} (s : Finset ι) {f : ι → X → ℝ} {c : ι → ℝ} (h : ∀ i ∈ s, HasInt (f i) (c i)) :
    HasInt (fun x => ∑ i ∈ s, f i x) (∑ i ∈ s, c i) :=
  ⟨.sum s fun i hi => (h i hi).1, (integral_finsetSum s fun i hi => (h i hi).1.int).trans (sum_congr rfl fun i hi => (h i hi).2)⟩
theorem HasInt.congr (h : HasInt f c) (k : ∀ x, f x = g x) : HasInt g c := funext k ▸ h
theorem HasInt.le_ae (h : HasInt f c) (k : HasInt g d) (l : ∀ᵐ x, f x ≤ g x) : c ≤ d :=
  h.2 ▸ k.2 ▸ integral_mono_ae h.1.int k.1.int l
theorem HasInt.le (h : HasInt f c) (k : HasInt g d) (l : ∀ x, f x ≤ g x) : c ≤ d := h.le_ae k (.of_forall l)
theorem hasInt_inner (u v : DF X) : HasInt (fun x => (conj (u x) * v x).re) ⟪u, v⟫_ℝ :=
  ⟨(u.dec.mod.cj.dec v.dec).re, by rw [rinner, inner_eq]; /-> ⊢ ∫ (x : X), (fun x => ((starRingEnd ℂ) (u x) * v x).re) x = (∫ (x : X), (starRingEnd ℂ) (u x) * v x).re -/ exact integral_re (u.dec.mod.cj.dec v.dec).int⟩
theorem hasInt_sq (u : DF X) : HasInt (fun x => Complex.normSq (u x)) ⟪u, u⟫_ℝ :=
  (hasInt_inner u u).congr fun x => by simp [Complex.normSq_apply]
theorem hasInt_mul {w : X → ℝ} (h : Mod w) (u : DF X) : HasInt (fun x => w x * Complex.normSq (u x)) ⟪u, mulR w u⟫_ℝ :=
  (hasInt_inner u _).congr fun x => by simp [Complex.normSq_apply, mulR_apply h]; /-> ⊢ (u x).re * (w x * (u x).re) + (u x).im * (w x * (u x).im) = w x * ((u x).re * (u x).re + (u x).im * (u x).im) -/ ring
theorem mulD_adj {w : X → ℂ} (h : Mod w) (u v : DF X) : ⟪mulD w u, v⟫_ℝ = ⟪u, mulD (fun x => conj (w x)) v⟫_ℝ := by
  simp only [rinner, inner_eq, mulD_apply h, mulD_apply h.cj, map_mul]; congr 2; ext; /-> x✝ : X  ⊢ (starRingEnd ℂ) (w x✝) * (starRingEnd ℂ) (u x✝) * v x✝ = (starRingEnd ℂ) (u x✝) * ((starRingEnd ℂ) (w x✝) * v x✝) -/ ring
theorem mulR_adj {w : X → ℝ} (h : Mod w) (u v : DF X) : ⟪u, mulR w v⟫_ℝ = ⟪v, mulR w u⟫_ℝ := by
  rw [real_inner_comm, mulR, mulD_adj h.ofReal]; /-> ⊢ ⟪v, (mulD fun x => (starRingEnd ℂ) ↑(w x)) u⟫_ℝ = ⟪v, (mulD fun x => ↑(w x)) u⟫_ℝ -/ simp
end integrals

/-! ## Gaussian integrals -/

def pg (a : ℝ) (p : ℕ) (r : ℝ) : ℝ := r ^ p * Real.exp (-a * r ^ 2)
theorem pg_mul (a b : ℝ) (p q : ℕ) (r : ℝ) : pg a p r * pg b q r = pg (a + b) (p + q) r := by
  rw [pg, pg, pg, mul_mul_mul_comm, ← pow_add, ← Real.exp_add]; /-> ⊢ r ^ (p + q) * Real.exp (-a * r ^ 2 + -b * r ^ 2) = r ^ (p + q) * Real.exp (-(a + b) * r ^ 2) -/ ring_nf
theorem pg_dec {a : ℝ} (ha : 0 < a) (p : ℕ) : Dec fun x : Space => pg a p ‖x‖ := (Mod.norm.pow p).dec (Dec.gauss ha)
theorem pg_mod {a : ℝ} (ha : 0 ≤ a) (p : ℕ) : Mod fun x : Space => pg a p ‖x‖ := (Mod.norm.pow p).mul (Mod.gauss ha)
@[fun_prop] theorem pg_cont (a : ℝ) (p : ℕ) : Continuous (pg a p) := by unfold pg; /-> ⊢ Continuous fun r => r ^ p * Real.exp (-a * r ^ 2) -/ fun_prop
theorem pg_int {a : ℝ} (ha : 0 < a) (p : ℕ) : Integrable (pg a p) := by
  have := integrable_rpow_mul_exp_neg_mul_sq ha (s := p) (by linarith [p.cast_nonneg (α := ℝ)])
  --> this : Integrable (fun x => x ^ ↑p * Real.exp (-a * x ^ 2)) volume
  simp only [Real.rpow_natCast] at this; /-> this : Integrable (fun x => x ^ p * Real.exp (-a * x ^ 2)) volume -/ exact this
theorem pg_deriv (a : ℝ) (p : ℕ) (r : ℝ) : HasDerivAt (pg a p) (p * pg a (p - 1) r - 2 * a * pg a (p + 1) r) r :=
  ((hasDerivAt_pow p r).mul ((hasDerivAt_pow 2 r).const_mul (-a)).exp).congr_deriv (by simp [pg]; /-> ⊢ ↑p * r ^ (p - 1) * Real.exp (-(a * r ^ 2)) + -(r ^ p * (Real.exp (-(a * r ^ 2)) * (a * (2 * r)))) = ↑p * (r ^ (p - 1) * Real.exp (-(a * r ^ 2))) - 2 * a * (r ^ (p + 1) * Real.exp (-(a * r ^ 2))) -/ ring)

theorem full_eq {a : ℝ} (ha : 0 < a) (p : ℕ) : ∫ r in Set.Ioi 0, pg a p r = full a p := by
  have I (p) := (pg_int ha p).integrableOn (s := Set.Ioi 0)
  --> I : ∀ (p : ℕ), IntegrableOn (pg a p) (Set.Ioi 0) volume
  have key (p : ℕ) : p * (∫ r in Set.Ioi 0, pg a (p - 1) r) - 2 * a * ∫ r in Set.Ioi 0, pg a (p + 1) r = 0 - pg a p 0 := by
    have J := ((I (p - 1)).const_mul p).sub ((I (p + 1)).const_mul (2 * a))
    --> J : Integrable ((fun x => ↑p * pg a (p - 1) x) - fun x => 2 * a * pg a (p + 1) x) (volume.restrict (Set.Ioi 0))
    rw [← integral_const_mul, ← integral_const_mul, ← integral_sub ((I _).const_mul _) ((I _).const_mul _)]
    --> ⊢ ∫ (a_1 : ℝ) in Set.Ioi 0, ↑p * pg a (p - 1) a_1 - 2 * a * pg a (p + 1) a_1 = 0 - pg a p 0
    exact integral_Ioi_of_hasDerivAt_of_tendsto' (fun r _ => pg_deriv a p r) J
      (tendsto_zero_of_hasDerivAt_of_integrableOn_Ioi (fun r _ => pg_deriv a p r) J (I p))
  induction p using Nat.twoStepInduction with
  --> ⊢ ∫ (r : ℝ) in Set.Ioi 0, pg a 0 r = full a 0
  | zero => rw [full]; /-> ⊢ ∫ (r : ℝ) in Set.Ioi 0, pg a 0 r = if 0 = 0 then √(Real.pi / a) / 2 else if 0 = 1 then 1 / (2 * a) else ↑(0 - 1) / (2 * a) * full a (0 - 2) -/ simpa [pg] using integral_gaussian_Ioi a
  | one =>
    --> ⊢ ∫ (r : ℝ) in Set.Ioi 0, pg a 1 r = full a 1
    have := key 0; rw [show pg a 0 0 = 1 by simp [pg]] at this
    --> this : (↑0 * ∫ (r : ℝ) in Set.Ioi 0, pg a (0 - 1) r) - 2 * a * ∫ (r : ℝ) in Set.Ioi 0, pg a (0 + 1) r = 0 - 1
    rw [full]; simp at this ⊢; field_simp; /-> this : 2 * a * ∫ (r : ℝ) in Set.Ioi 0, pg a 1 r = 1  ⊢ (∫ (r : ℝ) in Set.Ioi 0, pg a 1 r) * a * 2 = 1 -/ linarith
  | more p ih _ =>
    --> ih : ∫ (r : ℝ) in Set.Ioi 0, pg a p r = full a p
    --> a✝ : ∫ (r : ℝ) in Set.Ioi 0, pg a (p + 1) r = full a (p + 1)
    --> ⊢ ∫ (r : ℝ) in Set.Ioi 0, pg a (p + 2) r = full a (p + 2)
    have := key (p + 1); rw [show pg a (p + 1) 0 = 0 by simp [pg]] at this
    --> this : (↑(p + 1) * ∫ (r : ℝ) in Set.Ioi 0, pg a (p + 1 - 1) r) - 2 * a * ∫ (r : ℝ) in Set.Ioi 0, pg a (p + 1 + 1) r = 0 - 0
    rw [full]; simp [ih] at this ⊢; field_simp; /-> this : (↑p + 1) * full a p - 2 * a * ∫ (r : ℝ) in Set.Ioi 0, pg a (p + 1 + 1) r = 0  ⊢ (∫ (r : ℝ) in Set.Ioi 0, pg a (p + 2) r) * 2 * a = (↑p + 1) * full a p -/ linarith

theorem part_eq {a : ℝ} (ha : 0 < a) (p : ℕ) : ∫ r in 0..ballR, pg a p r = part a (Real.exp (-a * ballR ^ 2)) p := by
  have I (p) := (pg_int ha p).intervalIntegrable (a := 0) (b := ballR)
  --> I : ∀ (p : ℕ), IntervalIntegrable (pg a p) volume 0 ballR
  have key (p : ℕ) : p * (∫ r in 0..ballR, pg a (p - 1) r) - 2 * a * ∫ r in 0..ballR, pg a (p + 1) r =
      ballR ^ p * Real.exp (-a * ballR ^ 2) - pg a p 0 := by
    rw [← intervalIntegral.integral_const_mul, ← intervalIntegral.integral_const_mul,
      ← intervalIntegral.integral_sub ((I _).const_mul _) ((I _).const_mul _)]
    --> ⊢ ∫ (x : ℝ) in 0..ballR, ↑p * pg a (p - 1) x - 2 * a * pg a (p + 1) x = …
    exact intervalIntegral.integral_eq_sub_of_hasDerivAt (fun r _ => pg_deriv a p r) (((I _).const_mul _).sub ((I _).const_mul _))
  generalize Real.exp (-a * ballR ^ 2) = e at key
  --> e : ℝ;  key : ∀ (p : ℕ), … = ballR ^ p * e - pg a p 0  ⊢ ∫ (r : ℝ) in 0..ballR, pg a p r = part a e p
  induction p using Nat.twoStepInduction with
  | zero =>
    --> ⊢ ∫ (r : ℝ) in 0..ballR, pg a 0 r = part a e 0
    have := intervalIntegral.smul_integral_comp_mul_left (a := 0) (b := 1) (pg a 0) ballR
    --> this : ballR • ∫ (x : ℝ) in 0..1, pg a 0 (ballR * x) = ∫ (x : ℝ) in ballR * 0..ballR * 1, pg a 0 x
    rw [mul_zero, mul_one] at this
    --> this : ballR • ∫ (x : ℝ) in 0..1, pg a 0 (ballR * x) = ∫ (x : ℝ) in 0..ballR, pg a 0 x
    rw [part, ← this]; /-> ⊢ ballR • ∫ (x : ℝ) in 0..1, pg a 0 (ballR * x) = if 0 = 0 then ballR * boys 0 (a * ballR ^ 2) else if 0 = 1 then (1 - e) / (2 * a) else (↑(0 - 1) * part a e (0 - 2) - ballR ^ (0 - 1) * e) / (2 * a) -/ simp [boys, pg, mul_pow, mul_assoc]
  | one =>
    --> ⊢ ∫ (r : ℝ) in 0..ballR, pg a 1 r = part a e 1
    have := key 0; rw [show pg a 0 0 = 1 by simp [pg]] at this
    --> this : (↑0 * ∫ (r : ℝ) in 0..ballR, pg a (0 - 1) r) - 2 * a * ∫ (r : ℝ) in 0..ballR, pg a (0 + 1) r = ballR ^ 0 * e - 1
    rw [part]; simp at this ⊢; field_simp; /-> this : -(2 * a * ∫ (r : ℝ) in 0..ballR, pg a 1 r) = e - 1  ⊢ (∫ (r : ℝ) in 0..ballR, pg a 1 r) * 2 * a = 1 - e -/ linarith
  | more p ih _ =>
    --> ih : ∫ (r : ℝ) in 0..ballR, pg a p r = part a e p
    --> a✝ : ∫ (r : ℝ) in 0..ballR, pg a (p + 1) r = part a e (p + 1)
    --> ⊢ ∫ (r : ℝ) in 0..ballR, pg a (p + 2) r = part a e (p + 2)
    have := key (p + 1); rw [show pg a (p + 1) 0 = 0 by simp [pg]] at this
    --> this : (↑(p + 1) * ∫ (r : ℝ) in 0..ballR, pg a (p + 1 - 1) r) - 2 * a * ∫ (r : ℝ) in 0..ballR, pg a (p + 1 + 1) r = ballR ^ (p + 1) * e - 0
    rw [part]; simp [ih] at this ⊢; field_simp; /-> this : (↑p + 1) * part a e p - 2 * a * ∫ (r : ℝ) in 0..ballR, pg a (p + 1 + 1) r = ballR ^ (p + 1) * e  ⊢ (∫ (r : ℝ) in 0..ballR, pg a (p + 2) r) * 2 * a = (↑p + 1) * part a e p - ballR ^ (p + 1) * e -/ linarith

theorem radial_eq (F : ℝ → ℝ) : ∫ x : Space, F ‖x‖ = 4 * Real.pi * ∫ r in Set.Ioi 0, r ^ 2 * F r := by
  rw [integral_fun_norm_addHaar volume F, Measure.real, EuclideanSpace.volume_ball_fin_three]
  simp; rw [ENNReal.toReal_ofReal (by positivity)]; ring

theorem rad_eq {a : ℝ} (ha : 0 < a) (p : ℕ) : ∫ x : Space, pg a p ‖x‖ = rad a p := by
  rw [radial_eq, rad, ← full_eq ha]; congr 2; ext r; simp [pg]; /-> r : ℝ  ⊢ r ^ 2 * (r ^ p * Real.exp (-(a * r ^ 2))) = r ^ (p + 2) * Real.exp (-(a * r ^ 2)) -/ ring
theorem rad_pos {a : ℝ} (ha : 0 < a) (p : ℕ) : 0 < rad a p := by
  have h (p) : 0 < full a p := by
    induction p using Nat.twoStepInduction <;> rw [full] <;> simp <;> positivity
  have := h (p + 2); unfold rad; /-> this : 0 < full a (p + 2)  ⊢ 0 < 4 * Real.pi * full a (p + 2) -/ positivity
theorem rad_step (a : ℝ) (p : ℕ) : rad a (p + 2) = (p + 3) / (2 * a) * rad a p := by
  rw [rad, full, rad]; simp; /-> ⊢ 4 * Real.pi * ((↑p + 3) / (2 * a) * full a (p + 2)) = (↑p + 3) / (2 * a) * (4 * Real.pi * full a (p + 2)) -/ ring

theorem radB_eq (hR : 0 < ballR) {a : ℝ} (ha : 0 < a) {b : ℕ} (hb : b ≤ 2) (p : ℕ) :
    ∫ x : Space, ball ‖x‖ ^ b * pg a p ‖x‖ = radB b a p := by
  have key (A B C D : ℝ) (q : ℕ) (F : ℝ → ℝ) (h : ∀ r ≤ ballR, F r = A * pg a (p + 2) r + B * pg a (p + 4) r + C * pg a (p + 6) r)
      (k : ∀ r, ballR < r → F r = D * pg a q r) (e) (he : e = Real.exp (-a * ballR ^ 2)) : ∫ r in Set.Ioi 0, F r =
      A * part a e (p + 2) + B * part a e (p + 4) + C * part a e (p + 6) + D * (full a q - part a e q) := by
    have I (c p) := (pg_int ha p).const_mul c
    --> I : ∀ (c : ℝ) (p : ℕ), Integrable (fun x => c * pg a p x) volume
    have h1 : Set.EqOn F (fun r => A * pg a (p + 2) r + B * pg a (p + 4) r + C * pg a (p + 6) r) (Set.uIcc 0 ballR) :=
      fun r hr => h r (by rw [Set.uIcc_of_le hR.le] at hr; /-> r : ℝ;  hr : r ∈ Set.Icc 0 ballR  ⊢ r ≤ ballR -/ exact hr.2)
    have h2 : Set.EqOn F (fun r => D * pg a q r) (Set.Ioi ballR) := fun r hr => k r hr
    have h3 := intervalIntegral.integral_interval_add_Ioi (a := 0) (b := ballR) (pg_int ha q).integrableOn (pg_int ha q).integrableOn
    --> h3 : (∫ (x : ℝ) in 0..ballR, pg a q x) + ∫ (x : ℝ) in Set.Ioi ballR, pg a q x ∂volume = ∫ (x : ℝ) in Set.Ioi 0, pg a q x ∂volume
    rw [← intervalIntegral.integral_interval_add_Ioi' (b := ballR) ((ContinuousOn.congr (by fun_prop) h1).intervalIntegrable)
      ((I D q).integrableOn.congr_fun h2.symm measurableSet_Ioi), intervalIntegral.integral_congr h1, setIntegral_congr_fun measurableSet_Ioi h2,
      intervalIntegral.integral_add (Continuous.intervalIntegrable (by fun_prop) _ _) (I _ _).intervalIntegrable,
      intervalIntegral.integral_add (I _ _).intervalIntegrable (I _ _).intervalIntegrable]
    --> ⊢ (((∫ (x : ℝ) in 0..ballR, A * pg a (p + 2) x) + ∫ (x : ℝ) in 0..ballR, B * pg a (p + 4) x) + ∫ (x : ℝ) in 0..ballR, C * pg a (p + 6) x) + ∫ (x : ℝ) in Set.Ioi ballR, D * pg a q x ∂volume = …
    simp only [intervalIntegral.integral_const_mul, integral_const_mul, part_eq ha, full_eq ha, ← he] at h3 ⊢
    --> h3 : part a e q + ∫ (x : ℝ) in Set.Ioi ballR, pg a q x ∂volume = full a q
    --> ⊢ … + D * ∫ (a_1 : ℝ) in Set.Ioi ballR, pg a q a_1 ∂volume = A * part a e (p + 2) + B * part a e (p + 4) + C * part a e (p + 6) + D * (full a q - part a e q)
    linear_combination D * h3
  interval_cases b
  --> hb : 0 ≤ 2  ⊢ ∫ (x : Space), ball ‖x‖ ^ 0 * pg a p ‖x‖ = radB 0 a p
  · simp [radB, rad_eq ha]
  --> hb : 1 ≤ 2  ⊢ ∫ (x : Space), ball ‖x‖ ^ 1 * pg a p ‖x‖ = radB 1 a p
  · rw [radial_eq fun r => ball r ^ 1 * pg a p r, key bgA (-bgB) 0 nel (p + 1) _ _ _ _ rfl]
    --> ⊢ 4 * Real.pi * (bgA * part a (Real.exp (-a * ballR ^ 2)) (p + 2) + -bgB * part a (Real.exp (-a * ballR ^ 2)) (p + 4) + 0 * part a (Real.exp (-a * ballR ^ 2)) (p + 6) + ↑nel * (full a (p + 1) - part a (Real.exp (-a * ballR ^ 2)) (p + 1))) = radB 1 a p
    · simp [radB]; /-> ⊢ bgA * part a (Real.exp (-(a * ballR ^ 2))) (p + 2) + -(bgB * part a (Real.exp (-(a * ballR ^ 2))) (p + 4)) = bgA * part a (Real.exp (-(a * ballR ^ 2))) (p + 2) - bgB * part a (Real.exp (-(a * ballR ^ 2))) (p + 4) -/ ring
    --> ⊢ ∀ r ≤ ballR, r ^ 2 * (ball r ^ 1 * pg a p r) = bgA * pg a (p + 2) r + -bgB * pg a (p + 4) r + 0 * pg a (p + 6) r
    · intro r h; simp [ball, h, pg]; /-> r : ℝ;  h : r ≤ ballR  ⊢ r ^ 2 * ((bgA - bgB * r ^ 2) * (r ^ p * Real.exp (-(a * r ^ 2)))) = bgA * (r ^ (p + 2) * Real.exp (-(a * r ^ 2))) + -(bgB * (r ^ (p + 4) * Real.exp (-(a * r ^ 2)))) -/ ring
    --> ⊢ ∀ (r : ℝ), ballR < r → r ^ 2 * (ball r ^ 1 * pg a p r) = ↑nel * pg a (p + 1) r
    · intro r h; have := hR.trans h; simp [ball, h.not_ge, pg]; field_simp; /-> r : ℝ;  h : ballR < r;  this : 0 < r  ⊢ r * ↑nel * r ^ p = ↑nel * r ^ (p + 1) -/ ring
  --> hb : 2 ≤ 2  ⊢ ∫ (x : Space), ball ‖x‖ ^ 2 * pg a p ‖x‖ = radB 2 a p
  · rw [radial_eq fun r => ball r ^ 2 * pg a p r, key (bgA ^ 2) (-2 * bgA * bgB) (bgB ^ 2) (nel ^ 2) p _ _ _ _ rfl]
    --> ⊢ 4 * Real.pi * (bgA ^ 2 * part a (Real.exp (-a * ballR ^ 2)) (p + 2) + -2 * bgA * bgB * part a (Real.exp (-a * ballR ^ 2)) (p + 4) + bgB ^ 2 * part a (Real.exp (-a * ballR ^ 2)) (p + 6) + ↑nel ^ 2 * (full a p - part a (Real.exp (-a * ballR ^ 2)) p)) = radB 2 a p
    · simp [radB]; /-> ⊢ bgA ^ 2 * part a (Real.exp (-(a * ballR ^ 2))) (p + 2) + -(2 * bgA * bgB * part a (Real.exp (-(a * ballR ^ 2))) (p + 4)) = bgA ^ 2 * part a (Real.exp (-(a * ballR ^ 2))) (p + 2) - 2 * bgA * bgB * part a (Real.exp (-(a * ballR ^ 2))) (p + 4) -/ ring
    --> ⊢ ∀ r ≤ ballR, r ^ 2 * (ball r ^ 2 * pg a p r) = bgA ^ 2 * pg a (p + 2) r + -2 * bgA * bgB * pg a (p + 4) r + bgB ^ 2 * pg a (p + 6) r
    · intro r h; simp [ball, h, pg]; /-> r : ℝ;  h : r ≤ ballR  ⊢ r ^ 2 * ((bgA - bgB * r ^ 2) ^ 2 * (r ^ p * Real.exp (-(a * r ^ 2)))) = bgA ^ 2 * (r ^ (p + 2) * Real.exp (-(a * r ^ 2))) + -(2 * bgA * bgB * (r ^ (p + 4) * Real.exp (-(a * r ^ 2)))) + bgB ^ 2 * (r ^ (p + 6) * Real.exp (-(a * r ^ 2))) -/ ring
    --> ⊢ ∀ (r : ℝ), ballR < r → r ^ 2 * (ball r ^ 2 * pg a p r) = ↑nel ^ 2 * pg a p r
    · intro r h; have := hR.trans h; simp [ball, h.not_ge, pg]; /-> r : ℝ;  h : ballR < r;  this : 0 < r  ⊢ r ^ 2 * ((↑nel / r) ^ 2 * (r ^ p * Real.exp (-(a * r ^ 2)))) = ↑nel ^ 2 * (r ^ p * Real.exp (-(a * r ^ 2))) -/ field_simp

def ax (k : Fin 3) : Space := EuclideanSpace.single k 1
open Classical in
def dir (x : Space) : Space := if x = 0 then ax 0 else ‖x‖⁻¹ • x
@[simp] theorem norm_dir (x : Space) : ‖dir x‖ = 1 := by
  unfold dir; split_ifs with h <;> simp [ax, norm_smul, h]
theorem smul_dir (x : Space) : ‖x‖ • dir x = x := by
  unfold dir; split_ifs with h <;> simp [smul_smul, h]
theorem dir_meas : Measurable dir := Measurable.ite (measurableSet_singleton 0) measurable_const (by fun_prop)

theorem polar (G : Space → ℂ) (F H : ℝ → ℝ) :
    (∫ x : Space, G (dir x) * F ‖x‖) * (∫ x : Space, H ‖x‖ : ℝ) = (∫ x : Space, G (dir x) * H ‖x‖) * (∫ x : Space, F ‖x‖ : ℝ) := by
  have key (G : Space → ℂ) (F : ℝ → ℝ) : ∫ x : Space, G (dir x) * F ‖x‖ = (∫ u, G u.1 ∂(volume : Measure Space).toSphere) *
      ∫ r, (F r.1 : ℂ) ∂(Measure.volumeIoiPow (Module.finrank ℝ Space - 1)) := by
    rw [← integral_prod_mul, ← (volume : Measure Space).measurePreserving_homeomorphUnitSphereProd.integral_comp (Homeomorph.measurableEmbedding _)]
    --> ⊢ ∫ (x : Space), G (dir x) * ↑(F ‖x‖) = ∫ (x : ↑{0}ᶜ), G ↑((homeomorphUnitSphereProd Space) x).1 * ↑(F ↑((homeomorphUnitSphereProd Space) x).2) ∂Measure.comap Subtype.val volume
    have := integral_subtype_comap (μ := volume) (measurableSet_singleton (0 : Space)).compl fun x => G (dir x) * F ‖x‖
    --> this : ∫ (x : ↑{0}ᶜ), G (dir ↑x) * ↑(F ‖↑x‖) ∂Measure.comap Subtype.val volume = ∫ (x : Space) in {0}ᶜ, G (dir x) * ↑(F ‖x‖)
    rw [restrict_compl_singleton] at this
    --> this : ∫ (x : ↑{0}ᶜ), G (dir ↑x) * ↑(F ‖↑x‖) ∂Measure.comap Subtype.val volume = ∫ (x : Space), G (dir x) * ↑(F ‖x‖)
    rw [← this]; congr 1; ext x
    --> x : ↑{0}ᶜ  ⊢ G (dir ↑x) * ↑(F ‖↑x‖) = …
    have : x.1 ≠ 0 := x.2
    simp [dir, this]
  have k2 (F) := key (fun _ => 1) F
  --> k2 : ∀ (F : ℝ → ℝ), ∫ (x : Space), 1 * ↑(F ‖x‖) = (∫ (u : ↑(Metric.sphere 0 1)), 1 ∂volume.toSphere) * ∫ (r : ↑(Set.Ioi 0)), ↑(F ↑r) ∂Measure.volumeIoiPow (Module.finrank ℝ Space - 1)
  simp only [one_mul] at k2
  --> k2 : ∀ (F : ℝ → ℝ), ∫ (x : Space), ↑(F ‖x‖) = …
  rw [← integral_complex_ofReal, ← integral_complex_ofReal, key, key, k2, k2]; ring

open MvPolynomial in
abbrev Poly := MvPolynomial (Fin 3) ℂ
def ev (x : Space) : Poly →ₐ[ℂ] ℂ := MvPolynomial.aeval fun k => (x k : ℂ)
section
open MvPolynomial
@[simp] theorem ev_X (x : Space) (k : Fin 3) : ev x (X k) = x k := by simp [ev]
@[simp] theorem ev_C (x : Space) (c : ℂ) : ev x (C c) = c := by simp [ev]
theorem coord_mod (k : Fin 3) : Mod fun x : Space => x k :=
  ⟨by fun_prop, 1, 1, by simp, fun x => (PiLp.norm_apply_le x k).trans (by simp)⟩
theorem ev_mod (P : Poly) : Mod fun x => ev x P := by
  induction P using MvPolynomial.induction_on with
  --> a : ℂ  ⊢ Mod fun x => (ev x) (C a)
  | C a => simpa using Mod.const a
  --> p q : MvPolynomial (Fin 3) ℂ;  a : Mod fun x => (ev x) p;  b : Mod fun x => (ev x) q
  --> ⊢ Mod fun x => (ev x) (p + q)
  | add p q a b => simpa using a.add b
  --> p : MvPolynomial (Fin 3) ℂ;  k : Fin 3;  a : Mod fun x => (ev x) p  ⊢ Mod fun x => (ev x) (p * X k)
  | mul_X p k a => simpa using a.mul (coord_mod k).ofReal
theorem evd_mod (P : Poly) : Mod fun x => ev (dir x) P := (ev_mod P).comp dir_meas 2 fun y => by simp; /-> ⊢ 1 + 1 ≤ 2 * (1 + ‖y‖) -/ linarith [norm_nonneg y]

theorem coord_deriv (x : Space) (k j : Fin 3) : HasDerivAt (fun t : ℝ => (x + t • ax k) j) (if j = k then 1 else 0) 0 := by
  simpa [ax] using ((hasDerivAt_id (0 : ℝ)).mul_const (if j = k then (1 : ℝ) else 0)).const_add (x j)
theorem ev_deriv (P : Poly) (x : Space) (k : Fin 3) : HasDerivAt (fun t : ℝ => ev (x + t • ax k) P) (ev x (pderiv k P)) 0 := by
  induction P using MvPolynomial.induction_on with
  --> a : ℂ  ⊢ HasDerivAt (fun t => (ev (x + t • ax k)) (C a)) ((ev x) ((pderiv k) (C a))) 0
  | C a => simpa using hasDerivAt_const (0 : ℝ) a
  --> p q : MvPolynomial (Fin 3) ℂ
  --> a : HasDerivAt (fun t => (ev (x + t • ax k)) p) ((ev x) ((pderiv k) p)) 0
  --> b : HasDerivAt (fun t => (ev (x + t • ax k)) q) ((ev x) ((pderiv k) q)) 0
  --> ⊢ HasDerivAt (fun t => (ev (x + t • ax k)) (p + q)) ((ev x) ((pderiv k) (p + q))) 0
  | add p q a b => simpa using a.fun_add b
  | mul_X p j a =>
    --> p : MvPolynomial (Fin 3) ℂ;  j : Fin 3
    --> a : HasDerivAt (fun t => (ev (x + t • ax k)) p) ((ev x) ((pderiv k) p)) 0
    --> ⊢ HasDerivAt (fun t => (ev (x + t • ax k)) (p * X j)) ((ev x) ((pderiv k) (p * X j))) 0
    simp only [map_mul, ev_X]
    --> ⊢ HasDerivAt (fun t => (ev (x + t • ax k)) p * ↑((x + t • ax k).ofLp j)) ((ev x) ((pderiv k) (p * X j))) 0
    refine (a.fun_mul (coord_deriv x k j).ofReal_comp).congr_deriv ?_
    --> ⊢ (ev x) ((pderiv k) p) * ↑((x + 0 • ax k).ofLp j) + (ev (x + 0 • ax k)) p * ↑(if j = k then 1 else 0) = (ev x) ((pderiv k) (p * X j))
    by_cases h : j = k <;> simp [h] <;> ring
theorem gs_deriv (a : ℝ) (x : Space) (k : Fin 3) : HasDerivAt (fun t : ℝ => gs a (x + t • ax k)) (-2 * a * x k * gs a x) 0 := by
  refine (((((hasDerivAt_id (0 : ℝ)).smul_const (ax k)).const_add x).norm_sq).const_mul (-a)).exp.congr_deriv ?_
  --> ⊢ Real.exp (-a * ‖x + id 0 • ax k‖ ^ 2) * (-a * (2 * ⟪x + id 0 • ax k, 1 • ax k⟫_ℝ)) = -2 * a * x.ofLp k * gs a x
  simp [gs, ax, EuclideanSpace.inner_single_right]; /-> ⊢ Real.exp (-(a * ‖x‖ ^ 2)) * (a * (2 * x.ofLp k)) = 2 * a * x.ofLp k * Real.exp (-(a * ‖x‖ ^ 2)) -/ ring

theorem gs_shift {a : ℝ} (ha : 0 < a) (z : Space) : Dec fun y : Space => gs a (y - z) :=
  (Dec.gauss ha).comp (by fun_prop) ‖z‖ (norm_nonneg _) fun y => norm_le_norm_sub_add y z
theorem gs_prod {e a : ℝ} (h : 0 < e + a) (x w y : Space) :
    gs e (y - x) * gs a (y - w) = gs (e * a / (e + a)) (x - w) * gs (e + a) (y - ((e / (e + a)) • x + (a / (e + a)) • w)) := by
  simp only [gs, ← Real.exp_add]; congr 1
  --> ⊢ -e * ‖y - x‖ ^ 2 + -a * ‖y - w‖ ^ 2 = -(e * a / (e + a)) * ‖x - w‖ ^ 2 + -(e + a) * ‖y - …‖ ^ 2
  simp [EuclideanSpace.norm_sq_eq, Fin.sum_univ_three]; field_simp; ring
theorem gs_int {a : ℝ} (ha : 0 < a) (z : Space) : ∫ y : Space, gs a (y - z) = √(Real.pi / a) ^ 3 := by
  rw [integral_sub_right_eq_self (gs a) z]
  --> ⊢ ∫ (x : Space), gs a x ∂volume = √(Real.pi / a) ^ 3
  simp only [gs, GaussianFourier.integral_rexp_neg_mul_sq_norm ha]
  --> ⊢ (Real.pi / a) ^ (↑(Module.finrank ℝ Space) / 2) = √(Real.pi / a) ^ 3
  rw [Real.sqrt_eq_rpow, ← Real.rpow_natCast, ← Real.rpow_mul (by positivity)]; /-> ⊢ (Real.pi / a) ^ (↑(Module.finrank ℝ Space) / 2) = (Real.pi / a) ^ (1 / 2 * ↑3) -/ norm_num

/-- Integration against a Gaussian centred at `z`. -/
def EE {a : ℝ} (ha : 0 < a) (z : Space) : Poly →ₗ[ℂ] ℂ where
  toFun P := ∫ y, ev y P * gs a (y - z)
  map_add' P Q := by
    --> ⊢ ∫ (y : Space), (ev y) (P + Q) * ↑(gs a (y - z)) = (∫ (y : Space), (ev y) P * ↑(gs a (y - z))) + ∫ (y : Space), (ev y) Q * ↑(gs a (y - z))
    simp only [map_add, add_mul]
    --> ⊢ ∫ (y : Space), (ev y) P * ↑(gs a (y - z)) + (ev y) Q * ↑(gs a (y - z)) = …
    exact integral_add ((ev_mod P).dec (gs_shift ha z).ofReal).int ((ev_mod Q).dec (gs_shift ha z).ofReal).int
  map_smul' c P := by simp [mul_assoc, integral_const_mul]
theorem EE_apply {a : ℝ} (ha : 0 < a) (z : Space) (P : Poly) : EE ha z P = ∫ y, ev y P * gs a (y - z) := rfl

theorem stein {a : ℝ} (ha : 0 < a) (z : Space) (k : Fin 3) (P : Poly) :
    EE ha z (X k * P) = z k * EE ha z P + 1 / (2 * a) * EE ha z (pderiv k P) := by
  have : EE ha z (pderiv k P - (2 * a : ℂ) • (X k * P) + (2 * a * z k : ℂ) • P) = 0 := by
    refine int_deriv (v := ax k) ((ev_mod P).dec (gs_shift ha z).ofReal) ((ev_mod _).dec (gs_shift ha z).ofReal) fun x => ?_
    --> x : Space
    --> ⊢ HasLineDerivAt ℝ (fun x => (ev x) P * ↑(gs a (x - z))) ((ev x) … * ↑(gs a (x - z))) x (ax k)
    simp only [HasLineDerivAt, add_sub_right_comm x]
    --> ⊢ HasDerivAt (fun t => (ev (x + t • ax k)) P * ↑(gs a (x - z + t • ax k))) … 0
    exact ((ev_deriv P x k).fun_mul (gs_deriv a (x - z) k).ofReal_comp).congr_deriv (by simp; /-> ⊢ (ev x) ((pderiv k) P) * ↑(gs a (x - z)) + -((ev x) P * (2 * ↑a * (↑(x.ofLp k) - ↑(z.ofLp k)) * ↑(gs a (x - z)))) = ((ev x) ((pderiv k) P) - 2 * ↑a * (↑(x.ofLp k) * (ev x) P) + 2 * ↑a * ↑(z.ofLp k) * (ev x) P) * ↑(gs a (x - z)) -/ ring)
  simp only [map_add, map_sub, map_smul, smul_eq_mul] at this
  --> this : (EE ha z) ((pderiv k) P) - 2 * ↑a * (EE ha z) (X k * P) + 2 * ↑a * ↑(z.ofLp k) * (EE ha z) P = 0
  have h : (a : ℂ) ≠ 0 := by simpa using ha.ne'
  field_simp; /-> ⊢ (EE ha z) (X k * P) * 2 * ↑a = ↑(z.ofLp k) * (EE ha z) P * 2 * ↑a + (EE ha z) ((pderiv k) P) -/ linear_combination -this

/-- The average over the unit sphere. -/
def av : Poly →ₗ[ℂ] ℂ where
  toFun P := (∫ x, ev (dir x) P * pg 1 0 ‖x‖) / rad 1 0
  map_add' P Q := by
    --> ⊢ (∫ (x : Space), (ev (dir x)) (P + Q) * ↑(pg 1 0 ‖x‖)) / ↑(rad 1 0) = (∫ (x : Space), (ev (dir x)) P * ↑(pg 1 0 ‖x‖)) / ↑(rad 1 0) + (∫ (x : Space), (ev (dir x)) Q * ↑(pg 1 0 ‖x‖)) / ↑(rad 1 0)
    simp only [map_add, add_mul]
    --> ⊢ (∫ (x : Space), (ev (dir x)) P * ↑(pg 1 0 ‖x‖) + (ev (dir x)) Q * ↑(pg 1 0 ‖x‖)) / ↑(rad 1 0) = …
    rw [integral_add ((evd_mod P).dec (pg_dec one_pos 0).ofReal).int ((evd_mod Q).dec (pg_dec one_pos 0).ofReal).int, add_div]
  map_smul' c P := by simp [mul_assoc, integral_const_mul, mul_div_assoc]
theorem av_apply (P : Poly) : av P = (∫ x, ev (dir x) P * pg 1 0 ‖x‖) / rad 1 0 := rfl
theorem av_int (P : Poly) (F : ℝ → ℝ) : ∫ x, ev (dir x) P * F ‖x‖ = av P * (∫ x : Space, F ‖x‖ : ℝ) := by
  have := polar (fun x => ev x P) F (pg 1 0)
  --> this : (∫ (x : Space), (ev (dir x)) P * ↑(F ‖x‖)) * ↑(∫ (x : Space), pg 1 0 ‖x‖) = (∫ (x : Space), (ev (dir x)) P * ↑(pg 1 0 ‖x‖)) * ↑(∫ (x : Space), F ‖x‖)
  have h : (rad 1 0 : ℂ) ≠ 0 := by simpa using (rad_pos one_pos 0).ne'
  rw [rad_eq one_pos] at this
  --> this : … * ↑(rad 1 0) = …
  rw [av_apply, div_mul_eq_mul_div, eq_div_iff h, this]

def cj : Poly →+* Poly := MvPolynomial.map (starRingEnd ℂ)
@[simp] theorem ev_cj (x : Space) (P : Poly) : ev x (cj P) = conj (ev x P) := by
  induction P using MvPolynomial.induction_on <;> simp_all [cj]
@[simp] theorem cj_cj (P : Poly) : cj (cj P) = P := by ext; /-> m✝ : Fin 3 →₀ ℕ  ⊢ coeff m✝ (cj (cj P)) = coeff m✝ P -/ simp [cj, coeff_map]
@[simp] theorem cj_smul (c : ℂ) (P : Poly) : cj (c • P) = conj c • cj P := by ext; /-> m✝ : Fin 3 →₀ ℕ  ⊢ coeff m✝ (cj (c • P)) = coeff m✝ ((starRingEnd ℂ) c • cj P) -/ simp [cj, coeff_map]
theorem av_cj (P : Poly) : av (cj P) = conj (av P) := by simp [av_apply, ← integral_conj]

theorem ev_smul {P : Poly} {d : ℕ} (h : P.IsHomogeneous d) (t : ℝ) (x : Space) : ev (t • x) P = t ^ d * ev x P := by
  simp only [ev, aeval_def, eval₂_eq, mul_sum]
  --> ⊢ ∑ d ∈ support P, (algebraMap ℂ ℂ) (coeff d P) * ∏ i ∈ d.support, ↑((t • x).ofLp i) ^ d i = ∑ i ∈ support P, ↑t ^ d * ((algebraMap ℂ ℂ) (coeff i P) * ∏ i_1 ∈ i.support, ↑(x.ofLp i_1) ^ i i_1)
  refine sum_congr rfl fun m hm => ?_
  --> m : Fin 3 →₀ ℕ;  hm : m ∈ support P
  --> ⊢ (algebraMap ℂ ℂ) (coeff m P) * ∏ i ∈ m.support, ↑((t • x).ofLp i) ^ m i = ↑t ^ d * ((algebraMap ℂ ℂ) (coeff m P) * ∏ i ∈ m.support, ↑(x.ofLp i) ^ m i)
  simp [mul_pow, prod_mul_distrib, prod_pow_eq_pow_sum, h.degree_eq_sum_deg_support hm]; /-> ⊢ coeff m P * ((↑t ^ ∑ i ∈ m.support, m i) * ∏ x_1 ∈ m.support, ↑(x.ofLp x_1) ^ m x_1) = (↑t ^ ∑ i ∈ m.support, m i) * (coeff m P * ∏ i ∈ m.support, ↑(x.ofLp i) ^ m i) -/ ring
theorem ev_dir {P : Poly} {d : ℕ} (h : P.IsHomogeneous d) (x : Space) : ev x P = ‖x‖ ^ d * ev (dir x) P := by
  rw [← ev_smul h, smul_dir]
theorem EE_av {P : Poly} {d : ℕ} (h : P.IsHomogeneous d) : EE one_pos 0 P = av P * rad 1 d := by
  rw [← rad_eq one_pos, ← av_int, EE_apply]; congr 1; ext x
  --> x : Space  ⊢ (ev x) P * ↑(gs 1 (x - 0)) = (ev (dir x)) P * ↑(pg 1 d ‖x‖)
  rw [ev_dir h x]; simp [pg, gs]; /-> ⊢ ↑‖x‖ ^ d * (ev (dir x)) P * Complex.exp (-↑‖x‖ ^ 2) = (ev (dir x)) P * (↑‖x‖ ^ d * Complex.exp (-↑‖x‖ ^ 2)) -/ ring
end

/-! ## Solid harmonics, from the powers of a null linear form -/

theorem sgn_eq (n : ℕ) : sgn n = (-1) ^ n := by
  rw [sgn, neg_one_pow_eq_pow_mod_two]; rcases Nat.mod_two_eq_zero_or_one n with h | h <;> simp [h]
theorem off_iff {a b c : ℕ} : off a b c = 0 ↔ a ≤ b + c ∧ b ≤ a + c ∧ c ≤ a + b := by unfold off; omega

theorem extract {M : ℕ} {f g : ℕ → ℂ} (h : ∀ x : ℝ, ∑ i ∈ range M, (x : ℂ) ^ i * f i = ∑ i ∈ range M, (x : ℂ) ^ i * g i)
    {i : ℕ} (hi : i < M) : f i = g i := by
  have : ∑ i ∈ range M, Polynomial.monomial i (f i) = ∑ i ∈ range M, Polynomial.monomial i (g i) := by
    refine Polynomial.eq_of_infinite_eval_eq _ _ ((Set.infinite_range_of_injective Complex.ofReal_injective).mono ?_)
    --> ⊢ Set.range Complex.ofReal ⊆ {x | Polynomial.eval x (∑ i ∈ range M, (Polynomial.monomial i) (f i)) = Polynomial.eval x (∑ i ∈ range M, (Polynomial.monomial i) (g i))}
    rintro _ ⟨x, rfl⟩
    --> x : ℝ
    --> ⊢ ↑x ∈ {x | Polynomial.eval x (∑ i ∈ range M, (Polynomial.monomial i) (f i)) = Polynomial.eval x (∑ i ∈ range M, (Polynomial.monomial i) (g i))}
    simpa [Polynomial.eval_finsetSum, mul_comm] using h x
  simpa [Polynomial.coeff_monomial, hi] using congrArg (Polynomial.coeff · i) this

theorem wick_ne {c a b : ℕ} (h : wick c a b ≠ 0) : (a + b + c) % 2 = 0 ∧ a ≤ b + c ∧ b ≤ a + c ∧ c ≤ a + b := by
  induction c generalizing a b with
  --> h : wick 0 a b ≠ 0  ⊢ (a + b + 0) % 2 = 0 ∧ a ≤ b + 0 ∧ b ≤ a + 0 ∧ 0 ≤ a + b
  | zero => rw [wick] at h; simp at h; /-> h : a = b ∧ ¬sgn a = 0 ∧ ¬a.factorial = 0 -/ omega
  | succ c ih =>
    --> ih : ∀ {a b : ℕ}, wick c a b ≠ 0 → (a + b + c) % 2 = 0 ∧ a ≤ b + c ∧ b ≤ a + c ∧ c ≤ a + b
    --> h : wick (c + 1) a b ≠ 0
    --> ⊢ (a + b + (c + 1)) % 2 = 0 ∧ a ≤ b + (c + 1) ∧ b ≤ a + (c + 1) ∧ c + 1 ≤ a + b
    rw [wick] at h; simp only [Nat.add_one_ne_zero, if_false, Nat.add_sub_cancel] at h
    --> h : ↑a * wick c (a - 1) b + ↑b * wick c a (b - 1) ≠ 0
    by_cases k : a * wick c (a - 1) b = 0
    --> k : ↑a * wick c (a - 1) b = 0
    · rw [k] at h; simp at h; have := ih h.2; /-> h : ¬b = 0 ∧ ¬wick c a (b - 1) = 0;  this : (a + (b - 1) + c) % 2 = 0 ∧ a ≤ b - 1 + c ∧ b - 1 ≤ a + c ∧ c ≤ a + (b - 1) -/ omega
    --> k : ¬↑a * wick c (a - 1) b = 0
    · simp at k; have := ih k.2; /-> k : ¬a = 0 ∧ ¬wick c (a - 1) b = 0;  this : (a - 1 + b + c) % 2 = 0 ∧ a - 1 ≤ b + c ∧ b ≤ a - 1 + c ∧ c ≤ a - 1 + b -/ omega
theorem wick_zero (c a : ℕ) : wick c a 0 = if a = c then (a.factorial : ℝ) else 0 := by
  induction c generalizing a with
  --> ⊢ wick 0 a 0 = if a = 0 then ↑a.factorial else 0
  | zero => rw [wick]; /-> ⊢ (if 0 = 0 then if a = 0 then sgn a * ↑a.factorial else 0 else ↑a * wick (0 - 1) (a - 1) 0 + ↑0 * wick (0 - 1) a (0 - 1)) = if a = 0 then ↑a.factorial else 0 -/ cases a <;> simp [sgn]
  --> ih : ∀ (a : ℕ), wick c a 0 = if a = c then ↑a.factorial else 0
  --> ⊢ wick (c + 1) a 0 = if a = c + 1 then ↑a.factorial else 0
  | succ c ih => rw [wick]; /-> ⊢ (if c + 1 = 0 then if a = 0 then sgn a * ↑a.factorial else 0 else ↑a * wick (c + 1 - 1) (a - 1) 0 + ↑0 * wick (c + 1 - 1) a (0 - 1)) = … -/ cases a <;> simp [ih, Nat.factorial_succ]

theorem tj_ne {a b c i j : ℕ} (h : tj a b c i j ≠ 0) :
    (a ≤ b + c ∧ b ≤ a + c ∧ c ≤ a + b) ∧ i ≤ 2 * a ∧ j ≤ 2 * b ∧ a + b ≤ i + j + c ∧ i + j ≤ a + b + c := by
  rw [← off_iff]; by_contra k; /-> k : ¬(off a b c = 0 ∧ i ≤ 2 * a ∧ j ≤ 2 * b ∧ a + b ≤ i + j + c ∧ i + j ≤ a + b + c)  ⊢ False -/ exact h (if_neg k)
def t3 (a b c i j k : ℕ) : ℝ := if i + j + c = k + a + b then tj a b c i j else 0
def nu (l i : ℕ) : ℝ := (√(binom (2 * l) i))⁻¹
theorem nu_sq (l i : ℕ) : nu l i * nu l i = (binom (2 * l) i)⁻¹ := by
  rw [nu, ← mul_inv, Real.mul_self_sqrt (by unfold binom; /-> ⊢ 0 ≤ ↑((2 * l).choose i) -/ positivity)]
theorem binom_ne {n k : ℕ} : binom n k ≠ 0 ↔ k ≤ n := by simp [binom, Nat.choose_eq_zero_iff]
/-- Clebsch-Gordan coefficients, up to a factor that depends only on `a`, `b` and `c`. -/
def CG (a b c i j k : ℕ) : ℝ := t3 a b c i j k * nu a i * nu b j * nu c k
theorem CG_ne {a b c i j k : ℕ} (h : CG a b c i j k ≠ 0) :
    (a ≤ b + c ∧ b ≤ a + c ∧ c ≤ a + b) ∧ i ≤ 2 * a ∧ j ≤ 2 * b ∧ k ≤ 2 * c ∧ i + j + c = k + a + b := by
  have h : t3 a b c i j k ≠ 0 := fun e => h (by simp [CG, e])
  simp [t3] at h; have := tj_ne h.2; /-> h : i + j + c = k + a + b ∧ ¬tj a b c i j = 0;  this : (a ≤ b + c ∧ b ≤ a + c ∧ c ≤ a + b) ∧ i ≤ 2 * a ∧ j ≤ 2 * b ∧ a + b ≤ i + j + c ∧ i + j ≤ a + b + c -/ omega
theorem CG_zero (a c i j k : ℕ) : CG a 0 c i j k = if a = c ∧ j = 0 ∧ i = k ∧ i ≤ 2 * a then 1 else 0 := by
  split_ifs with h
  --> h : a = c ∧ j = 0 ∧ i = k ∧ i ≤ 2 * a  ⊢ CG a 0 c i j k = 1
  · obtain ⟨rfl, rfl, rfl, h⟩ := h
    --> h : i ≤ 2 * a  ⊢ CG a 0 a i 0 i = 1
    have : t3 a 0 a i 0 i = binom (2 * a) i := by simp [t3, tj, off, h, ← two_mul, sgn, binom]
    rw [CG, this, show nu 0 0 = 1 by simp [nu, binom], mul_one, mul_assoc, nu_sq, mul_inv_cancel₀ (binom_ne.2 h)]
  --> h : ¬(a = c ∧ j = 0 ∧ i = k ∧ i ≤ 2 * a)  ⊢ CG a 0 c i j k = 0
  · by_contra k; have := CG_ne k; /-> h : ¬(a = c ∧ j = 0 ∧ i = k✝ ∧ i ≤ 2 * a);  k : ¬CG a 0 c i j k✝ = 0;  this : (a ≤ 0 + c ∧ 0 ≤ a + c ∧ c ≤ a + 0) ∧ i ≤ 2 * a ∧ j ≤ 2 * 0 ∧ k✝ ≤ 2 * c ∧ i + j + c = k✝ + a + 0  ⊢ False -/ omega

theorem t3_gen {a b c M : ℕ} (h : a ≤ b + c ∧ b ≤ a + c ∧ c ≤ a + b) (hM : 2 * (a + b + c) < M) (x y z : ℂ) :
    ∑ k ∈ range M, z ^ k * ∑ j ∈ range M, y ^ j * ∑ i ∈ range M, x ^ i * t3 a b c i j k =
    (x - y) ^ (a + b - c) * (1 + x * z) ^ (a + c - b) * (1 + y * z) ^ (b + c - a) := by
  have shift (n s : ℕ) (h : s + n < M) (x : ℂ) :
      x ^ s * (1 + x * z) ^ n = ∑ i ∈ range M, if s ≤ i then binom n (i - s) * x ^ i * z ^ (i - s) else 0 := by
    rw [rshrink (s + (n + 1)) h fun i hi => by simp [binom, Nat.choose_eq_zero_of_lt (show n < i - s by omega)], sum_range_add,
      rzero fun i hi => if_neg (by omega), add_comm 1, add_pow, mul_sum, zero_add]
    --> ⊢ ∑ i ∈ range (n + 1), x ^ s * ((x * z) ^ i * 1 ^ (n - i) * ↑(n.choose i)) = ∑ x_1 ∈ range (n + 1), if s ≤ s + x_1 then ↑(binom n (s + x_1 - s)) * x ^ (s + x_1) * z ^ (s + x_1 - s) else 0
    exact rcongr fun i _ => by simp [binom]; /-> i : ℕ;  x✝ : i < n + 1  ⊢ x ^ s * ((x * z) ^ i * ↑(n.choose i)) = ↑(n.choose i) * x ^ (s + i) * z ^ i -/ ring
  trans ∑ s ∈ range (a + b - c + 1), sgn (a + b - c - s) * binom (a + b - c) s *
    ((x ^ s * (1 + x * z) ^ (a + c - b)) * (y ^ (a + b - c - s) * (1 + y * z) ^ (b + c - a)))
  --> ⊢ … = ∑ s ∈ range (a + b - c + 1), ↑(sgn (a + b - c - s)) * ↑(binom (a + b - c) s) * (x ^ s * (1 + x * z) ^ (a + c - b) * (y ^ (a + b - c - s) * (1 + y * z) ^ (b + c - a)))
  · rw [rcongr (n := a + b - c + 1) fun s hs => by rw [shift _ _ (by omega), shift _ _ (by omega)]]
    --> ⊢ … = ∑ i ∈ range (a + b - c + 1), ↑(sgn (a + b - c - i)) * ↑(binom (a + b - c) i) * ((∑ i_1 ∈ range M, if i ≤ i_1 then ↑(binom (a + c - b) (i_1 - i)) * x ^ i_1 * z ^ (i_1 - i) else 0) * ∑ i_1 ∈ range M, if a + b - c - i ≤ i_1 then ↑(binom (b + c - a) (i_1 - (a + b - c - i))) * y ^ i_1 * z ^ (i_1 - (a + b - c - i)) else 0)
    simp only [mul_sum, sum_mul]
    rw [← pull3]; symm; rw [← pull3]
    refine rcongr fun j _ => rcongr fun i _ => ?_
    --> j : ℕ;  x✝¹ : j < M;  i : ℕ;  x✝ : i < M
    --> ⊢ ∑ c_1 ∈ range (a + b - c + 1), ↑(sgn (a + b - c - c_1)) * ↑(binom (a + b - c) c_1) * ((if c_1 ≤ i then ↑(binom (a + c - b) (i - c_1)) * x ^ i * z ^ (i - c_1) else 0) * if a + b - c - c_1 ≤ j then ↑(binom (b + c - a) (j - (a + b - c - c_1))) * y ^ j * z ^ (j - (a + b - c - c_1)) else 0) = ∑ c_1 ∈ range M, z ^ c_1 * (y ^ j * (x ^ i * ↑(t3 a b c i j c_1)))
    by_cases g : off a b c = 0 ∧ i ≤ 2 * a ∧ j ≤ 2 * b ∧ a + b ≤ i + j + c ∧ i + j ≤ a + b + c
    --> g : off a b c = 0 ∧ i ≤ 2 * a ∧ j ≤ 2 * b ∧ a + b ≤ i + j + c ∧ i + j ≤ a + b + c
    · rw [rsingle (n := M) (i + j + c - (a + b)) (by omega) fun k _ hk => by rw [t3, if_neg (by omega)]; /-> k : ℕ;  x✝ : k < M;  hk : k ≠ i + j + c - (a + b)  ⊢ z ^ k * (y ^ j * (x ^ i * ↑0)) = 0 -/ simp,
        t3, if_pos (by omega), tj, if_pos g]
      --> ⊢ … = z ^ (i + j + c - (a + b)) * (y ^ j * (x ^ i * ↑(∑ s ∈ range (a + b - c + 1), if s ≤ i ∧ a + b - c - s ≤ j then sgn (a + b - c - s) * binom (a + b - c) s * binom (a + c - b) (i - s) * binom (b + c - a) (j - (a + b - c - s)) else 0)))
      simp only [Complex.ofReal_sum, mul_sum]
      --> ⊢ … = ∑ i_1 ∈ range (a + b - c + 1), z ^ (i + j + c - (a + b)) * (y ^ j * (x ^ i * ↑(if i_1 ≤ i ∧ a + b - c - i_1 ≤ j then sgn (a + b - c - i_1) * binom (a + b - c) i_1 * binom (a + c - b) (i - i_1) * binom (b + c - a) (j - (a + b - c - i_1)) else 0)))
      refine rcongr fun s hs => ?_
      --> s : ℕ;  hs : s < a + b - c + 1  ⊢ (long)
      by_cases g1 : s ≤ i ∧ a + b - c - s ≤ j
      --> g1 : s ≤ i ∧ a + b - c - s ≤ j  ⊢ (long)
      · rw [if_pos g1.1, if_pos g1.2, if_pos g1, show i + j + c - (a + b) = i - s + (j - (a + b - c - s)) by omega]; push_cast; /-> ⊢ ↑(sgn (a + b - c - s)) * ↑(binom (a + b - c) s) * (↑(binom (a + c - b) (i - s)) * x ^ i * z ^ (i - s) * (↑(binom (b + c - a) (j - (a + b - c - s))) * y ^ j * z ^ (j - (a + b - c - s)))) = z ^ (i - s + (j - (a + b - c - s))) * (y ^ j * (x ^ i * (↑(sgn (a + b - c - s)) * ↑(binom (a + b - c) s) * ↑(binom (a + c - b) (i - s)) * ↑(binom (b + c - a) (j - (a + b - c - s)))))) -/ ring
      --> g1 : ¬(s ≤ i ∧ a + b - c - s ≤ j)  ⊢ (long)
      · rw [if_neg g1]; /-> ⊢ ↑(sgn (a + b - c - s)) * ↑(binom (a + b - c) s) * ((if s ≤ i then ↑(binom (a + c - b) (i - s)) * x ^ i * z ^ (i - s) else 0) * if a + b - c - s ≤ j then ↑(binom (b + c - a) (j - (a + b - c - s))) * y ^ j * z ^ (j - (a + b - c - s)) else 0) = z ^ (i + j + c - (a + b)) * (y ^ j * (x ^ i * ↑0)) -/ split_ifs <;> first | omega | simp
    --> g : ¬(off a b c = 0 ∧ i ≤ 2 * a ∧ j ≤ 2 * b ∧ a + b ≤ i + j + c ∧ i + j ≤ a + b + c)
    · rw [rzero (n := M) fun k _ => by rw [t3, tj, if_neg g]; /-> k : ℕ;  x✝ : k < M  ⊢ z ^ k * (y ^ j * (x ^ i * ↑(if i + j + c = k + a + b then 0 else 0))) = 0 -/ simp]
      --> ⊢ ∑ c_1 ∈ range (a + b - c + 1), ↑(sgn (a + b - c - c_1)) * ↑(binom (a + b - c) c_1) * ((if c_1 ≤ i then ↑(binom (a + c - b) (i - c_1)) * x ^ i * z ^ (i - c_1) else 0) * if a + b - c - c_1 ≤ j then ↑(binom (b + c - a) (j - (a + b - c - c_1))) * y ^ j * z ^ (j - (a + b - c - c_1)) else 0) = 0
      refine rzero fun s hs => mul_eq_zero_of_right _ ?_
      --> s : ℕ;  hs : s < a + b - c + 1
      --> ⊢ ((if s ≤ i then ↑(binom (a + c - b) (i - s)) * x ^ i * z ^ (i - s) else 0) * if a + b - c - s ≤ j then ↑(binom (b + c - a) (j - (a + b - c - s))) * y ^ j * z ^ (j - (a + b - c - s)) else 0) = 0
      rw [off_iff] at g; by_contra k; simp [binom, Nat.choose_eq_zero_iff] at k; /-> g : ¬((a ≤ b + c ∧ b ≤ a + c ∧ c ≤ a + b) ∧ i ≤ 2 * a ∧ j ≤ 2 * b ∧ a + b ≤ i + j + c ∧ i + j ≤ a + b + c);  k : a + b ≤ j + s + c ∧ s ≤ i ∧ ((i ≤ a + c - b + s ∧ (x = 0 → i = 0)) ∧ (z = 0 → i - s = 0)) ∧ (j ≤ b + c - a + (a + b - c - s) ∧ (y = 0 → j = 0)) ∧ (z = 0 → j - (a + b - c - s) = 0)  ⊢ False -/ omega
  --> ⊢ ∑ s ∈ range (a + b - c + 1), ↑(sgn (a + b - c - s)) * ↑(binom (a + b - c) s) * (x ^ s * (1 + x * z) ^ (a + c - b) * (y ^ (a + b - c - s) * (1 + y * z) ^ (b + c - a))) = …
  · rw [sub_eq_add_neg, add_pow x, sum_mul, sum_mul]
    --> ⊢ … = ∑ i ∈ range (a + b - c + 1), x ^ i * (-y) ^ (a + b - c - i) * ↑((a + b - c).choose i) * (1 + x * z) ^ (a + c - b) * (1 + y * z) ^ (b + c - a)
    exact rcongr fun s _ => by rw [neg_pow y, sgn_eq, binom]; push_cast; /-> s : ℕ;  x✝ : s < a + b - c + 1  ⊢ (-1) ^ (a + b - c - s) * ↑((a + b - c).choose s) * … = x ^ s * ((-1) ^ (a + b - c - s) * y ^ (a + b - c - s)) * ↑((a + b - c).choose s) * (1 + x * z) ^ (a + c - b) * (1 + y * z) ^ (b + c - a) -/ ring

section
open MvPolynomial
def r2 : Poly := X 0 * X 0 + X 1 * X 1 + X 2 * X 2
def lin (n : Fin 3 → ℂ) : Poly := n 0 • X 0 + n 1 • X 1 + n 2 • X 2
def dot (n m : Fin 3 → ℂ) : ℂ := n 0 * m 0 + n 1 * m 1 + n 2 * m 2
def DD (n : Fin 3 → ℂ) : Derivation ℂ Poly Poly := n 0 • pderiv 0 + n 1 • pderiv 1 + n 2 • pderiv 2
theorem DD_lin (n m : Fin 3 → ℂ) : DD n (lin m) = C (dot n m) := by simp [DD, lin, dot, smul_eq_C_mul]
theorem DD_r2 (n : Fin 3 → ℂ) : DD n r2 = 2 * lin n := by simp [DD, lin, r2, smul_eq_C_mul]; /-> ⊢ C (n 0) * X 0 + C (n 0) * X 0 + (C (n 1) * X 1 + C (n 1) * X 1) + (C (n 2) * X 2 + C (n 2) * X 2) = 2 * (C (n 0) * X 0 + C (n 1) * X 1 + C (n 2) * X 2) -/ ring
@[simp] theorem ev_r2 (x : Space) : ev x r2 = (‖x‖ : ℂ) ^ 2 := by
  rw [← Complex.ofReal_pow, EuclideanSpace.norm_sq_eq]; simp only [Real.norm_eq_abs, sq_abs]; /-> ⊢ (ev x) r2 = ↑(∑ x_1, x.ofLp x_1 ^ 2) -/ simp [r2, Fin.sum_univ_three, sq]
theorem r2_hom : r2.IsHomogeneous 2 :=
  have h (k : Fin 3) := (isHomogeneous_X ℂ k).mul (isHomogeneous_X ℂ k)
  ((h 0).add (h 1)).add (h 2)
theorem hom_smul {P : Poly} {d : ℕ} (h : P.IsHomogeneous d) (c : ℂ) : (c • P).IsHomogeneous d := (homogeneousSubmodule _ _ d).smul_mem c h
theorem lin_hom (n : Fin 3 → ℂ) : (lin n).IsHomogeneous 1 :=
  have h (k : Fin 3) := hom_smul (isHomogeneous_X ℂ k) (n k)
  ((h 0).add (h 1)).add (h 2)

def nv (x : ℂ) : Fin 3 → ℂ := ![1 - x ^ 2, .I * (1 + x ^ 2), 2 * x]
def nw (x : ℂ) : Fin 3 → ℂ := ![1 - x ^ 2, -.I * (1 + x ^ 2), 2 * x]
theorem dot_vv (x y : ℂ) : dot (nv x) (nv y) = -2 * (x - y) ^ 2 := by simp [dot, nv]; ring_nf; simp; /-> ⊢ 1 + x * y * 4 - x ^ 2 + -x ^ 2 - y ^ 2 + -y ^ 2 + -1 = x * y * 4 - x ^ 2 * 2 - y ^ 2 * 2 -/ ring
theorem dot_wv (x z : ℂ) : dot (nw z) (nv x) = 2 * (1 + x * z) ^ 2 := by simp [dot, nv, nw]; ring_nf; simp; /-> ⊢ 1 + z * x * 4 - z ^ 2 + z ^ 2 * x ^ 2 + z ^ 2 * x ^ 2 + z ^ 2 + 1 = 2 + z * x * 4 + z ^ 2 * x ^ 2 * 2 -/ ring
theorem dot_ww (z : ℂ) : dot (nw z) (nw z) = 0 := by simp [dot, nw]; ring_nf; /-> ⊢ 1 + z ^ 2 * 2 + z ^ 2 * Complex.I ^ 2 * 2 + z ^ 4 + z ^ 4 * Complex.I ^ 2 + Complex.I ^ 2 = 0 -/ simp
def pu : Poly := lin ![1, .I, 0]
def pz : Poly := lin ![0, 0, 2]
def pv : Poly := lin ![-1, .I, 0]
def gen : Polynomial Poly := .C pu + .X * .C pz + .X ^ 2 * .C pv
def YY (l i : ℕ) : Poly := (gen ^ l).coeff i

theorem YY_succ (l i : ℕ) : YY (l + 1) i = pu * YY l i + (if 1 ≤ i then pz * YY l (i - 1) else 0) + (if 2 ≤ i then pv * YY l (i - 2) else 0) := by
  have : gen ^ (l + 1) = .C pu * gen ^ l + .X ^ 1 * (.C pz * gen ^ l) + .X ^ 2 * (.C pv * gen ^ l) := by rw [pow_succ']; nth_rw 1 [gen]; /-> ⊢ (Polynomial.C pu + Polynomial.X * Polynomial.C pz + Polynomial.X ^ 2 * Polynomial.C pv) * gen ^ l = … -/ ring
  simp only [YY, this, Polynomial.coeff_add, Polynomial.coeff_X_pow_mul', Polynomial.coeff_C_mul]
theorem YY_hom (l i : ℕ) : (YY l i).IsHomogeneous l := by
  induction l generalizing i with
  --> ⊢ IsHomogeneous (YY 0 i) 0
  | zero => simp only [YY, pow_zero, Polynomial.coeff_one]; split_ifs; /-> h✝ : i = 0  ⊢ IsHomogeneous 1 0 -/ exacts [isHomogeneous_one _ _, isHomogeneous_zero _ _ _]
  | succ l ih =>
    --> ih : ∀ (i : ℕ), IsHomogeneous (YY l i) l  ⊢ IsHomogeneous (YY (l + 1) i) (l + 1)
    rw [YY_succ, add_comm l]
    --> ⊢ IsHomogeneous ((pu * YY l i + if 1 ≤ i then pz * YY l (i - 1) else 0) + if 2 ≤ i then pv * YY l (i - 2) else 0) (1 + l)
    refine (((lin_hom _).mul (ih _)).add ?_).add ?_ <;> split_ifs <;> first | exact isHomogeneous_zero _ _ _ | exact (lin_hom _).mul (ih _)
theorem gen_deg (l : ℕ) : (gen ^ l).natDegree ≤ 2 * l :=
  mul_comm l 2 ▸ Polynomial.natDegree_pow_le_of_le l (by unfold gen; /-> ⊢ (Polynomial.C pu + Polynomial.X * Polynomial.C pz + Polynomial.X ^ 2 * Polynomial.C pv).natDegree ≤ 2 -/ compute_degree)
theorem YY_gen {l M : ℕ} (h : 2 * l < M) (x : ℂ) : lin (nv x) ^ l = ∑ i ∈ range M, x ^ i • YY l i := by
  have : lin (nv x) = gen.eval (C x) := by simp [gen, lin, nv, pu, pv, pz, smul_eq_C_mul]; /-> ⊢ (1 - C x ^ 2) * X 0 + C Complex.I * (1 + C x ^ 2) * X 1 + C 2 * C x * X 2 = X 0 + C Complex.I * X 1 + C x * (C 2 * X 2) + C x ^ 2 * (-X 0 + C Complex.I * X 1) -/ ring
  rw [this, ← Polynomial.eval_pow, Polynomial.eval_eq_sum_range' ((gen_deg l).trans_lt h)]
  --> ⊢ ∑ i ∈ range M, (gen ^ l).coeff i * C x ^ i = ∑ i ∈ range M, x ^ i • YY l i
  exact rcongr fun i _ => by rw [smul_eq_C_mul, map_pow, mul_comm, YY]
theorem YY_ext {l : ℕ} (F G : Poly →ₗ[ℂ] ℂ) (h : ∀ n, dot n n = 0 → F (lin n ^ l) = G (lin n ^ l)) (i : ℕ) : F (YY l i) = G (YY l i) := by
  refine extract (M := 2 * l + i + 1) (f := fun i => F (YY l i)) (g := fun i => G (YY l i)) (fun x => ?_) (by omega)
  --> x : ℝ
  --> ⊢ ∑ i ∈ range (2 * l + i + 1), ↑x ^ i * F (YY l i) = ∑ i ∈ range (2 * l + i + 1), ↑x ^ i * G (YY l i)
  simpa [YY_gen (show 2 * l < 2 * l + i + 1 by omega)] using h (nv x) (by simp [dot_vv])

def lap : Poly →ₗ[ℂ] Poly := ∑ k : Fin 3, (pderiv k).toLinearMap ∘ₗ (pderiv k).toLinearMap
theorem lap_apply (P : Poly) : lap P = pderiv 0 (pderiv 0 P) + pderiv 1 (pderiv 1 P) + pderiv 2 (pderiv 2 P) := by
  simp [lap, Fin.sum_univ_three]
theorem YY_lap (l i : ℕ) : lap (YY l i) = 0 := by
  ext m
  --> m : Fin 3 →₀ ℕ  ⊢ coeff m (lap (YY l i)) = coeff m 0
  refine YY_ext (lcoeff ℂ m ∘ₗ lap) 0 (fun n h => ?_) i
  --> n : Fin 3 → ℂ;  h : dot n n = 0  ⊢ (lcoeff ℂ m ∘ₗ lap) (lin n ^ l) = 0 (lin n ^ l)
  have d (k) : pderiv k (lin n) = C (n k) := by fin_cases k <;> simp [lin, smul_eq_C_mul]
  have : lap (lin n ^ l) = C (dot n n) * ((l : Poly) * ((l - 1 : ℕ) : Poly) * lin n ^ (l - 1 - 1)) := by simp [lap_apply, d, dot]; /-> ⊢ ↑l * (C (n 0) * (↑(l - 1) * (lin n ^ (l - 1 - 1) * C (n 0)))) + ↑l * (C (n 1) * (↑(l - 1) * (lin n ^ (l - 1 - 1) * C (n 1)))) + ↑l * (C (n 2) * (↑(l - 1) * (lin n ^ (l - 1 - 1) * C (n 2)))) = (C (n 0) * C (n 0) + C (n 1) * C (n 1) + C (n 2) * C (n 2)) * … -/ ring
  simp [this, h]
theorem euler {P : Poly} {d : ℕ} (h : P.IsHomogeneous d) : X 0 * pderiv 0 P + X 1 * pderiv 1 P + X 2 * pderiv 2 P = (d : ℂ) • P := by
  rw [Nat.cast_smul_eq_nsmul, ← h.sum_X_mul_pderiv, Fin.sum_univ_three]

theorem stein_lin {a : ℝ} (ha : 0 < a) (z : Space) (n : Fin 3 → ℂ) (P : Poly) :
    EE ha z (lin n * P) = ev z (lin n) * EE ha z P + 1 / (2 * a) * EE ha z (DD n P) := by
  simp [lin, DD, add_mul, stein]; ring

theorem triple_gen (x y z : ℂ) (c a b : ℕ) : EE one_pos 0 (lin (nv x) ^ a * lin (nv y) ^ b * lin (nw z) ^ c) =
    EE one_pos 0 1 * wick c a b * ((x - y) ^ (a + b - c) * (1 + x * z) ^ (a + c - b) * (1 + y * z) ^ (b + c - a)) := by
  have S (n P) : EE one_pos 0 (lin n * P) = EE one_pos 0 (DD n P) / 2 := by rw [stein_lin]; simp [lin]; /-> ⊢ 2⁻¹ * (EE ⋯ 0) ((DD n) P) = (EE ⋯ 0) ((DD n) P) / 2 -/ ring
  generalize EE one_pos 0 = E at S
  --> E : Poly →ₗ[ℂ] ℂ;  S : ∀ (n : Fin 3 → ℂ) (P : Poly), E (lin n * P) = E ((DD n) P) / 2
  --> ⊢ E … = E 1 * ↑(wick c a b) * …
  induction c generalizing a b with
  | zero =>
    --> ⊢ E (lin (nv x) ^ a * lin (nv y) ^ b * lin (nw z) ^ 0) = E 1 * ↑(wick 0 a b) * ((x - y) ^ (a + b - 0) * (1 + x * z) ^ (a + 0 - b) * (1 + y * z) ^ (b + 0 - a))
    rw [wick]; simp only [pow_zero, mul_one, if_true]
    --> ⊢ E (lin (nv x) ^ a * lin (nv y) ^ b) = E 1 * ↑(if a = b then sgn a * ↑a.factorial else 0) * …
    induction a generalizing b with
    | zero =>
      --> ⊢ E (lin (nv x) ^ 0 * lin (nv y) ^ b) = E 1 * ↑(if 0 = b then sgn 0 * ↑(Nat.factorial 0) else 0) * ((x - y) ^ (0 + b - 0) * (1 + x * z) ^ (0 + 0 - b) * (1 + y * z) ^ (b + 0 - 0))
      cases b with
      --> ⊢ E (lin (nv x) ^ 0 * lin (nv y) ^ 0) = E 1 * ↑(if 0 = 0 then sgn 0 * ↑(Nat.factorial 0) else 0) * ((x - y) ^ (0 + 0 - 0) * (1 + x * z) ^ (0 + 0 - 0) * (1 + y * z) ^ (0 + 0 - 0))
      | zero => simp [sgn]
      --> ⊢ E (lin (nv x) ^ 0 * lin (nv y) ^ (b + 1)) = E 1 * ↑(if 0 = b + 1 then sgn 0 * ↑(Nat.factorial 0) else 0) * ((x - y) ^ (0 + (b + 1) - 0) * (1 + x * z) ^ (0 + 0 - (b + 1)) * (1 + y * z) ^ (b + 1 + 0 - 0))
      | succ b => simp [pow_succ' (lin _), S, DD_lin, dot_vv]
    | succ a ih =>
      --> ih : ∀ (b : ℕ), E (lin (nv x) ^ a * lin (nv y) ^ b) = E 1 * ↑(if a = b then sgn a * ↑a.factorial else 0) * ((x - y) ^ (a + b - 0) * (1 + x * z) ^ (a + 0 - b) * (1 + y * z) ^ (b + 0 - a))
      --> ⊢ E (lin (nv x) ^ (a + 1) * lin (nv y) ^ b) = E 1 * ↑(if a + 1 = b then sgn (a + 1) * ↑(a + 1).factorial else 0) * ((x - y) ^ (a + 1 + b - 0) * (1 + x * z) ^ (a + 1 + 0 - b) * (1 + y * z) ^ (b + 0 - (a + 1)))
      have : DD (nv x) (lin (nv x) ^ a * lin (nv y) ^ b) = (b * dot (nv x) (nv y)) • (lin (nv x) ^ a * lin (nv y) ^ (b - 1)) := by
        simp [DD_lin, dot_vv x x, smul_eq_C_mul]; /-> ⊢ lin (nv x) ^ a * (↑b * (lin (nv y) ^ (b - 1) * C (dot (nv x) (nv y)))) = ↑b * C (dot (nv x) (nv y)) * … -/ ring
      rw [pow_succ', mul_assoc, S, this, map_smul, ih, dot_vv]
      --> ⊢ (↑b * (-2 * (x - y) ^ 2)) • (E 1 * ↑(if a = b - 1 then sgn a * ↑a.factorial else 0) * ((x - y) ^ (a + (b - 1) - 0) * (1 + x * z) ^ (a + 0 - (b - 1)) * (1 + y * z) ^ (b - 1 + 0 - a))) / 2 = …
      cases b with
      --> this : (DD (nv x)) (lin (nv x) ^ a * lin (nv y) ^ 0) = (↑0 * dot (nv x) (nv y)) • (lin (nv x) ^ a * lin (nv y) ^ (0 - 1))
      --> ⊢ (↑0 * (-2 * (x - y) ^ 2)) • (E 1 * ↑(if a = 0 - 1 then sgn a * ↑a.factorial else 0) * ((x - y) ^ (a + (0 - 1) - 0) * (1 + x * z) ^ (a + 0 - (0 - 1)) * (1 + y * z) ^ (0 - 1 + 0 - a))) / 2 = E 1 * ↑(if a + 1 = 0 then sgn (a + 1) * ↑(a + 1).factorial else 0) * ((x - y) ^ (a + 1 + 0 - 0) * (1 + x * z) ^ (a + 1 + 0 - 0) * (1 + y * z) ^ (0 + 0 - (a + 1)))
      | zero => simp
      --> this : (DD (nv x)) (lin (nv x) ^ a * lin (nv y) ^ (b + 1)) = (↑(b + 1) * dot (nv x) (nv y)) • (lin (nv x) ^ a * lin (nv y) ^ (b + 1 - 1))
      --> ⊢ (↑(b + 1) * (-2 * (x - y) ^ 2)) • (E 1 * ↑(if a = b + 1 - 1 then sgn a * ↑a.factorial else 0) * ((x - y) ^ (a + (b + 1 - 1) - 0) * (1 + x * z) ^ (a + 0 - (b + 1 - 1)) * (1 + y * z) ^ (b + 1 - 1 + 0 - a))) / 2 = E 1 * ↑(if a + 1 = b + 1 then sgn (a + 1) * ↑(a + 1).factorial else 0) * ((x - y) ^ (a + 1 + (b + 1) - 0) * (1 + x * z) ^ (a + 1 + 0 - (b + 1)) * (1 + y * z) ^ (b + 1 + 0 - (a + 1)))
      | succ b => by_cases h : a = b <;> simp [h, sgn_eq, Nat.factorial_succ]; /-> h : a = b  ⊢ -((↑b + 1) * (2 * (x - y) ^ 2) * (E 1 * ((-1) ^ b * ↑b.factorial) * (x - y) ^ (b + b))) / 2 = E 1 * ((-1) ^ (b + 1) * ((↑b + 1) * ↑b.factorial)) * (x - y) ^ (b + 1 + (b + 1)) -/ ring
  | succ c ih =>
    --> ih : ∀ (a b : ℕ), E (lin (nv x) ^ a * lin (nv y) ^ b * lin (nw z) ^ c) = E 1 * ↑(wick c a b) * ((x - y) ^ (a + b - c) * (1 + x * z) ^ (a + c - b) * (1 + y * z) ^ (b + c - a))
    --> ⊢ E (lin (nv x) ^ a * lin (nv y) ^ b * lin (nw z) ^ (c + 1)) = E 1 * ↑(wick (c + 1) a b) * ((x - y) ^ (a + b - (c + 1)) * (1 + x * z) ^ (a + (c + 1) - b) * (1 + y * z) ^ (b + (c + 1) - a))
    have : DD (nw z) (lin (nv x) ^ a * lin (nv y) ^ b * lin (nw z) ^ c) =
        (a * dot (nw z) (nv x)) • (lin (nv x) ^ (a - 1) * lin (nv y) ^ b * lin (nw z) ^ c) +
        (b * dot (nw z) (nv y)) • (lin (nv x) ^ a * lin (nv y) ^ (b - 1) * lin (nw z) ^ c) := by
      simp [DD_lin, dot_ww, smul_eq_C_mul]; /-> ⊢ lin (nw z) ^ c * (lin (nv x) ^ a * (↑b * (lin (nv y) ^ (b - 1) * C (dot (nw z) (nv y)))) + lin (nv y) ^ b * (↑a * (lin (nv x) ^ (a - 1) * C (dot (nw z) (nv x))))) = ↑a * C (dot (nw z) (nv x)) * … + ↑b * C (dot (nw z) (nv y)) * … -/ ring
    rw [pow_succ', mul_left_comm, S, this, map_add, map_smul, map_smul, ih, ih, dot_wv, dot_wv, wick.eq_1 (c + 1)]
    generalize x - y = P; generalize 1 + x * z = Q; generalize 1 + y * z = R
    --> P Q R : ℂ  ⊢ (long)
    have h1 : (a * wick c (a - 1) b : ℂ) * (P ^ (a - 1 + b - c) * Q ^ (a - 1 + c - b + 2) * R ^ (b + c - (a - 1))) =
        (a * wick c (a - 1) b) * (P ^ (a + b - (c + 1)) * Q ^ (a + (c + 1) - b) * R ^ (b + (c + 1) - a)) := by
      by_cases k : (a * wick c (a - 1) b : ℂ) = 0
      --> k : ↑a * ↑(wick c (a - 1) b) = 0
      · simp only [k, zero_mul]
      --> k : ¬↑a * ↑(wick c (a - 1) b) = 0
      · simp at k; have := wick_ne k.2; congrm _ * (P ^ ?_ * Q ^ ?_ * R ^ ?_) <;> omega
    have h2 : (b * wick c a (b - 1) : ℂ) * (P ^ (a + (b - 1) - c) * Q ^ (a + c - (b - 1)) * R ^ (b - 1 + c - a + 2)) =
        (b * wick c a (b - 1)) * (P ^ (a + b - (c + 1)) * Q ^ (a + (c + 1) - b) * R ^ (b + (c + 1) - a)) := by
      by_cases k : (b * wick c a (b - 1) : ℂ) = 0
      --> k : ↑b * ↑(wick c a (b - 1)) = 0
      · simp only [k, zero_mul]
      --> k : ¬↑b * ↑(wick c a (b - 1)) = 0
      · simp at k; have := wick_ne k.2; /-> k : ¬b = 0 ∧ ¬wick c a (b - 1) = 0;  this : (a + (b - 1) + c) % 2 = 0 ∧ a ≤ b - 1 + c ∧ b - 1 ≤ a + c ∧ c ≤ a + (b - 1) -/ congrm _ * (P ^ ?_ * Q ^ ?_ * R ^ ?_) <;> omega
    simp only [Nat.add_one_ne_zero, if_false, Nat.add_sub_cancel, smul_eq_mul]; push_cast
    --> ⊢ (↑a * (2 * Q ^ 2) * (E 1 * ↑(wick c (a - 1) b) * (P ^ (a - 1 + b - c) * Q ^ (a - 1 + c - b) * R ^ (b + c - (a - 1)))) + ↑b * (2 * R ^ 2) * (E 1 * ↑(wick c a (b - 1)) * (P ^ (a + (b - 1) - c) * Q ^ (a + c - (b - 1)) * R ^ (b - 1 + c - a)))) / 2 = E 1 * (↑a * ↑(wick c (a - 1) b) + ↑b * ↑(wick c a (b - 1))) * (P ^ (a + b - (c + 1)) * Q ^ (a + (c + 1) - b) * R ^ (b + (c + 1) - a))
    linear_combination E 1 * (h1 + h2)

@[simp] theorem av_one : av 1 = 1 := by
  simp [av_apply, integral_complex_ofReal, rad_eq one_pos, (rad_pos one_pos 0).ne']

theorem triple_YY (a b c i j k : ℕ) : EE one_pos 0 (YY a i * YY b j * cj (YY c k)) = rad 1 0 * wick c a b * t3 a b c i j k := by
  obtain ⟨M, hM⟩ : ∃ M, 2 * (a + b + c) + i + j + k < M := ⟨_, Nat.lt_succ_self _⟩
  have key (x y z : ℝ) :
      ∑ k ∈ range M, (z : ℂ) ^ k * ∑ j ∈ range M, (y : ℂ) ^ j * ∑ i ∈ range M, (x : ℂ) ^ i * EE one_pos 0 (YY a i * YY b j * cj (YY c k)) =
      ∑ k ∈ range M, (z : ℂ) ^ k * ∑ j ∈ range M, (y : ℂ) ^ j * ∑ i ∈ range M, (x : ℂ) ^ i * (rad 1 0 * wick c a b * t3 a b c i j k) := by
    have := triple_gen x y z c a b
    --> this : (EE ⋯ 0) (lin (nv ↑x) ^ a * lin (nv ↑y) ^ b * lin (nw ↑z) ^ c) = (EE ⋯ 0) 1 * ↑(wick c a b) * ((↑x - ↑y) ^ (a + b - c) * (1 + ↑x * ↑z) ^ (a + c - b) * (1 + ↑y * ↑z) ^ (b + c - a))
    rw [show lin (nw z) ^ c = cj (lin (nv z) ^ c) by simp only [map_pow, lin, map_add, cj_smul]; /-> ⊢ (nw (↑z) 0 • X 0 + nw (↑z) 1 • X 1 + nw (↑z) 2 • X 2) ^ c = ((starRingEnd ℂ) (nv (↑z) 0) • cj (X 0) + (starRingEnd ℂ) (nv (↑z) 1) • cj (X 1) + (starRingEnd ℂ) (nv (↑z) 2) • cj (X 2)) ^ c -/ simp [nv, nw, cj, map_ofNat],
      YY_gen (M := M) (by omega), YY_gen (M := M) (by omega), YY_gen (M := M) (by omega), EE_av (isHomogeneous_one _ _), av_one, one_mul] at this
    --> this : (EE ⋯ 0) (((∑ i ∈ range M, ↑x ^ i • YY a i) * ∑ i ∈ range M, ↑y ^ i • YY b i) * cj (∑ i ∈ range M, ↑z ^ i • YY c i)) = ↑(rad 1 0) * ↑(wick c a b) * …
    refine Eq.trans ?_ (this.trans ?_)
    --> ⊢ … = (EE ⋯ 0) (((∑ i ∈ range M, ↑x ^ i • YY a i) * ∑ i ∈ range M, ↑y ^ i • YY b i) * cj (∑ i ∈ range M, ↑z ^ i • YY c i))
    · simp only [map_sum, mul_sum, sum_mul]
      --> ⊢ ∑ x_1 ∈ range M, ∑ x_2 ∈ range M, ∑ i ∈ range M, ↑z ^ x_1 * (↑y ^ x_2 * (↑x ^ i * (EE ⋯ 0) (YY a i * YY b x_2 * cj (YY c x_1)))) = ∑ x_1 ∈ range M, ∑ x_2 ∈ range M, ∑ x_3 ∈ range M, (EE ⋯ 0) (↑x ^ x_3 • YY a x_3 * ↑y ^ x_2 • YY b x_2 * cj (↑z ^ x_1 • YY c x_1))
      exact rcongr fun _ _ => rcongr fun _ _ => rcongr fun _ _ => by simp
    --> ⊢ ↑(rad 1 0) * ↑(wick c a b) * ((↑x - ↑y) ^ (a + b - c) * (1 + ↑x * ↑z) ^ (a + c - b) * (1 + ↑y * ↑z) ^ (b + c - a)) = …
    · by_cases w : wick c a b = 0
      --> w : wick c a b = 0
      · simp [w]
      --> w : ¬wick c a b = 0
      rw [← t3_gen (wick_ne w).2 (M := M) (by omega)]; simp only [mul_sum]
      --> ⊢ ∑ x_1 ∈ range M, ∑ x_2 ∈ range M, ∑ i ∈ range M, ↑(rad 1 0) * ↑(wick c a b) * (↑z ^ x_1 * (↑y ^ x_2 * (↑x ^ i * ↑(t3 a b c i x_2 x_1)))) = ∑ x_1 ∈ range M, ∑ x_2 ∈ range M, ∑ i ∈ range M, ↑z ^ x_1 * (↑y ^ x_2 * (↑x ^ i * (↑(rad 1 0) * ↑(wick c a b) * ↑(t3 a b c i x_2 x_1))))
      exact rcongr fun _ _ => rcongr fun _ _ => rcongr fun _ _ => by ring
  exact (extract (fun x => (extract (fun y => (extract (key x y) (i := k) (by omega) :)) (i := j) (by omega) :)) (i := i) (by omega) :)

/-- Solid harmonics with mean square one on the unit sphere. -/
def Yh (l i : ℕ) : Poly := (harmN l * nu l i : ℂ) • YY l i
theorem Yh_hom (l i : ℕ) : (Yh l i).IsHomogeneous l := hom_smul (YY_hom l i) _
theorem YY_out {l i : ℕ} (h : 2 * l < i) : YY l i = 0 := Polynomial.coeff_eq_zero_of_natDegree_lt ((gen_deg l).trans_lt h)
theorem Yh_out {l i : ℕ} (h : 2 * l < i) : Yh l i = 0 := by simp [Yh, YY_out h]
theorem harmN_zero : harmN 0 = 1 := by simp [harmN, (rad_pos one_pos 0).ne']
theorem Yh_zero : Yh 0 0 = 1 := by simp [Yh, YY, harmN_zero, nu, binom]
theorem triple (a b c i j k : ℕ) : av (Yh a i * Yh b j * cj (Yh c k)) = (gaunt a b c * CG a b c i j k : ℝ) := by
  have := triple_YY a b c i j k
  --> this : (EE ⋯ 0) (YY a i * YY b j * cj (YY c k)) = ↑(rad 1 0) * ↑(wick c a b) * ↑(t3 a b c i j k)
  have hc : (cj (YY c k)).IsHomogeneous c := (YY_hom c k).map _
  rw [EE_av (((YY_hom a i).mul (YY_hom b j)).mul hc), ← eq_div_iff (by simpa using (rad_pos one_pos _).ne')] at this
  --> this : av (YY a i * YY b j * cj (YY c k)) = ↑(rad 1 0) * ↑(wick c a b) * ↑(t3 a b c i j k) / ↑(rad 1 (a + b + c))
  simp [Yh, this, gaunt, CG]; /-> ⊢ ↑(harmN c) * ↑(nu c k) * (↑(harmN b) * ↑(nu b j) * (↑(harmN a) * ↑(nu a i) * (↑(rad 1 0) * ↑(wick c a b) * ↑(t3 a b c i j k) / ↑(rad 1 (a + b + c))))) = ↑(harmN a) * ↑(harmN b) * ↑(harmN c) * ↑(wick c a b) * ↑(rad 1 0) / ↑(rad 1 (a + b + c)) * (↑(t3 a b c i j k) * ↑(nu a i) * ↑(nu b j) * ↑(nu c k)) -/ ring
theorem Yh_orth (a c i k : ℕ) : av (Yh a i * cj (Yh c k)) = if a = c ∧ i = k ∧ i ≤ 2 * a then 1 else 0 := by
  have := triple a 0 c i 0 k
  --> this : av (Yh a i * Yh 0 0 * cj (Yh c k)) = ↑(gaunt a 0 c * CG a 0 c i 0 k)
  rw [Yh_zero, mul_one, CG_zero] at this; simp only [true_and] at this
  --> this : av (Yh a i * cj (Yh c k)) = ↑(gaunt a 0 c * if a = c ∧ i = k ∧ i ≤ 2 * a then 1 else 0)
  rw [this]; split_ifs with h
  --> h : a = c ∧ i = k ∧ i ≤ 2 * a  ⊢ ↑(gaunt a 0 c * 1) = 1
  · obtain rfl := h.1
    --> this : av (Yh a i * cj (Yh a k)) = ↑(gaunt a 0 a * if a = a ∧ i = k ∧ i ≤ 2 * a then 1 else 0)
    --> h : a = a ∧ i = k ∧ i ≤ 2 * a  ⊢ ↑(gaunt a 0 a * 1) = 1
    have h0 := rad_pos one_pos 0; have h1 := rad_pos one_pos (a + a)
    --> h0 : 0 < rad 1 0;  h1 : 0 < rad 1 (a + a)
    rw [gaunt, harmN_zero, mul_one, mul_one, harmN, Real.mul_self_sqrt (by positivity), wick_zero, if_pos rfl, add_zero, Complex.ofReal_eq_one]
    --> ⊢ rad 1 (a + a) / (rad 1 0 * ↑a.factorial) * ↑a.factorial * rad 1 0 / rad 1 (a + a) = 1
    field_simp
  --> h : ¬(a = c ∧ i = k ∧ i ≤ 2 * a)  ⊢ ↑(gaunt a 0 c * 0) = 0
  · simp

def Vd (d : ℕ) : Submodule ℂ Poly := .span ℂ {P | ∃ l i j, l + 2 * j ≤ d ∧ P = r2 ^ j * Yh l i}
theorem YY_mem {l j d : ℕ} (i : ℕ) (h : l + 2 * j ≤ d) : r2 ^ j * YY l i ∈ Vd d := by
  by_cases hi : 2 * l < i
  --> hi : 2 * l < i
  · simp [YY_out hi]
  --> hi : ¬2 * l < i
  have h0 := rad_pos one_pos 0; have h1 := rad_pos one_pos (l + l); have h2 := Nat.choose_pos (not_lt.1 hi)
  --> h0 : 0 < rad 1 0;  h1 : 0 < rad 1 (l + l);  h2 : 0 < (2 * l).choose i
  have : (harmN l * nu l i : ℂ) ≠ 0 := by norm_cast; unfold harmN nu binom; /-> ⊢ ¬√(rad 1 (l + l) / (rad 1 0 * ↑l.factorial)) * (√↑((2 * l).choose i))⁻¹ = 0 -/ positivity
  exact (Submodule.smul_mem_iff _ this).1 (Submodule.subset_span ⟨l, i, j, h, by simp [Yh]⟩)

theorem X_mem (k : Fin 3) (l j i : ℕ) {d : ℕ} (hd : l + 2 * j ≤ d) : r2 ^ j * (X k * YY l i) ∈ Vd (d + 1) := by
  let V := (Vd (d + 1)).comap (LinearMap.mulLeft ℂ (r2 ^ j))
  change X k * YY l i ∈ V
  have up (i) : YY (l + 1) i ∈ V := YY_mem i (by omega)
  have down (i) : l • (r2 * YY (l - 1) i) ∈ V := by
    cases l with
    --> hd : 0 + 2 * j ≤ d;  up : ∀ (i : ℕ), YY (0 + 1) i ∈ V  ⊢ 0 • (r2 * YY (0 - 1) i) ∈ V
    | zero => simp
    --> hd : l + 1 + 2 * j ≤ d;  up : ∀ (i : ℕ), YY (l + 1 + 1) i ∈ V
    --> ⊢ (l + 1) • (r2 * YY (l + 1 - 1) i) ∈ V
    | succ l => exact nsmul_mem (by change r2 ^ j * (r2 * YY l i) ∈ Vd (d + 1); rw [← mul_assoc, ← pow_succ]; exact YY_mem i (by omega)) _
  clear_value V
  have cancel {n : ℕ} {P Q : Poly} (e : n • P = Q) (h : Q ∈ V) (hn : n ≠ 0) : P ∈ V :=
    (V.smul_mem_iff (s := (n : ℂ)) (by simpa)).1 (by rwa [Nat.cast_smul_eq_nsmul, e])
  have d1 : gen.derivative = .C pz + 2 * .X * .C pv := by simp [gen, one_add_one_eq_two, map_ofNat]; /-> ⊢ Polynomial.C pv * (2 * Polynomial.X) = 2 * Polynomial.X * Polynomial.C pv -/ ring
  have d2 : gen.derivative.derivative = 2 * .C pv := by simp [d1]
  have I2 : (C Complex.I : Poly) ^ 2 = -1 := by rw [← map_pow]; /-> ⊢ C (Complex.I ^ 2) = -1 -/ simp
  have disc : gen.derivative ^ 2 = 4 * .C r2 + 4 * gen * .C pv := by
    have : pz ^ 2 = 4 * r2 + 4 * pu * pv := by
      simp [pz, pu, pv, lin, r2, smul_eq_C_mul, map_ofNat]; /-> ⊢ (2 * X 2) ^ 2 = 4 * (X 0 * X 0 + X 1 * X 1 + X 2 * X 2) + 4 * (X 0 + C Complex.I * X 1) * (-X 0 + C Complex.I * X 1) -/ linear_combination (-4 * X 1 ^ 2) * I2
    have := congrArg Polynomial.C this; simp only [map_pow, map_add, map_mul, map_ofNat] at this
    --> this : Polynomial.C pz ^ 2 = 4 * Polynomial.C r2 + 4 * Polynomial.C pu * Polynomial.C pv
    rw [d1, gen]; /-> ⊢ (Polynomial.C pz + 2 * Polynomial.X * Polynomial.C pv) ^ 2 = 4 * Polynomial.C r2 + 4 * (Polynomial.C pu + Polynomial.X * Polynomial.C pz + Polynomial.X ^ 2 * Polynomial.C pv) * Polynomial.C pv -/ linear_combination this
  have cd (p : Polynomial Poly) (n : ℕ) : p.derivative.coeff n = (n + 1) • p.coeff (n + 1) := by simp [Polynomial.coeff_derivative]; /-> ⊢ p.coeff (n + 1) * (↑n + 1) = (↑n + 1) * p.coeff (n + 1) -/ ring
  have cy (l i) : (gen ^ l).coeff i = YY l i := rfl
  have hv (i) : pv * YY l i ∈ V := by
    have : ((l + 1) * (4 * l + 2)) • (.C pv * gen ^ l) = (gen ^ (l + 1)).derivative.derivative - (4 * (l + 1)) • l • (.C r2 * gen ^ (l - 1)) := by
      cases l with
      --> hd : 0 + 2 * j ≤ d;  up : ∀ (i : ℕ), YY (0 + 1) i ∈ V;  down : ∀ (i : ℕ), 0 • (r2 * YY (0 - 1) i) ∈ V
      --> ⊢ ((0 + 1) * (4 * 0 + 2)) • (Polynomial.C pv * gen ^ 0) = Polynomial.derivative (Polynomial.derivative (gen ^ (0 + 1))) - (4 * (0 + 1)) • 0 • (Polynomial.C r2 * gen ^ (0 - 1))
      | zero => simp [d2, map_ofNat]
      --> hd : l + 1 + 2 * j ≤ d;  up : ∀ (i : ℕ), YY (l + 1 + 1) i ∈ V
      --> down : ∀ (i : ℕ), (l + 1) • (r2 * YY (l + 1 - 1) i) ∈ V
      --> ⊢ ((l + 1 + 1) * (4 * (l + 1) + 2)) • (Polynomial.C pv * gen ^ (l + 1)) = Polynomial.derivative (Polynomial.derivative (gen ^ (l + 1 + 1))) - (4 * (l + 1 + 1)) • (l + 1) • (Polynomial.C r2 * gen ^ (l + 1 - 1))
      | succ l => simp [Polynomial.derivative_pow, d2]; /-> ⊢ (↑l + 1 + 1) * (4 * (↑l + 1) + 2) * (Polynomial.C pv * gen ^ (l + 1)) = (↑l + 1 + 1) * ((↑l + 1) * gen ^ l * Polynomial.derivative gen) * Polynomial.derivative gen + (↑l + 1 + 1) * gen ^ (l + 1) * (2 * Polynomial.C pv) - 4 * (↑l + 1 + 1) * ((↑l + 1) * (Polynomial.C r2 * gen ^ l)) -/ linear_combination (-(l + 1) * (l + 2) * gen ^ l) * disc
    have := congrArg (Polynomial.coeff · i) this
    --> this : (((l + 1) * (4 * l + 2)) • (Polynomial.C pv * gen ^ l)).coeff i = (… - …).coeff i
    simp only [Polynomial.coeff_smul, Polynomial.coeff_C_mul, Polynomial.coeff_sub, cd, cy] at this
    --> this : ((l + 1) * (4 * l + 2)) • (pv * YY l i) = (i + 1) • (i + 1 + 1) • YY (l + 1) (i + 1 + 1) - (4 * (l + 1)) • l • (r2 * YY (l - 1) i)
    exact cancel this (V.sub_mem (nsmul_mem (nsmul_mem (up _) _) _) (nsmul_mem (down _) _)) (by positivity)
  have hz (i) : pz * YY l i ∈ V := by
    have : (l + 1) • (.C pz * gen ^ l) = (gen ^ (l + 1)).derivative - (2 * (l + 1)) • (.X ^ 1 * (.C pv * gen ^ l)) := by
      simp [Polynomial.derivative_pow, d1]; /-> ⊢ (↑l + 1) * (Polynomial.C pz * gen ^ l) = (↑l + 1) * gen ^ l * (Polynomial.C pz + 2 * Polynomial.X * Polynomial.C pv) - 2 * (↑l + 1) * (Polynomial.X * (Polynomial.C pv * gen ^ l)) -/ ring
    have := congrArg (Polynomial.coeff · i) this
    --> this : ((l + 1) • (Polynomial.C pz * gen ^ l)).coeff i = (… - …).coeff i
    simp only [Polynomial.coeff_smul, Polynomial.coeff_C_mul, Polynomial.coeff_sub, Polynomial.coeff_X_pow_mul', cd, cy] at this
    --> this : (l + 1) • (pz * YY l i) = (i + 1) • YY (l + 1) (i + 1) - (2 * (l + 1)) • if 1 ≤ i then pv * YY l (i - 1) else 0
    exact cancel this (V.sub_mem (nsmul_mem (up _) _) (nsmul_mem (by split_ifs; exacts [hv _, zero_mem _]) _)) (by positivity)
  have hu : pu * YY l i ∈ V := by
    have := up i
    --> this : YY (l + 1) i ∈ V
    rwa [YY_succ, V.add_mem_iff_left (by split_ifs; exacts [hv _, zero_mem _]), V.add_mem_iff_left (by split_ifs; exacts [hz _, zero_mem _])] at this
  have : ∃ a b c : ℂ, X k = a • pu + b • pz + c • pv := by
    fin_cases k
    --> ⊢ ∃ a b c, X ((fun i => i) ⟨0, ⋯⟩) = a • pu + b • pz + c • pv
    · exact ⟨1 / 2, 0, -1 / 2, by simp [pu, pv, lin]; /-> ⊢ X 0 = 2⁻¹ • X 0 + 2⁻¹ • Complex.I • X 1 + (-((-1 / 2) • X 0) + (-1 / 2) • Complex.I • X 1) -/ module⟩
    --> ⊢ ∃ a b c, X ((fun i => i) ⟨1, ⋯⟩) = a • pu + b • pz + c • pv
    · exact ⟨1 / 2 / .I, 0, 1 / 2 / .I, by simp [pu, pv, lin]; match_scalars <;> ring_nf; /-> ⊢ 1 = -Complex.I ^ 2 -/ simp⟩
    --> ⊢ ∃ a b c, X ((fun i => i) ⟨2, ⋯⟩) = a • pu + b • pz + c • pv
    · exact ⟨0, 1 / 2, 0, by simp [pz, lin]⟩
  obtain ⟨a, b, c, e⟩ := this
  --> a b c : ℂ;  e : X k = a • pu + b • pz + c • pv
  simp only [e, add_mul, smul_mul_assoc]
  --> ⊢ a • (pu * YY l i) + b • (pz * YY l i) + c • (pv * YY l i) ∈ V
  exact add_mem (add_mem (V.smul_mem _ hu) (V.smul_mem _ (hz _))) (V.smul_mem _ (hv _))

theorem X_mul_mem (k : Fin 3) {d : ℕ} {P : Poly} (h : P ∈ Vd d) : X k * P ∈ Vd (d + 1) := by
  refine (Submodule.span_le (p := (Vd (d + 1)).comap (LinearMap.mulLeft ℂ (X k)))).2 ?_ h
  --> ⊢ {P | ∃ l i j, l + 2 * j ≤ d ∧ P = r2 ^ j * Yh l i} ⊆ ↑(Submodule.comap (LinearMap.mulLeft ℂ (X k)) (Vd (d + 1)))
  rintro _ ⟨l, i, j, h, rfl⟩
  --> l i j : ℕ;  h : l + 2 * j ≤ d
  --> ⊢ r2 ^ j * Yh l i ∈ ↑(Submodule.comap (LinearMap.mulLeft ℂ (X k)) (Vd (d + 1)))
  simpa [Yh, mul_left_comm] using (Vd _).smul_mem (harmN l * nu l i : ℂ) (X_mem k l j i h)
theorem hom_mem {d : ℕ} {P : Poly} (h : P.IsHomogeneous d) : P ∈ Vd d := by
  have pw (k n d P) (h : P ∈ Vd d) : X k ^ n * P ∈ Vd (d + n) := by
    induction n with
    --> ⊢ X k ^ 0 * P ∈ Vd (d + 0)
    | zero => simpa
    --> ih : X k ^ n * P ∈ Vd (d + n)  ⊢ X k ^ (n + 1) * P ∈ Vd (d + (n + 1))
    | succ n ih => rw [pow_succ', mul_assoc]; /-> ⊢ X k * (X k ^ n * P) ∈ Vd (d + (n + 1)) -/ exact X_mul_mem k ih
  have one : (1 : Poly) ∈ Vd 0 := Submodule.subset_span ⟨0, 0, 0, le_rfl, by simp [Yh_zero]⟩
  rw [P.as_sum]
  --> ⊢ ∑ v ∈ support P, (monomial v) (coeff v P) ∈ Vd d
  refine sum_mem fun m hm => ?_
  --> m : Fin 3 →₀ ℕ;  hm : m ∈ support P  ⊢ (monomial m) (coeff m P) ∈ Vd d
  have e : d = ∑ i, m i := (h.degree_eq_sum_deg_support hm).trans (sum_subset (subset_univ _) (by simp))
  have := (Vd _).smul_mem (coeff m P) (pw 2 (m 2) _ _ (pw 1 (m 1) _ _ (pw 0 (m 0) _ _ one)))
  --> this : coeff m P • (X 2 ^ m 2 * (X 1 ^ m 1 * (X 0 ^ m 0 * 1))) ∈ Vd (0 + m 0 + m 1 + m 2)
  rw [e, Fin.sum_univ_three, monomial_eq, Finsupp.prod_pow, Fin.prod_univ_three]
  --> ⊢ C (coeff m P) * (X 0 ^ m 0 * X 1 ^ m 1 * X 2 ^ m 2) ∈ Vd (m 0 + m 1 + m 2)
  rw [zero_add, smul_eq_C_mul] at this; convert this using 1; /-> this : C (coeff m P) * (X 2 ^ m 2 * (X 1 ^ m 1 * (X 0 ^ m 0 * 1))) ∈ Vd (m 0 + m 1 + m 2)  ⊢ … = C (coeff m P) * (X 2 ^ m 2 * (X 1 ^ m 1 * (X 0 ^ m 0 * 1))) -/ ring

/-- Spherical harmonics. -/
def yy (l i : ℕ) (x : Space) : ℂ := ev (dir x) (Yh l i)
theorem expand {d L M : ℕ} {P : Poly} (h : P.IsHomogeneous d) (hL : d < L) (hM : 2 * L ≤ M) (x : Space) :
    ev (dir x) P = ∑ c ∈ range L, ∑ k ∈ range M, av (P * cj (Yh c k)) * yy c k x := by
  replace h := hom_mem h
  --> h : P ∈ Vd d
  induction h using Submodule.span_induction with
  | mem P h =>
    --> h : P ∈ {P | ∃ l i j, l + 2 * j ≤ d ∧ P = r2 ^ j * Yh l i}
    obtain ⟨l, i, j, h, rfl⟩ := h
    --> l i j : ℕ;  h : l + 2 * j ≤ d
    --> ⊢ (ev (dir x)) (r2 ^ j * Yh l i) = ∑ c ∈ range L, ∑ k ∈ range M, av (r2 ^ j * Yh l i * cj (Yh c k)) * yy c k x
    by_cases hi : 2 * l < i
    --> hi : 2 * l < i
    · simp [Yh_out hi]
    --> hi : ¬2 * l < i
    have e (Q) : av (r2 ^ j * Q) = av Q := by simp [av_apply]
    simp only [mul_assoc, e, Yh_orth]
    --> ⊢ (ev (dir x)) (r2 ^ j * Yh l i) = ∑ x_1 ∈ range L, ∑ x_2 ∈ range M, (if l = x_1 ∧ i = x_2 ∧ i ≤ 2 * l then 1 else 0) * yy x_1 x_2 x
    simp [ite_and, yy, show l < L by omega, show i < M by omega, not_lt.1 hi]
  --> ⊢ (ev (dir x)) 0 = ∑ c ∈ range L, ∑ k ∈ range M, av (0 * cj (Yh c k)) * yy c k x
  | zero => simp
  --> Q : Poly;  hx✝ : P ∈ Submodule.span ℂ {P | ∃ l i j, l + 2 * j ≤ d ∧ P = r2 ^ j * Yh l i}
  --> hy✝ : Q ∈ Submodule.span ℂ {P | ∃ l i j, l + 2 * j ≤ d ∧ P = r2 ^ j * Yh l i}
  --> a : (ev (dir x)) P = ∑ c ∈ range L, ∑ k ∈ range M, av (P * cj (Yh c k)) * yy c k x
  --> b : (ev (dir x)) Q = ∑ c ∈ range L, ∑ k ∈ range M, av (Q * cj (Yh c k)) * yy c k x
  --> ⊢ (ev (dir x)) (P + Q) = ∑ c ∈ range L, ∑ k ∈ range M, av ((P + Q) * cj (Yh c k)) * yy c k x
  | add P Q _ _ a b => simp only [map_add, add_mul, sum_add_distrib, a, b]
  --> c : ℂ;  hx✝ : P ∈ Submodule.span ℂ {P | ∃ l i j, l + 2 * j ≤ d ∧ P = r2 ^ j * Yh l i}
  --> a : (ev (dir x)) P = ∑ c ∈ range L, ∑ k ∈ range M, av (P * cj (Yh c k)) * yy c k x
  --> ⊢ (ev (dir x)) (c • P) = ∑ c_1 ∈ range L, ∑ k ∈ range M, av (c • P * cj (Yh c_1 k)) * yy c_1 k x
  | smul c P _ a => simp only [map_smul, smul_mul_assoc, ← smul_sum, a]

theorem yy_mul {a b L M : ℕ} (hL : a + b < L) (hM : 2 * L ≤ M) (i j : ℕ) (x : Space) :
    yy a i x * yy b j x = ∑ c ∈ range L, ∑ k ∈ range M, (gaunt a b c * CG a b c i j k : ℝ) * yy c k x := by
  simp only [← triple, ← expand ((Yh_hom a i).mul (Yh_hom b j)) hL hM]; /-> ⊢ yy a i x * yy b j x = (ev (dir x)) (Yh a i * Yh b j) -/ simp [yy]
theorem yy_mul_a {c b L M : ℕ} (hL : c + b < L) (hM : 2 * L ≤ M) (k j : ℕ) (x : Space) :
    yy c k x * conj (yy b j x) = ∑ a ∈ range L, ∑ i ∈ range M, (gaunt a b c * CG a b c i j k : ℝ) * yy a i x := by
  rw [yy, yy, ← ev_cj, ← map_mul, expand (P := Yh c k * cj _) ((Yh_hom c k).mul ((Yh_hom b j).map _)) hL hM]
  --> ⊢ ∑ c_1 ∈ range L, ∑ k_1 ∈ range M, av (Yh c k * cj (Yh b j) * cj (Yh c_1 k_1)) * yy c_1 k_1 x = …
  refine rcongr fun a _ => rcongr fun i _ => ?_
  --> a : ℕ;  x✝¹ : a < L;  i : ℕ;  x✝ : i < M
  --> ⊢ av (Yh c k * cj (Yh b j) * cj (Yh a i)) * yy a i x = ↑(gaunt a b c * CG a b c i j k) * yy a i x
  rw [← Complex.conj_ofReal, ← triple, ← av_cj]; congr 2; simp; /-> ⊢ Yh c k * cj (Yh b j) * cj (Yh a i) = cj (Yh a i) * cj (Yh b j) * Yh c k -/ ring
theorem yy_mul_b {c a L M : ℕ} (hL : c + a < L) (hM : 2 * L ≤ M) (k i : ℕ) (x : Space) :
    yy c k x * conj (yy a i x) = ∑ b ∈ range L, ∑ j ∈ range M, (gaunt a b c * CG a b c i j k : ℝ) * yy b j x := by
  rw [yy, yy, ← ev_cj, ← map_mul, expand (P := Yh c k * cj _) ((Yh_hom c k).mul ((Yh_hom a i).map _)) hL hM]
  --> ⊢ ∑ c_1 ∈ range L, ∑ k_1 ∈ range M, av (Yh c k * cj (Yh a i) * cj (Yh c_1 k_1)) * yy c_1 k_1 x = …
  refine rcongr fun a _ => rcongr fun i _ => ?_
  --> hL : c + a✝ < L;  x✝¹ : a < L;  x✝ : i < M
  --> ⊢ av (Yh c k * cj (Yh a✝ i✝) * cj (Yh a i)) * yy a i x = ↑(gaunt a✝ a c * CG a✝ a c i✝ i k) * yy a i x
  rw [← Complex.conj_ofReal, ← triple, ← av_cj]; congr 2; simp; /-> ⊢ Yh c k * cj (Yh a✝ i✝) * cj (Yh a i) = cj (Yh a✝ i✝) * cj (Yh a i) * Yh c k -/ ring

theorem cq_out {j l i : ℕ} (h : j < i) : cq j l i = 0 := by
  induction j using Nat.strong_induction_on generalizing l i with
  | _ j ih =>
    --> ih : ∀ m < j, ∀ {l i : ℕ}, m < i → cq m l i = 0
    rw [cq]; split_ifs <;> try first | omega | rfl
    --> h✝¹ : ¬j = 0;  h✝ : ¬i = 0
    --> ⊢ cq (j - 1) l (i - 1) + (4 * ↑j + ↑l - 1) / 2 * cq (j - 1) l i + ↑l / 2 * cq (j - 1) (l - 1) i - (↑j - 1) * (2 * ↑j + ↑l - 1) / 2 * cq (j - 2) l i = 0
    rw [ih _ (by omega) (by omega), ih _ (by omega) (by omega), ih _ (by omega) (by omega), ih _ (by omega) (by omega)]; /-> ⊢ 0 + (4 * ↑j + ↑l - 1) / 2 * 0 + ↑l / 2 * 0 - (↑j - 1) * (2 * ↑j + ↑l - 1) / 2 * 0 = 0 -/ simp

theorem conv_null {A : ℝ} (hA : 0 < A) (z : Space) {n : Fin 3 → ℂ} (hn : dot n n = 0) {J j : ℕ} (hj : j < J) (l : ℕ) :
    EE hA z (r2 ^ j * lin n ^ l) = EE hA z 1 * (∑ i ∈ range J, cq j l i * (A * ‖z‖ ^ 2) ^ i : ℝ) / A ^ j * ev z (lin n) ^ l := by
  have A0 : (A : ℂ) ≠ 0 := by simpa using hA.ne'
  let w : Fin 3 → ℂ := fun k => z k
  have R (j l : ℕ) : EE hA z (r2 ^ (j + 1) * lin n ^ l) = EE hA z (lin w * (r2 ^ j * lin n ^ l)) + (3 + 2 * j + l) / (2 * A) * EE hA z (r2 ^ j * lin n ^ l) := by
    have := congrArg (EE hA z) (euler ((r2_hom.pow j).mul ((lin_hom n).pow l)))
    --> this : (EE hA z) (X 0 * (pderiv 0) (r2 ^ j * lin n ^ l) + X 1 * (pderiv 1) (r2 ^ j * lin n ^ l) + X 2 * (pderiv 2) (r2 ^ j * lin n ^ l)) = (EE hA z) (↑(2 * j + 1 * l) • (r2 ^ j * lin n ^ l))
    rw [pow_succ', mul_assoc]; generalize r2 ^ j * lin n ^ l = P at this ⊢
    --> P : Poly
    --> this : (EE hA z) (X 0 * (pderiv 0) P + X 1 * (pderiv 1) P + X 2 * (pderiv 2) P) = (EE hA z) (↑(2 * j + 1 * l) • P)
    --> ⊢ (EE hA z) (r2 * P) = (EE hA z) (lin w * P) + (3 + 2 * ↑j + ↑l) / (2 * ↑A) * (EE hA z) P
    have h (k) := stein hA z k (X k * P)
    --> h : ∀ (k : Fin 3), (EE hA z) (X k * (X k * P)) = ↑(z.ofLp k) * (EE hA z) (X k * P) + 1 / (2 * ↑A) * (EE hA z) ((pderiv k) (X k * P))
    simp only [r2, add_mul, mul_assoc, map_add, h]
    --> ⊢ ↑(z.ofLp 0) * (EE hA z) (X 0 * P) + 1 / (2 * ↑A) * (EE hA z) ((pderiv 0) (X 0 * P)) + (↑(z.ofLp 1) * (EE hA z) (X 1 * P) + 1 / (2 * ↑A) * (EE hA z) ((pderiv 1) (X 1 * P))) + (↑(z.ofLp 2) * (EE hA z) (X 2 * P) + 1 / (2 * ↑A) * (EE hA z) ((pderiv 2) (X 2 * P))) = …
    simp [lin, add_mul, w] at this ⊢; linear_combination this / (2 * A)
  induction j using Nat.strong_induction_on generalizing l with
  | _ j ih =>
  --> ih : ∀ m < j, m < J → ∀ (l : ℕ), (EE hA z) (r2 ^ m * lin n ^ l) = (EE hA z) 1 * ↑(∑ i ∈ range J, cq m l i * (A * ‖z‖ ^ 2) ^ i) / ↑A ^ m * (ev z) (lin n) ^ l
  cases j with
  | zero =>
    --> ih : ∀ m < 0, m < J → ∀ (l : ℕ), (EE hA z) (r2 ^ m * lin n ^ l) = (EE hA z) 1 * ↑(∑ i ∈ range J, cq m l i * (A * ‖z‖ ^ 2) ^ i) / ↑A ^ m * (ev z) (lin n) ^ l
    --> hj : 0 < J
    --> ⊢ (EE hA z) (r2 ^ 0 * lin n ^ l) = (EE hA z) 1 * ↑(∑ i ∈ range J, cq 0 l i * (A * ‖z‖ ^ 2) ^ i) / ↑A ^ 0 * (ev z) (lin n) ^ l
    have e (i) : cq 0 l i = if i = 0 then 1 else 0 := by rw [cq]; /-> ⊢ (if 0 = 0 then if i = 0 then 1 else 0 else (if i = 0 then 0 else cq (0 - 1) l (i - 1)) + (4 * ↑0 + ↑l - 1) / 2 * cq (0 - 1) l i + ↑l / 2 * cq (0 - 1) (l - 1) i - (↑0 - 1) * (2 * ↑0 + ↑l - 1) / 2 * cq (0 - 2) l i) = if i = 0 then 1 else 0 -/ simp
    simp only [e]; simp [hj]; clear e
    --> ⊢ (EE hA z) (lin n ^ l) = (EE hA z) 1 * (ev z) (lin n) ^ l
    induction l with
    --> ⊢ (EE hA z) (lin n ^ 0) = (EE hA z) 1 * (ev z) (lin n) ^ 0
    | zero => simp
    --> ih : (EE hA z) (lin n ^ l) = (EE hA z) 1 * (ev z) (lin n) ^ l
    --> ⊢ (EE hA z) (lin n ^ (l + 1)) = (EE hA z) 1 * (ev z) (lin n) ^ (l + 1)
    | succ l ih => simp [pow_succ', stein_lin, DD_lin, hn, ih]; /-> ⊢ (ev z) (lin n) * ((EE hA z) 1 * (ev z) (lin n) ^ l) = (EE hA z) 1 * ((ev z) (lin n) * (ev z) (lin n) ^ l) -/ ring
  | succ j =>
    --> ih : ∀ m < j + 1, …;  hj : j + 1 < J
    --> ⊢ (EE hA z) (r2 ^ (j + 1) * lin n ^ l) = (EE hA z) 1 * ↑(∑ i ∈ range J, cq (j + 1) l i * (A * ‖z‖ ^ 2) ^ i) / ↑A ^ (j + 1) * (ev z) (lin n) ^ l
    have Q (U : ℝ) : ∑ i ∈ range J, cq (j + 1) l i * U ^ i = (U + (3 + 4 * j + l) / 2) * ∑ i ∈ range J, cq j l i * U ^ i +
        l / 2 * ∑ i ∈ range J, cq j (l - 1) i * U ^ i - j * (1 + 2 * j + l) / 2 * ∑ i ∈ range J, cq (j - 1) l i * U ^ i := by
      have : U * ∑ i ∈ range J, cq j l i * U ^ i = ∑ i ∈ range J, (if i = 0 then 0 else cq j l (i - 1)) * U ^ i := by
        obtain ⟨J, rfl⟩ : ∃ K, J = K + 1 := ⟨J - 1, by omega⟩
        --> ⊢ U * ∑ i ∈ range (J + 1), cq j l i * U ^ i = ∑ i ∈ range (J + 1), (if i = 0 then 0 else cq j l (i - 1)) * U ^ i
        rw [sum_range_succ, sum_range_succ', cq_out (by omega)]; simp [mul_sum]; /-> ⊢ ∑ i ∈ range J, U * (cq j l i * U ^ i) = ∑ x ∈ range J, cq j l x * U ^ (x + 1) -/ exact rcongr fun _ _ => by ring
      rw [add_mul, this]; simp only [mul_sum, ← sum_add_distrib, ← sum_sub_distrib]
      --> ⊢ … = ∑ x ∈ range J, ((if x = 0 then 0 else cq j l (x - 1)) * U ^ x + (3 + 4 * ↑j + ↑l) / 2 * (cq j l x * U ^ x) + ↑l / 2 * (cq j (l - 1) x * U ^ x) - ↑j * (1 + 2 * ↑j + ↑l) / 2 * (cq (j - 1) l x * U ^ x))
      refine rcongr fun i _ => ?_
      --> i : ℕ;  x✝ : i < J
      --> ⊢ cq (j + 1) l i * U ^ i = (if i = 0 then 0 else cq j l (i - 1)) * U ^ i + (3 + 4 * ↑j + ↑l) / 2 * (cq j l i * U ^ i) + ↑l / 2 * (cq j (l - 1) i * U ^ i) - ↑j * (1 + 2 * ↑j + ↑l) / 2 * (cq (j - 1) l i * U ^ i)
      rw [cq]; simp only [Nat.add_one_ne_zero, if_false, Nat.add_sub_cancel, show j + 1 - 2 = j - 1 by omega]; push_cast; /-> ⊢ (… + (4 * (↑j + 1) + ↑l - 1) / 2 * cq j l i + ↑l / 2 * cq j (l - 1) i - (↑j + 1 - 1) * (2 * (↑j + 1) + ↑l - 1) / 2 * cq (j - 1) l i) * U ^ i = (if i = 0 then 0 else cq j l (i - 1)) * U ^ i + … + ↑l / 2 * (cq j (l - 1) i * U ^ i) - … -/ ring
    have D : DD w (r2 ^ j * lin n ^ l) = (2 * j : ℂ) • (lin w * (r2 ^ (j - 1) * lin n ^ l)) + (l * dot w n) • (r2 ^ j * lin n ^ (l - 1)) := by
      simp [DD_lin, DD_r2, smul_eq_C_mul, map_ofNat]; /-> ⊢ r2 ^ j * (↑l * (lin n ^ (l - 1) * C (dot w n))) + lin n ^ l * (↑j * (r2 ^ (j - 1) * (2 * lin w))) = 2 * ↑j * … + ↑l * C (dot w n) * (r2 ^ j * lin n ^ (l - 1)) -/ ring
    have e1 : dot w n = ev z (lin n) := by simp [dot, lin, w]; /-> ⊢ ↑(z.ofLp 0) * n 0 + ↑(z.ofLp 1) * n 1 + ↑(z.ofLp 2) * n 2 = n 0 * ↑(z.ofLp 0) + n 1 * ↑(z.ofLp 1) + n 2 * ↑(z.ofLp 2) -/ ring
    have e2 : ev z (lin w) = (‖z‖ : ℂ) ^ 2 := by rw [← ev_r2]; simp only [lin, map_add, map_smul]; /-> ⊢ w 0 • (ev z) (X 0) + w 1 • (ev z) (X 1) + w 2 • (ev z) (X 2) = (ev z) r2 -/ simp [w, r2]
    rw [R, stein_lin, D, map_add, map_smul, map_smul, e1, e2, Q, ih j (by omega) (by omega), ih j (by omega) (by omega)]
    cases j with
    --> ih : ∀ m < 0 + 1, …;  hj : 0 + 1 < J
    --> Q : ∀ (U : ℝ), ∑ i ∈ range J, cq (0 + 1) l i * U ^ i = (U + (3 + 4 * ↑0 + ↑l) / 2) * ∑ i ∈ range J, cq 0 l i * U ^ i + ↑l / 2 * ∑ i ∈ range J, cq 0 (l - 1) i * U ^ i - ↑0 * (1 + 2 * ↑0 + ↑l) / 2 * ∑ i ∈ range J, cq (0 - 1) l i * U ^ i
    --> D : (DD w) (r2 ^ 0 * lin n ^ l) = (2 * ↑0) • (lin w * (r2 ^ (0 - 1) * lin n ^ l)) + (↑l * dot w n) • (r2 ^ 0 * lin n ^ (l - 1))
    --> ⊢ (long)
    | zero => cases l <;> simp only [smul_eq_mul, Nat.add_sub_cancel] <;> push_cast <;> field_simp <;> ring
    | succ j =>
      --> ih : ∀ m < j + 1 + 1, …;  hj : j + 1 + 1 < J
      --> Q : ∀ (U : ℝ), ∑ i ∈ range J, cq (j + 1 + 1) l i * U ^ i = (U + (3 + 4 * ↑(j + 1) + ↑l) / 2) * … + ↑l / 2 * ∑ i ∈ range J, cq (j + 1) (l - 1) i * U ^ i - ↑(j + 1) * (1 + 2 * ↑(j + 1) + ↑l) / 2 * ∑ i ∈ range J, cq (j + 1 - 1) l i * U ^ i
      --> D : (DD w) (r2 ^ (j + 1) * lin n ^ l) = (2 * ↑(j + 1)) • (lin w * (r2 ^ (j + 1 - 1) * lin n ^ l)) + (↑l * dot w n) • (r2 ^ (j + 1) * lin n ^ (l - 1))
      --> ⊢ (long)
      rw [Nat.add_sub_cancel, eq_sub_of_add_eq (R j l).symm, ih j (by omega) (by omega), ih (j + 1) (by omega) (by omega)]
      cases l <;> simp only [smul_eq_mul, Nat.add_sub_cancel] <;> push_cast <;> field_simp <;> ring

theorem ev_solid (l m j : ℕ) (a : ℝ) (x : Space) : ev x (r2 ^ j * Yh l m) * gs a x = yy l m x * pg a (l + 2 * j) ‖x‖ := by
  rw [map_mul, ev_dir (Yh_hom l m)]; simp [yy, pg, gs]; /-> ⊢ (↑‖x‖ ^ 2) ^ j * (↑‖x‖ ^ l * (ev (dir x)) (Yh l m)) * Complex.exp (-(↑a * ↑‖x‖ ^ 2)) = (ev (dir x)) (Yh l m) * (↑‖x‖ ^ (l + 2 * j) * Complex.exp (-(↑a * ↑‖x‖ ^ 2))) -/ ring

/-- A Gaussian smears a multipole into a multipole. -/
theorem convolve {e a : ℝ} (h : 0 < e + a) {J j : ℕ} (hj : j < J) (l m : ℕ) (x : Space) :
    ∫ y, gs e (y - x) * (yy l m y * pg a (l + 2 * j) ‖y‖) =
    yy l m x * (∑ i ∈ range J, smear e a l j i * pg (e * a / (e + a)) (l + 2 * i) ‖x‖ : ℝ) := by
  set z := (e / (e + a)) • x with hz
  have k := YY_ext (l := l) (EE h z ∘ₗ LinearMap.mulLeft ℂ (r2 ^ j))
    ((EE h z 1 * (∑ i ∈ range J, cq j l i * ((e + a) * ‖z‖ ^ 2) ^ i : ℝ) / (e + a : ℝ) ^ j) • (ev z).toLinearMap)
    (fun n hn => (conv_null h z hn hj l).trans (by rw [← map_pow]; rfl)) m
  --> k : (EE h z ∘ₗ LinearMap.mulLeft ℂ (r2 ^ j)) (YY l m) = (((EE h z) 1 * ↑(∑ i ∈ range J, cq j l i * ((e + a) * ‖z‖ ^ 2) ^ i) / ↑(e + a) ^ j) • (ev z).toLinearMap) (YY l m)
  have k2 : EE h z (r2 ^ j * Yh l m) = EE h z 1 * (∑ i ∈ range J, cq j l i * ((e + a) * ‖z‖ ^ 2) ^ i : ℝ) / (e + a : ℝ) ^ j * ev z (Yh l m) := by
    simp at k; simp [Yh, k]; /-> k : (EE h z) (r2 ^ j * YY l m) = ((EE h z) 1 * ∑ x ∈ range J, ↑(cq j l x) * ((↑e + ↑a) * ↑‖z‖ ^ 2) ^ x) / (↑e + ↑a) ^ j * (ev z) (YY l m)  ⊢ ↑(harmN l) * ↑(nu l m) * (((EE h z) 1 * ∑ x ∈ range J, ↑(cq j l x) * ((↑e + ↑a) * ↑‖z‖ ^ 2) ^ x) / (↑e + ↑a) ^ j * (ev z) (YY l m)) = ((EE h z) 1 * ∑ x ∈ range J, ↑(cq j l x) * ((↑e + ↑a) * ↑‖z‖ ^ 2) ^ x) / (↑e + ↑a) ^ j * (↑(harmN l) * ↑(nu l m) * (ev z) (YY l m)) -/ ring
  trans gs (e * a / (e + a)) x * EE h z (r2 ^ j * Yh l m)
  --> ⊢ … = ↑(gs (e * a / (e + a)) x) * (EE h z) (r2 ^ j * Yh l m)
  · rw [EE_apply, ← integral_const_mul]; congr 1; ext y
    --> y : Space  ⊢ … = ↑(gs (e * a / (e + a)) x) * ((ev y) (r2 ^ j * Yh l m) * ↑(gs (e + a) (y - z)))
    have := congrArg Complex.ofReal (gs_prod h x 0 y)
    --> this : ↑(gs e (y - x) * gs a (y - 0)) = ↑(gs (e * a / (e + a)) (x - 0) * gs (e + a) (y - ((e / (e + a)) • x + (a / (e + a)) • 0)))
    simp only [sub_zero, smul_zero, add_zero, Complex.ofReal_mul] at this
    --> this : ↑(gs e (y - x)) * ↑(gs a y) = ↑(gs (e * a / (e + a)) x) * ↑(gs (e + a) (y - (e / (e + a)) • x))
    rw [← ev_solid]; /-> ⊢ ↑(gs e (y - x)) * ((ev y) (r2 ^ j * Yh l m) * ↑(gs a y)) = … -/ linear_combination ev y (r2 ^ j * Yh l m) * this
  --> ⊢ ↑(gs (e * a / (e + a)) x) * (EE h z) (r2 ^ j * Yh l m) = …
  · rw [k2, EE_apply]; simp only [map_one, one_mul, integral_complex_ofReal, gs_int h]
    --> ⊢ ↑(gs (e * a / (e + a)) x) * (↑(√(Real.pi / (e + a)) ^ 3) * ↑(∑ i ∈ range J, cq j l i * ((e + a) * ‖z‖ ^ 2) ^ i) / ↑(e + a) ^ j * (ev z) (Yh l m)) = …
    rw [hz, ev_smul (Yh_hom l m), ev_dir (Yh_hom l m), norm_smul, mul_pow, Real.norm_eq_abs, sq_abs]
    --> ⊢ ↑(gs (e * a / (e + a)) x) * (↑(√(Real.pi / (e + a)) ^ 3) * ↑(∑ i ∈ range J, cq j l i * ((e + a) * ((e / (e + a)) ^ 2 * ‖x‖ ^ 2)) ^ i) / ↑(e + a) ^ j * (↑(e / (e + a)) ^ l * (↑‖x‖ ^ l * (ev (dir x)) (Yh l m)))) = …
    simp only [Complex.ofReal_sum, mul_sum, sum_mul, sum_div]
    --> ⊢ ∑ i ∈ range J, ↑(gs (e * a / (e + a)) x) * (↑(√(Real.pi / (e + a)) ^ 3) * ↑(cq j l i * …) / ↑(e + a) ^ j * …) = ∑ i ∈ range J, yy l m x * ↑(smear e a l j i * …)
    refine rcongr fun i _ => ?_
    --> i : ℕ;  x✝ : i < J
    --> ⊢ ↑(gs (e * a / (e + a)) x) * (↑(√(Real.pi / (e + a)) ^ 3) * ↑(cq j l i * ((e + a) * ((e / (e + a)) ^ 2 * ‖x‖ ^ 2)) ^ i) / ↑(e + a) ^ j * (↑(e / (e + a)) ^ l * (↑‖x‖ ^ l * (ev (dir x)) (Yh l m)))) = yy l m x * ↑(smear e a l j i * pg (e * a / (e + a)) (l + 2 * i) ‖x‖)
    simp only [smear, pg, gs, yy]; generalize e / (e + a) = t; generalize e + a = A; push_cast; /-> t A : ℝ  ⊢ Complex.exp (-(↑e * ↑a / ↑A) * ↑‖x‖ ^ 2) * (↑√(Real.pi / A) ^ 3 * (↑(cq j l i) * (↑A * (↑t ^ 2 * ↑‖x‖ ^ 2)) ^ i) / ↑A ^ j * (↑t ^ l * (↑‖x‖ ^ l * (ev (dir x)) (Yh l m)))) = (ev (dir x)) (Yh l m) * (↑√(Real.pi / A) ^ 3 * ↑(cq j l i) * ↑A ^ i / ↑A ^ j * ↑t ^ (l + 2 * i) * (↑‖x‖ ^ (l + 2 * i) * Complex.exp (-(↑e * ↑a / ↑A) * ↑‖x‖ ^ 2))) -/ ring
end

/-! ## The harmonic oscillator's eigenfunctions, and the kinetic energy outside its lowest shells -/

def radSub : Submodule ℝ (ℝ → ℝ) where
  carrier := {R | Dec fun x : Space => R ‖x‖}
  add_mem' := Dec.add
  zero_mem' := Dec.zero
  smul_mem' c _ h := Dec.cmul h c
/-- Rapidly decaying radial functions. -/
def RF := ↥radSub
instance : AddCommGroup RF := inferInstanceAs (AddCommGroup radSub)
instance : Module ℝ RF := inferInstanceAs (Module ℝ radSub)
instance : FunLike RF ℝ ℝ := ⟨fun f => (show radSub from f).1, fun _ _ h => Subtype.ext h⟩
theorem RF.dec (R : RF) : Dec fun x : Space => R ‖x‖ := (show radSub from R).2
def RF.mk (f : ℝ → ℝ) (h : Dec fun x : Space => f ‖x‖) : RF := (⟨f, h⟩ : radSub)
@[simp] theorem RF.mk_apply (f : ℝ → ℝ) (h) (r : ℝ) : RF.mk f h r = f r := rfl
@[ext] theorem RF.ext {u v : RF} (h : ∀ x, u x = v x) : u = v := DFunLike.ext _ _ h
@[simp] theorem RF.zero_apply (x : ℝ) : (0 : RF) x = 0 := rfl
@[simp] theorem RF.add_apply (u v : RF) (x : ℝ) : (u + v) x = u x + v x := rfl
@[simp] theorem RF.sub_apply (u v : RF) (x : ℝ) : (u - v) x = u x - v x := rfl
@[simp] theorem RF.smul_apply (c : ℝ) (u : RF) (x : ℝ) : (c • u) x = c * u x := rfl
@[simp] theorem RF.sum_apply {ι : Type*} (s : Finset ι) (u : ι → RF) (x : ℝ) : (∑ i ∈ s, u i) x = ∑ i ∈ s, u i x :=
  map_sum (⟨⟨fun u : RF => u x, rfl⟩, fun _ _ => rfl⟩ : RF →+ ℝ) u s
abbrev RMod (w : ℝ → ℝ) : Prop := Mod fun x : Space => w ‖x‖
open Classical in
def rmul (w : ℝ → ℝ) : RF →ₗ[ℝ] RF := if h : RMod w then
  { toFun u := .mk (fun r => w r * u r) (h.dec u.dec)
    map_add' u v := by ext; /-> x✝ : ℝ  ⊢ (RF.mk (fun r => w r * (u + v) r) ⋯) x✝ = (RF.mk (fun r => w r * u r) ⋯ + RF.mk (fun r => w r * v r) ⋯) x✝ -/ simp [mul_add]
    map_smul' c u := by ext; simp; ring } else 0
theorem rmul_apply {w : ℝ → ℝ} (h : RMod w) (u : RF) (r : ℝ) : rmul w u r = w r * u r := by simp [rmul, h]
def pgR (a : ℝ) (p : ℕ) : RF := if h : 0 < a then .mk (pg a p) (pg_dec h p) else 0
theorem pgR_apply {a : ℝ} (h : 0 < a) (p : ℕ) (r : ℝ) : pgR a p r = pg a p r := by simp [pgR, h]
def rip : RF →ₗ[ℝ] RF →ₗ[ℝ] ℝ := .mk₂ ℝ (fun u v => ∫ x : Space, u ‖x‖ * v ‖x‖)
  (fun u v w => by simp only [RF.add_apply, add_mul]; /-> ⊢ ∫ (x : Space), u ‖x‖ * w ‖x‖ + v ‖x‖ * w ‖x‖ = (∫ (x : Space), u ‖x‖ * w ‖x‖) + ∫ (x : Space), v ‖x‖ * w ‖x‖ -/ exact integral_add (u.dec.mul w.dec.mod).int (v.dec.mul w.dec.mod).int)
  (fun c u v => by simp [mul_assoc, integral_const_mul])
  (fun u v w => by simp only [RF.add_apply, mul_add]; /-> ⊢ ∫ (x : Space), u ‖x‖ * v ‖x‖ + u ‖x‖ * w ‖x‖ = (∫ (x : Space), u ‖x‖ * v ‖x‖) + ∫ (x : Space), u ‖x‖ * w ‖x‖ -/ exact integral_add (u.dec.mul v.dec.mod).int (u.dec.mul w.dec.mod).int)
  (fun c u v => by simp [mul_left_comm _ c, integral_const_mul])
theorem rip_apply (u v : RF) : rip u v = ∫ x : Space, u ‖x‖ * v ‖x‖ := rfl
theorem rip_comm (u v : RF) : rip u v = rip v u := by simp [rip_apply, mul_comm]
theorem rip_pg {a b : ℝ} (ha : 0 < a) (hb : 0 < b) (p q : ℕ) : rip (pgR a p) (pgR b q) = rad (a + b) (p + q) := by
  simp only [rip_apply, pgR_apply ha, pgR_apply hb, pg_mul, rad_eq (add_pos ha hb)]

theorem yy_mod (l m : ℕ) : Mod (yy l m) := evd_mod _
theorem yy_int (l m l' m' : ℕ) (F : ℝ → ℝ) : ∫ x, conj (yy l m x) * yy l' m' x * F ‖x‖ =
    (if l = l' ∧ m = m' ∧ m ≤ 2 * l then ∫ x : Space, F ‖x‖ else 0 : ℝ) := by
  have := av_int (cj (Yh l m * cj (Yh l' m'))) F
  --> this : ∫ (x : Space), (ev (dir x)) (cj (Yh l m * cj (Yh l' m'))) * ↑(F ‖x‖) = av (cj (Yh l m * cj (Yh l' m'))) * ↑(∫ (x : Space), F ‖x‖)
  rw [av_cj, Yh_orth] at this; /-> this : … = (starRingEnd ℂ) (if l = l' ∧ m = m' ∧ m ≤ 2 * l then 1 else 0) * ↑(∫ (x : Space), F ‖x‖) -/ split_ifs at this ⊢ <;> simpa [yy] using this
def sph (l m : ℕ) : RF →ₗ[ℝ] DF Space where
  toFun R := .mk (fun x => yy l m x * R ‖x‖) ((yy_mod l m).dec R.dec.ofReal)
  map_add' u v := by ext; /-> x✝ : Space  ⊢ (DF.mk (fun x => yy l m x * ↑((u + v) ‖x‖)) ⋯) x✝ = (DF.mk (fun x => yy l m x * ↑(u ‖x‖)) ⋯ + DF.mk (fun x => yy l m x * ↑(v ‖x‖)) ⋯) x✝ -/ simp [mul_add]
  map_smul' c u := by ext; simp; /-> x✝ : Space  ⊢ yy l m x✝ * (↑c * ↑(u ‖x✝‖)) = ↑c * (yy l m x✝ * ↑(u ‖x✝‖)) -/ ring
@[simp] theorem sph_apply (l m : ℕ) (R : RF) (x : Space) : sph l m R x = yy l m x * R ‖x‖ := rfl
theorem sph_out {l m : ℕ} (h : ¬m ≤ 2 * l) (R : RF) : sph l m R = 0 := by ext; /-> x✝ : Space  ⊢ ((sph l m) R) x✝ = 0 x✝ -/ simp [yy, Yh_out (not_le.1 h)]
theorem sph_inner (l m l' m' : ℕ) (R S : RF) : ⟪sph l m R, sph l' m' S⟫_ℂ = (if l = l' ∧ m = m' ∧ m ≤ 2 * l then rip R S else 0 : ℝ) := by
  rw [inner_eq, rip_apply, ← yy_int l m l' m' fun r => R r * S r]; congr 1; ext; simp; /-> x✝ : Space  ⊢ (starRingEnd ℂ) (yy l m x✝) * ↑(R ‖x✝‖) * (yy l' m' x✝ * ↑(S ‖x✝‖)) = (starRingEnd ℂ) (yy l m x✝) * yy l' m' x✝ * (↑(R ‖x✝‖) * ↑(S ‖x✝‖)) -/ ring

def rise (c : ℝ) (k : ℕ) : ℝ := ∏ i ∈ range k, (c + i)
theorem rise_pos {c : ℝ} (h : 0 < c) (k : ℕ) : 0 < rise c k := prod_pos fun _ _ => by positivity
theorem rise_diff (n k : ℕ) (h : k ≤ n) (c : ℝ) :
    ∑ j ∈ range (n + 1), n.choose j * ((-1) ^ j * rise (c + j) k) = if k = n then (-1) ^ n * (n.factorial : ℝ) else 0 := by
  induction n generalizing k c with
  --> h : k ≤ 0
  --> ⊢ ∑ j ∈ range (0 + 1), ↑(Nat.choose 0 j) * ((-1) ^ j * rise (c + ↑j) k) = if k = 0 then (-1) ^ 0 * ↑(Nat.factorial 0) else 0
  | zero => obtain rfl : k = 0 := by omega
            --> ⊢ ∑ j ∈ range (0 + 1), ↑(Nat.choose 0 j) * ((-1) ^ j * rise (c + ↑j) 0) = if 0 = 0 then (-1) ^ 0 * ↑(Nat.factorial 0) else 0
            simp [rise]
  | succ n ih =>
    --> ih : ∀ k ≤ n, ∀ (c : ℝ), ∑ j ∈ range (n + 1), ↑(n.choose j) * ((-1) ^ j * rise (c + ↑j) k) = if k = n then (-1) ^ n * ↑n.factorial else 0
    --> h : k ≤ n + 1
    --> ⊢ ∑ j ∈ range (n + 1 + 1), ↑((n + 1).choose j) * ((-1) ^ j * rise (c + ↑j) k) = if k = n + 1 then (-1) ^ (n + 1) * ↑(n + 1).factorial else 0
    rw [sum_choose_succ_mul (fun j _ => (-1) ^ j * rise (c + j) k), ← sum_add_distrib]
    --> ⊢ ∑ x ∈ range (n + 1), (↑(n.choose x) * ((-1) ^ x * rise (c + ↑x) k) + ↑(n.choose x) * ((-1) ^ (x + 1) * rise (c + ↑(x + 1)) k)) = …
    cases k with
    --> h : 0 ≤ n + 1
    --> ⊢ ∑ x ∈ range (n + 1), (↑(n.choose x) * ((-1) ^ x * rise (c + ↑x) 0) + ↑(n.choose x) * ((-1) ^ (x + 1) * rise (c + ↑(x + 1)) 0)) = if 0 = n + 1 then (-1) ^ (n + 1) * ↑(n + 1).factorial else 0
    | zero => simp [rise, pow_succ]
    | succ k =>
      --> h : k + 1 ≤ n + 1
      --> ⊢ ∑ x ∈ range (n + 1), (↑(n.choose x) * ((-1) ^ x * rise (c + ↑x) (k + 1)) + ↑(n.choose x) * ((-1) ^ (x + 1) * rise (c + ↑(x + 1)) (k + 1))) = if k + 1 = n + 1 then (-1) ^ (n + 1) * ↑(n + 1).factorial else 0
      trans -(k + 1) * ∑ j ∈ range (n + 1), n.choose j * ((-1) ^ j * rise (c + 1 + j) k)
      --> ⊢ … = -(↑k + 1) * ∑ j ∈ range (n + 1), ↑(n.choose j) * ((-1) ^ j * rise (c + 1 + ↑j) k)
      · rw [mul_sum]; refine rcongr fun j _ => ?_
        --> j : ℕ;  x✝ : j < n + 1
        --> ⊢ ↑(n.choose j) * ((-1) ^ j * rise (c + ↑j) (k + 1)) + ↑(n.choose j) * ((-1) ^ (j + 1) * rise (c + ↑(j + 1)) (k + 1)) = -(↑k + 1) * (↑(n.choose j) * ((-1) ^ j * rise (c + 1 + ↑j) k))
        rw [rise, prod_range_succ', rise, prod_range_succ, rise]; push_cast; /-> ⊢ ↑(n.choose j) * ((-1) ^ j * ((∏ x ∈ range k, (c + ↑j + (↑x + 1))) * (c + ↑j + 0))) + ↑(n.choose j) * ((-1) ^ (j + 1) * ((∏ x ∈ range k, (c + (↑j + 1) + ↑x)) * (c + (↑j + 1) + ↑k))) = -(↑k + 1) * (↑(n.choose j) * ((-1) ^ j * ∏ i ∈ range k, (c + 1 + ↑j + ↑i))) -/ ring_nf
      --> ⊢ -(↑k + 1) * ∑ j ∈ range (n + 1), ↑(n.choose j) * ((-1) ^ j * rise (c + 1 + ↑j) k) = …
      · rw [ih k (by omega)]; by_cases e : k = n <;> simp [e, Nat.factorial_succ]; /-> e : k = n  ⊢ (-1 + -↑n) * ((-1) ^ n * ↑n.factorial) = (-1) ^ (n + 1) * ((↑n + 1) * ↑n.factorial) -/ ring
theorem laguerre_succ (a : ℝ) (l n j : ℕ) :
    laguerre a l n (j + 1) = laguerre a l n j * (a * (j - n) / ((j + 1) * (l + j + 3 / 2))) := prod_range_succ _ _
theorem laguerre_eq (a : ℝ) (l n j : ℕ) (h : j ≤ n) : laguerre a l n j = n.choose j * (-1) ^ j * a ^ j / rise (l + 3 / 2) j := by
  induction j with
  --> h : 0 ≤ n  ⊢ laguerre a l n 0 = ↑(n.choose 0) * (-1) ^ 0 * a ^ 0 / rise (↑l + 3 / 2) 0
  | zero => simp [laguerre, rise]
  | succ j ih =>
    --> ih : j ≤ n → laguerre a l n j = ↑(n.choose j) * (-1) ^ j * a ^ j / rise (↑l + 3 / 2) j;  h : j + 1 ≤ n
    --> ⊢ laguerre a l n (j + 1) = ↑(n.choose (j + 1)) * (-1) ^ (j + 1) * a ^ (j + 1) / rise (↑l + 3 / 2) (j + 1)
    have p := rise_pos (c := l + 3 / 2) (by positivity) j
    --> p : 0 < rise (↑l + 3 / 2) j
    have : (n.choose (j + 1) : ℝ) = n.choose j * (n - j) / (j + 1) := by
      rw [eq_div_iff (by positivity), ← Nat.cast_sub (by omega)]; /-> ⊢ ↑(n.choose (j + 1)) * (↑j + 1) = ↑(n.choose j) * ↑(n - j) -/ exact_mod_cast Nat.choose_succ_right_eq n j
    rw [laguerre_succ, ih (by omega), this, show rise _ (j + 1) = rise (l + 3 / 2) j * _ from prod_range_succ _ _]
    --> ⊢ ↑(n.choose j) * (-1) ^ j * a ^ j / rise (↑l + 3 / 2) j * (a * (↑j - ↑n) / ((↑j + 1) * (↑l + ↑j + 3 / 2))) = ↑(n.choose j) * (↑n - ↑j) / (↑j + 1) * (-1) ^ (j + 1) * a ^ (j + 1) / (rise (↑l + 3 / 2) j * (↑l + 3 / 2 + ↑j))
    generalize rise _ j = r at p; field_simp; /-> r : ℝ;  p : 0 < r  ⊢ ↑(n.choose j) * (-1) ^ j * a ^ j * a * (↑j - ↑n) * (↑l * 2 + 3 + ↑j * 2) = ↑(n.choose j) * ((↑l + ↑j) * 2 + 3) * (↑n - ↑j) * (-1) ^ (j + 1) * a ^ (j + 1) -/ ring
theorem rad_rise {a : ℝ} (ha : 0 < a) (l j : ℕ) : rad a (2 * (l + j)) = rad a (2 * l) * rise (l + 3 / 2) j / a ^ j := by
  induction j with
  --> ⊢ rad a (2 * (l + 0)) = rad a (2 * l) * rise (↑l + 3 / 2) 0 / a ^ 0
  | zero => simp [rise]
  | succ j ih =>
    --> ih : rad a (2 * (l + j)) = rad a (2 * l) * rise (↑l + 3 / 2) j / a ^ j
    --> ⊢ rad a (2 * (l + (j + 1))) = rad a (2 * l) * rise (↑l + 3 / 2) (j + 1) / a ^ (j + 1)
    rw [show 2 * (l + (j + 1)) = 2 * (l + j) + 2 by ring, rad_step, ih, show rise _ (j + 1) = rise (l + 3 / 2) j * _ from prod_range_succ _ _]
    --> ⊢ (↑(2 * (l + j)) + 3) / (2 * a) * (rad a (2 * l) * rise (↑l + 3 / 2) j / a ^ j) = rad a (2 * l) * (rise (↑l + 3 / 2) j * (↑l + 3 / 2 + ↑j)) / a ^ (j + 1)
    generalize rise _ j = r; push_cast; field_simp; /-> r : ℝ  ⊢ (2 * (↑l + ↑j) + 3) * rad a (2 * l) * r * a ^ (j + 1) = a * rad a (2 * l) * r * a ^ j * (2 * ↑l + 3 + 2 * ↑j) -/ ring
theorem lagNorm_pos {a : ℝ} (ha : 0 < a) (l n : ℕ) : 0 < lagNorm a l n := mul_pos (rad_pos ha _) (prod_pos fun _ _ => by positivity)

def RR (a : ℝ) (l n : ℕ) : RF := ∑ j ∈ range (n + 1), lagC a l n j • pgR (a / 2) (l + 2 * j)
theorem RR_orth {a : ℝ} (ha : 0 < a) (l n m : ℕ) : rip (RR a l n) (RR a l m) = if n = m then 1 else 0 := by
  wlog h : m ≤ n
  --> this : ∀ {a : ℝ}, 0 < a → ∀ (l n m : ℕ), m ≤ n → (rip (RR a l n)) (RR a l m) = if n = m then 1 else 0
  --> h : ¬m ≤ n
  · rw [rip_comm, this ha l m n (by omega)]; /-> ⊢ (if m = n then 1 else 0) = if n = m then 1 else 0 -/ simp only [eq_comm]
  --> h : m ≤ n
  have key (k) (hk : k ≤ n) : rip (RR a l n) (pgR (a / 2) (l + 2 * k)) =
      rad a (2 * l) / a ^ k / √(lagNorm a l n) * if k = n then (-1) ^ n * (n.factorial : ℝ) else 0 := by
    rw [← rise_diff n k hk (l + 3 / 2), rip_comm, RR, map_sum, mul_sum]
    --> ⊢ ∑ x ∈ range (n + 1), (rip (pgR (a / 2) (l + 2 * k))) (lagC a l n x • pgR (a / 2) (l + 2 * x)) = ∑ i ∈ range (n + 1), … * (↑(n.choose i) * ((-1) ^ i * rise (↑l + 3 / 2 + ↑i) k))
    refine rcongr fun j hj => ?_
    --> j : ℕ;  hj : j < n + 1
    --> ⊢ (rip (pgR (a / 2) (l + 2 * k))) (lagC a l n j • pgR (a / 2) (l + 2 * j)) = … * (↑(n.choose j) * ((-1) ^ j * rise (↑l + 3 / 2 + ↑j) k))
    have p := rise_pos (c := l + 3 / 2) (by positivity) j
    --> p : 0 < rise (↑l + 3 / 2) j
    rw [map_smul, rip_pg (half_pos ha) (half_pos ha), add_halves, show l + 2 * k + (l + 2 * j) = 2 * (l + j + k) by ring, rad_rise ha, rad_rise ha,
      lagC, laguerre_eq _ _ _ _ (by omega), smul_eq_mul, Nat.cast_add, add_right_comm]
    --> ⊢ ↑(n.choose j) * (-1) ^ j * a ^ j / rise (↑l + 3 / 2) j / √(lagNorm a l n) * (rad a (2 * l) * rise (↑l + 3 / 2) j / a ^ j * rise (↑l + 3 / 2 + ↑j) k / a ^ k) = …
    generalize rise _ j = r at p; /-> r : ℝ;  p : 0 < r  ⊢ ↑(n.choose j) * (-1) ^ j * a ^ j / r / √(lagNorm a l n) * (rad a (2 * l) * r / a ^ j * rise (↑l + 3 / 2 + ↑j) k / a ^ k) = … -/ field_simp
  rw [RR.eq_1 a l m, map_sum, sum_range_succ, rzero fun k hk => by rw [map_smul, key k (by omega), if_neg (by omega)]; simp, map_smul, key m h]
  --> ⊢ 0 + lagC a l m m • (rad a (2 * l) / a ^ m / √(lagNorm a l n) * if m = n then (-1) ^ n * ↑n.factorial else 0) = if n = m then 1 else 0
  by_cases e : m = n
  --> e : m = n
  · subst e
    --> h : m ≤ m
    --> key : ∀ k ≤ m, (rip (RR a l m)) (pgR (a / 2) (l + 2 * k)) = rad a (2 * l) / a ^ k / √(lagNorm a l m) * if k = m then (-1) ^ m * ↑m.factorial else 0
    --> ⊢ 0 + lagC a l m m • (rad a (2 * l) / a ^ m / √(lagNorm a l m) * if m = m then (-1) ^ m * ↑m.factorial else 0) = if m = m then 1 else 0
    have p := rise_pos (c := l + 3 / 2) (by positivity) m
    --> p : 0 < rise (↑l + 3 / 2) m
    have q := Real.sqrt_pos.2 (lagNorm_pos ha l m)
    --> q : 0 < √(lagNorm a l m)
    have s : √(lagNorm a l m) ^ 2 = rad a (2 * l) * (m.factorial / rise (l + 3 / 2) m) := by
      rw [Real.sq_sqrt (lagNorm_pos ha l m).le, lagNorm, prod_div_distrib, Nat.factorial_eq_prod_range_add_one]
      --> ⊢ rad a (2 * l) * ((∏ x ∈ range m, (↑x + 1)) / ∏ x ∈ range m, (↑l + ↑x + 3 / 2)) = rad a (2 * l) * (↑(∏ i ∈ range m, (i + 1)) / rise (↑l + 3 / 2) m)
      simp only [rise, add_right_comm, Nat.cast_prod, Nat.cast_add_one]
    simp only [lagC, laguerre_eq _ _ _ _ le_rfl, if_true, Nat.choose_self, smul_eq_mul, zero_add]
    --> ⊢ ↑1 * (-1) ^ m * a ^ m / rise (↑l + 3 / 2) m / √(lagNorm a l m) * (… * ((-1) ^ m * ↑m.factorial)) = 1
    have := rad_pos ha (2 * l)
    --> this : 0 < rad a (2 * l)
    generalize rise _ m = r at p s; field_simp; rw [s, pow_right_comm]; field_simp; /-> r : ℝ;  p : 0 < r;  s : √(lagNorm a l m) ^ 2 = rad a (2 * l) * (↑m.factorial / r)  ⊢ ↑1 * 1 ^ m = 1 -/ simp
  --> e : ¬m = n
  · simp [e, Ne.symm e]

def orb (a : ℝ) (l m n : ℕ) : DF Space := sph l m (RR a l n)
theorem orb_inner {a : ℝ} (ha : 0 < a) (l m n l' m' n' : ℕ) :
    ⟪orb a l m n, orb a l' m' n'⟫_ℂ = if l = l' ∧ m = m' ∧ n = n' ∧ m ≤ 2 * l then 1 else 0 := by
  rw [orb, orb, sph_inner]
  --> ⊢ ↑(if l = l' ∧ m = m' ∧ m ≤ 2 * l then (rip (RR a l n)) (RR a l' n') else 0) = …
  by_cases h : l = l'
  --> h : l = l'
  · subst h; rw [RR_orth ha]; /-> ⊢ ↑(if l = l ∧ m = m' ∧ m ≤ 2 * l then if n = n' then 1 else 0 else 0) = if l = l ∧ m = m' ∧ n = n' ∧ m ≤ 2 * l then 1 else 0 -/ split_ifs <;> first | omega | simp
  --> h : ¬l = l'
  · simp [h]

/-- `du` is the gradient of `u`. -/
def Der (u : DF Space) (du : Fin 3 → DF Space) : Prop := ∀ k x, HasDerivAt (fun t : ℝ => u (x + t • ax k)) (du k x) 0
theorem Der.parts {u v du dv} (h : Der u du) (g : Der v dv) (k : Fin 3) : ⟪du k, v⟫_ℂ = -⟪u, dv k⟫_ℂ := by
  have D (u v : DF Space) := u.dec.mod.cj.dec v.dec
  --> D : ∀ (u v : DF Space), Dec fun x => (starRingEnd ℂ) (u x) * v x
  rw [eq_neg_iff_add_eq_zero, inner_eq, inner_eq, ← integral_add (D _ _).int (D _ _).int]
  --> ⊢ ∫ (a : Space), (starRingEnd ℂ) ((du k) a) * v a + (starRingEnd ℂ) (u a) * (dv k) a = 0
  exact int_deriv (v := ax k) (D u v) ((D _ _).add (D _ _)) fun x => ((h k x).star.fun_mul (g k x)).congr_deriv (by simp)
/-- `ρ = -Δ χ + w χ`. -/
def Ham (w : Space → ℝ) (χ ρ : DF Space) : Prop :=
  ∃ dχ, Der χ dχ ∧ ∀ u du, Der u du → ∑ k, ⟪du k, dχ k⟫_ℂ + ⟪u, mulR w χ⟫_ℂ = ⟪u, ρ⟫_ℂ
theorem Ham.add {w χ ρ χ' ρ'} (h : Ham w χ ρ) (g : Ham w χ' ρ') : Ham w (χ + χ') (ρ + ρ') := by
  obtain ⟨d, a, b⟩ := h; obtain ⟨d', a', b'⟩ := g
  --> d : Fin 3 → DF Space;  a : Der χ d
  --> b : ∀ (u : DF Space) (du : Fin 3 → DF Space), Der u du → ∑ k, ⟪du k, d k⟫_ℂ + ⟪u, (mulR w) χ⟫_ℂ = ⟪u, ρ⟫_ℂ
  --> d' : Fin 3 → DF Space;  a' : Der χ' d'
  --> b' : ∀ (u : DF Space) (du : Fin 3 → DF Space), Der u du → ∑ k, ⟪du k, d' k⟫_ℂ + ⟪u, (mulR w) χ'⟫_ℂ = ⟪u, ρ'⟫_ℂ
  refine ⟨d + d', fun k x => (a k x).add (a' k x), fun u du h => ?_⟩
  --> u : DF Space;  du : Fin 3 → DF Space;  h : Der u du
  --> ⊢ ∑ k, ⟪du k, (d + d') k⟫_ℂ + ⟪u, (mulR w) (χ + χ')⟫_ℂ = ⟪u, ρ + ρ'⟫_ℂ
  simp only [Pi.add_apply, inner_add_right, map_add, sum_add_distrib]; /-> ⊢ ∑ x, ⟪du x, d x⟫_ℂ + ∑ x, ⟪du x, d' x⟫_ℂ + (⟪u, (mulR w) χ⟫_ℂ + ⟪u, (mulR w) χ'⟫_ℂ) = ⟪u, ρ⟫_ℂ + ⟪u, ρ'⟫_ℂ -/ linear_combination b u du h + b' u du h
theorem Ham.smul {w χ ρ} (h : Ham w χ ρ) (c : ℂ) : Ham w (c • χ) (c • ρ) := by
  obtain ⟨d, a, b⟩ := h
  --> d : Fin 3 → DF Space;  a : Der χ d
  --> b : ∀ (u : DF Space) (du : Fin 3 → DF Space), Der u du → ∑ k, ⟪du k, d k⟫_ℂ + ⟪u, (mulR w) χ⟫_ℂ = ⟪u, ρ⟫_ℂ
  refine ⟨c • d, fun k x => (a k x).const_mul c, fun u du h => ?_⟩
  --> u : DF Space;  du : Fin 3 → DF Space;  h : Der u du
  --> ⊢ ∑ k, ⟪du k, (c • d) k⟫_ℂ + ⟪u, (mulR w) (c • χ)⟫_ℂ = ⟪u, c • ρ⟫_ℂ
  simp only [Pi.smul_apply, inner_smul_right, map_smul, ← mul_sum]; /-> ⊢ c * ∑ i, ⟪du i, d i⟫_ℂ + c * ⟪u, (mulR w) χ⟫_ℂ = c * ⟪u, ρ⟫_ℂ -/ linear_combination c * b u du h
theorem Ham.sum {w} {ι : Type*} (s : Finset ι) {χ ρ : ι → DF Space} (h : ∀ i, Ham w (χ i) (ρ i)) : Ham w (∑ i ∈ s, χ i) (∑ i ∈ s, ρ i) := by
  classical
  induction s using Finset.induction with
  --> ⊢ Ham w (∑ i ∈ ∅, χ i) (∑ i ∈ ∅, ρ i)
  | empty => exact ⟨0, fun k x => hasDerivAt_const _ _, by simp⟩
  --> a : ι;  ha : a ∉ s;  ih : Ham w (∑ i ∈ s, χ i) (∑ i ∈ s, ρ i)
  --> ⊢ Ham w (∑ i ∈ insert a s, χ i) (∑ i ∈ insert a s, ρ i)
  | insert a s ha ih => simpa [ha] using (h a).add ih
def energy (w : Space → ℝ) (u : DF Space) (du : Fin 3 → DF Space) : ℝ := ∑ k, ⟪du k, du k⟫_ℝ + ⟪u, mulR w u⟫_ℝ
theorem Ham.complete {w χ ρ u du} (hw : Mod w) (h : Ham w χ ρ) (g : Der u du) :
    ∃ d, Der (u - χ) d ∧ energy w (u - χ) d = energy w u du - 2 * ⟪u, ρ⟫_ℝ + ⟪χ, ρ⟫_ℝ := by
  obtain ⟨d, a, b⟩ := h
  --> d : Fin 3 → DF Space;  a : Der χ d
  --> b : ∀ (u : DF Space) (du : Fin 3 → DF Space), Der u du → ∑ k, ⟪du k, d k⟫_ℂ + ⟪u, (mulR w) χ⟫_ℂ = ⟪u, ρ⟫_ℂ
  refine ⟨du - d, fun k x => (g k x).sub (a k x), ?_⟩
  --> ⊢ energy w (u - χ) (du - d) = energy w u du - 2 * ⟪u, ρ⟫_ℝ + ⟪χ, ρ⟫_ℝ
  have b1 := congrArg Complex.re (b u du g); have b2 := congrArg Complex.re (b χ d a)
  --> b1 : (∑ k, ⟪du k, d k⟫_ℂ + ⟪u, (mulR w) χ⟫_ℂ).re = (⟪u, ρ⟫_ℂ).re
  --> b2 : (∑ k, ⟪d k, d k⟫_ℂ + ⟪χ, (mulR w) χ⟫_ℂ).re = (⟪χ, ρ⟫_ℂ).re
  simp only [Complex.add_re, Complex.re_sum, ← rinner] at b1 b2
  --> b1 : ∑ x, ⟪du x, d x⟫_ℝ + ⟪u, (mulR w) χ⟫_ℝ = ⟪u, ρ⟫_ℝ
  --> b2 : ∑ x, ⟪d x, d x⟫_ℝ + ⟪χ, (mulR w) χ⟫_ℝ = ⟪χ, ρ⟫_ℝ
  simp only [energy, Pi.sub_apply, map_sub, inner_sub_left, inner_sub_right, sum_sub_distrib, mulR_adj hw χ u, real_inner_comm (du _) (d _)]
  --> ⊢ ∑ x, ⟪du x, du x⟫_ℝ - ∑ x, ⟪du x, d x⟫_ℝ - (∑ x, ⟪du x, d x⟫_ℝ - ∑ x, ⟪d x, d x⟫_ℝ) + (⟪u, (mulR w) u⟫_ℝ - ⟪u, (mulR w) χ⟫_ℝ - (⟪u, (mulR w) χ⟫_ℝ - ⟪χ, (mulR w) χ⟫_ℝ)) = ∑ k, ⟪du k, du k⟫_ℝ + ⟪u, (mulR w) u⟫_ℝ - 2 * ⟪u, ρ⟫_ℝ + ⟪χ, ρ⟫_ℝ
  linarith

section
open MvPolynomial
def GG {a : ℝ} (ha : 0 < a) : Poly →ₗ[ℂ] DF Space where
  toFun P := .mk _ ((ev_mod P).dec (Dec.gauss (half_pos ha)).ofReal)
  map_add' u v := by ext; /-> x✝ : Space  ⊢ (DF.mk (fun x => (ev x) (u + v) * ↑(gs (a / 2) x)) ⋯) x✝ = (DF.mk (fun x => (ev x) u * ↑(gs (a / 2) x)) ⋯ + DF.mk (fun x => (ev x) v * ↑(gs (a / 2) x)) ⋯) x✝ -/ simp [add_mul]
  map_smul' c u := by ext; simp; /-> x✝ : Space  ⊢ c * (ev x✝) u * ↑(gs (a / 2) x✝) = c * ((ev x✝) u * ↑(gs (a / 2) x✝)) -/ ring
theorem GG_apply {a : ℝ} (ha : 0 < a) (P : Poly) (x : Space) : GG ha P x = ev x P * gs (a / 2) x := rfl
theorem GG_solid {a : ℝ} (ha : 0 < a) (l m j : ℕ) : GG ha (r2 ^ j * Yh l m) = sph l m (pgR (a / 2) (l + 2 * j)) := by
  ext x; /-> x : Space  ⊢ ((GG ha) (r2 ^ j * Yh l m)) x = ((sph l m) (pgR (a / 2) (l + 2 * j))) x -/ rw [GG_apply, ev_solid, sph_apply, pgR_apply (half_pos ha)]

theorem GG_ham {a : ℝ} (ha : 0 < a) {P : Poly} {d : ℕ} (h : P.IsHomogeneous d) :
    Ham (fun x => a ^ 2 * ‖x‖ ^ 2) (GG ha P) ((a * (2 * d + 3)) • GG ha P - GG ha (lap P)) := by
  let D (k : Fin 3) (P : Poly) := pderiv k P - C (a : ℂ) * (X k * P)
  have der (P) : Der (GG ha P) fun k => GG ha (D k P) := fun k x =>
    ((ev_deriv P x k).fun_mul (gs_deriv (a / 2) x k).ofReal_comp).congr_deriv (by simp [GG_apply, D]; /-> h : IsHomogeneous P✝ d;  k : Fin 3;  x : Space  ⊢ (ev x) ((pderiv k) P) * ↑(gs (a / 2) x) + -((ev x) P * (2 * (↑a / 2) * ↑(x.ofLp k) * ↑(gs (a / 2) x))) = (ev x) ((pderiv k) P) * ↑(gs (a / 2) x) - ↑a * (↑(x.ofLp k) * (ev x) P) * ↑(gs (a / 2) x) -/ ring)
  refine ⟨_, der P, fun u du g => ?_⟩
  --> u : DF Space;  du : Fin 3 → DF Space;  g : Der u du
  --> ⊢ ∑ k, ⟪du k, (GG ha) (D k P)⟫_ℂ + ⟪u, (mulR fun x => a ^ 2 * ‖x‖ ^ 2) ((GG ha) P)⟫_ℂ = ⟪u, (a * (2 * ↑d + 3)) • (GG ha) P - (GG ha) (lap P)⟫_ℂ
  simp only [g.parts (der _), ← inner_neg_right, ← inner_sum, ← inner_add_right]
  --> ⊢ ⟪u, ∑ i, -(GG ha) (D i (D i P)) + …⟫_ℂ = …
  congr 1; ext x
  --> x : Space
  --> ⊢ (∑ i, -(GG ha) (D i (D i P)) + …) x = ((a * (2 * ↑d + 3)) • (GG ha) P - (GG ha) (lap P)) x
  have e := congrArg (ev x) (euler h); have r := ev_r2 x
  --> e : (ev x) (X 0 * (pderiv 0) P + X 1 * (pderiv 1) P + X 2 * (pderiv 2) P) = (ev x) (↑d • P)
  --> r : (ev x) r2 = ↑‖x‖ ^ 2
  simp only [r2, map_add, map_mul, map_smul, ev_X, smul_eq_mul] at e r
  --> e : ↑(x.ofLp 0) * (ev x) ((pderiv 0) P) + ↑(x.ofLp 1) * (ev x) ((pderiv 1) P) + ↑(x.ofLp 2) * (ev x) ((pderiv 2) P) = ↑d * (ev x) P
  --> r : ↑(x.ofLp 0) * ↑(x.ofLp 0) + ↑(x.ofLp 1) * ↑(x.ofLp 1) + ↑(x.ofLp 2) * ↑(x.ofLp 2) = ↑‖x‖ ^ 2
  simp [mulR_apply (show Mod fun x : Space => a ^ 2 * ‖x‖ ^ 2 by fun_prop), GG_apply, D, Fin.sum_univ_three, lap_apply, ← r]
  linear_combination 2 * a * gs (a / 2) x * e

theorem lap_solid (l m j : ℕ) : lap (r2 ^ j * Yh l m) = (2 * j * (2 * j + 2 * l + 1) : ℂ) • (r2 ^ (j - 1) * Yh l m) := by
  have key {P : Poly} {d} (h : P.IsHomogeneous d) : lap (r2 * P) = r2 * lap P + (4 * d + 6 : ℂ) • P := by
    have := euler h
    --> this : X 0 * (pderiv 0) P + X 1 * (pderiv 1) P + X 2 * (pderiv 2) P = ↑d • P
    simp [lap_apply, r2, smul_eq_C_mul, map_ofNat] at this ⊢; /-> this : X 0 * (pderiv 0) P + X 1 * (pderiv 1) P + X 2 * (pderiv 2) P = ↑d * P  ⊢ (long) -/ linear_combination 4 * this
  induction j with
  --> ⊢ lap (r2 ^ 0 * Yh l m) = (2 * ↑0 * (2 * ↑0 + 2 * ↑l + 1)) • (r2 ^ (0 - 1) * Yh l m)
  | zero => simp [Yh, YY_lap]
  | succ j ih =>
    --> ih : lap (r2 ^ j * Yh l m) = (2 * ↑j * (2 * ↑j + 2 * ↑l + 1)) • (r2 ^ (j - 1) * Yh l m)
    --> ⊢ lap (r2 ^ (j + 1) * Yh l m) = (2 * ↑(j + 1) * (2 * ↑(j + 1) + 2 * ↑l + 1)) • (r2 ^ (j + 1 - 1) * Yh l m)
    rw [pow_succ', mul_assoc, key ((r2_hom.pow j).mul (Yh_hom l m)), ih]
    --> ⊢ r2 * (2 * ↑j * (2 * ↑j + 2 * ↑l + 1)) • (r2 ^ (j - 1) * Yh l m) + (4 * ↑(2 * j + l) + 6) • (r2 ^ j * Yh l m) = …
    cases j <;> simp only [smul_eq_C_mul, Nat.add_sub_cancel, map_add, map_mul, map_ofNat, map_natCast, map_one] <;> push_cast <;> ring

theorem orb_ham {a : ℝ} (ha : 0 < a) (l m n : ℕ) :
    Ham (fun x => a ^ 2 * ‖x‖ ^ 2) (orb a l m n) ((a * (4 * n + 2 * l + 3)) • orb a l m n) := by
  have e : orb a l m n = ∑ j ∈ range (n + 1), (lagC a l n j : ℂ) • GG ha (r2 ^ j * Yh l m) := by
    simp only [orb, RR, map_sum, map_smul, GG_solid]; /-> ⊢ ∑ x ∈ range (n + 1), lagC a l n x • (sph l m) (pgR (a / 2) (l + 2 * x)) = ∑ x ∈ range (n + 1), ↑(lagC a l n x) • (sph l m) (pgR (a / 2) (l + 2 * x)) -/ rfl
  have := Ham.sum (range (n + 1)) fun j => (GG_ham ha ((r2_hom.pow j).mul (Yh_hom l m))).smul (lagC a l n j)
  --> this : Ham (fun x => a ^ 2 * ‖x‖ ^ 2) (∑ i ∈ range (n + 1), ↑(lagC a l n i) • (GG ha) (r2 ^ i * Yh l m)) (∑ i ∈ range (n + 1), ↑(lagC a l n i) • ((a * (2 * ↑(2 * i + l) + 3)) • (GG ha) (r2 ^ i * Yh l m) - (GG ha) (lap (r2 ^ i * Yh l m))))
  rw [e]; convert this using 1
  --> ⊢ (a * (4 * ↑n + 2 * ↑l + 3)) • ∑ j ∈ range (n + 1), ↑(lagC a l n j) • (GG ha) (r2 ^ j * Yh l m) = ∑ i ∈ range (n + 1), ↑(lagC a l n i) • ((a * (2 * ↑(2 * i + l) + 3)) • (GG ha) (r2 ^ i * Yh l m) - (GG ha) (lap (r2 ^ i * Yh l m)))
  let F (j : ℕ) := (lagC a l n j : ℂ) • GG ha (lap (r2 ^ j * Yh l m))
  have s (j : ℕ) : F (j + 1) = (lagC a l n j * (4 * a * (j - n)) : ℂ) • GG ha (r2 ^ j * Yh l m) := by
    have : lagC a l n (j + 1) * (2 * (j + 1) * (2 * (j + 1) + 2 * l + 1)) = lagC a l n j * (4 * a * (j - n)) := by
      simp only [lagC, laguerre_succ]; field_simp; /-> ⊢ laguerre a l n j * (↑j - ↑n) * 2 ^ 2 * (2 * (↑j + 1 + ↑l) + 1) / √(lagNorm a l n) = laguerre a l n j * (↑j - ↑n) * ((↑l + ↑j) * 2 + 3) * 4 / √(lagNorm a l n) -/ ring
    simp only [F, lap_solid, map_smul, smul_smul, Nat.add_sub_cancel]; congr 1
    --> ⊢ ↑(lagC a l n (j + 1)) * (2 * ↑(j + 1) * (2 * ↑(j + 1) + 2 * ↑l + 1)) = ↑(lagC a l n j) * (4 * ↑a * (↑j - ↑n))
    simpa using congrArg Complex.ofReal this
  have t := sum_range_sub' F (n + 1)
  --> t : ∑ i ∈ range (n + 1), (F i - F (i + 1)) = F 0 - F (n + 1)
  rw [s n, show F 0 = 0 by simp [F, Yh, YY_lap]] at t
  --> t : … = 0 - (↑(lagC a l n n) * (4 * ↑a * (↑n - ↑n))) • (GG ha) (r2 ^ n * Yh l m)
  simp only [sub_self, mul_zero, zero_smul] at t
  --> t : ∑ i ∈ range (n + 1), (F i - F (i + 1)) = 0
  rw [← sub_eq_zero, smul_sum, ← sum_sub_distrib, ← t]
  --> ⊢ ∑ x ∈ range (n + 1), ((a * (4 * ↑n + 2 * ↑l + 3)) • ↑(lagC a l n x) • (GG ha) (r2 ^ x * Yh l m) - ↑(lagC a l n x) • ((a * (2 * ↑(2 * x + l) + 3)) • (GG ha) (r2 ^ x * Yh l m) - (GG ha) (lap (r2 ^ x * Yh l m)))) = ∑ i ∈ range (n + 1), (F i - F (i + 1))
  refine rcongr fun j _ => ?_
  --> j : ℕ;  x✝ : j < n + 1
  --> ⊢ (a * (4 * ↑n + 2 * ↑l + 3)) • ↑(lagC a l n j) • (GG ha) (r2 ^ j * Yh l m) - ↑(lagC a l n j) • ((a * (2 * ↑(2 * j + l) + 3)) • (GG ha) (r2 ^ j * Yh l m) - (GG ha) (lap (r2 ^ j * Yh l m))) = F j - F (j + 1)
  rw [s]; simp only [F, DF.rsmul]; /-> ⊢ ↑(a * (4 * ↑n + 2 * ↑l + 3)) • … - ↑(lagC a l n j) • (↑(a * (2 * ↑(2 * j + l) + 3)) • (GG ha) (r2 ^ j * Yh l m) - (GG ha) (lap (r2 ^ j * Yh l m))) = ↑(lagC a l n j) • (GG ha) (lap (r2 ^ j * Yh l m)) - (↑(lagC a l n j) * (4 * ↑a * (↑j - ↑n))) • (GG ha) (r2 ^ j * Yh l m) -/ match_scalars <;> ring

theorem solid_span {a : ℝ} (ha : 0 < a) (l n : ℕ) {V : Type*} [AddCommGroup V] [Module ℝ V] (S : Submodule ℝ V) (v : ℕ → V)
    (h : ∀ k ≤ n, ∑ j ∈ range (k + 1), lagC a l k j • v j ∈ S) : v n ∈ S := by
  induction n using Nat.strong_induction_on with
  | _ n ih =>
    --> ih : ∀ m < n, (∀ k ≤ m, ∑ j ∈ range (k + 1), lagC a l k j • v j ∈ S) → v m ∈ S
    have := h n le_rfl
    --> this : ∑ j ∈ range (n + 1), lagC a l n j • v j ∈ S
    rwa [sum_range_succ, S.add_mem_iff_right (sum_mem fun j hj => S.smul_mem _ (ih j (mem_range.1 hj) fun k hk => h k (by have := mem_range.1 hj; /-> this✝ : ∑ x ∈ range n, lagC a l n x • v x + lagC a l n n • v n ∈ S;  j : ℕ;  hj : j ∈ range n;  k : ℕ;  hk : k ≤ j;  this : j < n  ⊢ k ≤ n -/ omega))),
      S.smul_mem_iff] at this
    --> this : lagC a l n n • v n ∈ S  ⊢ lagC a l n n ≠ 0
    have p := rise_pos (c := l + 3 / 2) (by positivity) n; have := lagNorm_pos ha l n
    --> p : 0 < rise (↑l + 3 / 2) n;  this : 0 < lagNorm a l n
    rw [lagC, laguerre_eq _ _ _ _ le_rfl, Nat.choose_self]; /-> ⊢ ↑1 * (-1) ^ n * a ^ n / rise (↑l + 3 / 2) n / √(lagNorm a l n) ≠ 0 -/ positivity

open FourierTransform in
theorem fourier_inj {f : Space → ℂ} (hf : Integrable f) (h : ∀ w, 𝓕 f w = 0) : ∀ᵐ x, f x = 0 := …  -- left out, as it's proved elsewhere

theorem GG_dense {a : ℝ} (ha : 0 < a) (u : DF Space) {ε : ℝ} (hε : 0 < ε) : ∃ P, ‖u - GG ha P‖ < ε := by
  have : (LinearMap.range (toL2 ∘ₗ GG ha))ᗮ = ⊥ := by
    refine (Submodule.eq_bot_iff _).2 fun f hf => ?_
    --> f : ↥(Lp ℂ 2 volume);  hf : f ∈ (toL2 ∘ₗ GG ha).rangeᗮ  ⊢ f = 0
    have I {g : Space → ℂ} (h : Dec g) : Integrable fun x => g x * f x := h.memLp.integrable_mul (Lp.memLp f)
    have z (P) : ∫ x, GG ha P x * f x = 0 := by
      rw [← hf _ ⟨cj P, rfl⟩, L2.inner_def]; refine integral_congr_ae ?_
      --> ⊢ (fun x => ((GG ha) P) x * ↑↑f x) =ᵐ[volume] fun a_1 => ⟪↑↑((toL2 ∘ₗ GG ha) (cj P)) a_1, ↑↑f a_1⟫_ℂ
      filter_upwards [toL2_ae (GG ha (cj P))] with x h
      --> x : Space;  h : ↑↑(toL2 ((GG ha) (cj P))) x = ((GG ha) (cj P)) x
      --> ⊢ ((GG ha) P) x * ↑↑f x = ⟪↑↑((toL2 ∘ₗ GG ha) (cj P)) x, ↑↑f x⟫_ℂ
      simp [h, GG_apply, mul_comm]
    have := fourier_inj (I (Dec.gauss (half_pos ha)).ofReal) fun w => by
      --> w : Space  ⊢ FourierTransform.fourier (fun x => ↑(gs (a / 2) x) * ↑↑f x) w = 0
      let P : Poly := lin fun k => -2 * Real.pi * w k * Complex.I
      have e (x : Space) : ev x P = (-2 * Real.pi * ⟪x, w⟫_ℝ : ℝ) * Complex.I := by
        simp [P, lin, PiLp.inner_apply, Fin.sum_univ_three]; /-> ⊢ -(2 * ↑Real.pi * ↑(w.ofLp 0) * Complex.I * ↑(x.ofLp 0)) + -(2 * ↑Real.pi * ↑(w.ofLp 1) * Complex.I * ↑(x.ofLp 1)) + -(2 * ↑Real.pi * ↑(w.ofLp 2) * Complex.I * ↑(x.ofLp 2)) = -(2 * ↑Real.pi * (↑(w.ofLp 0) * ↑(x.ofLp 0) + ↑(w.ofLp 1) * ↑(x.ofLp 1) + ↑(w.ofLp 2) * ↑(x.ofLp 2)) * Complex.I) -/ ring
      have S (x : Space) := (NormedSpace.expSeries_div_hasSum_exp ‖ev x P‖).mul_right ‖gs (a / 2) x * f x‖
      --> S : ∀ (x : Space), HasSum (fun i => ‖(ev x) P‖ ^ i / ↑i.factorial * ‖↑(gs (a / 2) x) * ↑↑f x‖) (NormedSpace.exp ‖(ev x) P‖ * ‖↑(gs (a / 2) x) * ↑↑f x‖)
      have := hasSum_integral_of_dominated_convergence (μ := volume) (F := fun (n : ℕ) x => GG ha ((n.factorial : ℂ)⁻¹ • P ^ n) x * f x)
        (f := fun x => Complex.exp (ev x P) * (gs (a / 2) x * f x)) (fun n x => ‖ev x P‖ ^ n / n.factorial * ‖gs (a / 2) x * f x‖)
        (fun n => (I (DF.dec _)).1) (fun n => .of_forall fun x => le_of_eq (by simp [GG_apply]; ring)) (.of_forall fun x => (S x).summable) ?_
        (.of_forall fun x => by
          --> x : Space
          --> ⊢ HasSum (fun n => ((GG ha) ((↑n.factorial)⁻¹ • P ^ n)) x * ↑↑f x) (Complex.exp ((ev x) P) * (↑(gs (a / 2) x) * ↑↑f x))
          rw [Complex.exp_eq_exp_ℂ]
          --> ⊢ HasSum … (NormedSpace.exp ((ev x) P) * (↑(gs (a / 2) x) * ↑↑f x))
          exact ((NormedSpace.expSeries_div_hasSum_exp (ev x P)).mul_right _).congr_fun fun n => by simp [GG_apply]; /-> n : ℕ  ⊢ (↑n.factorial)⁻¹ * ((ev x) P ^ n * ↑(gs (a / 2) x)) * ↑↑f x = (ev x) P ^ n / ↑n.factorial * (↑(gs (a / 2) x) * ↑↑f x) -/ ring)
      --> this : HasSum (fun n => ∫ (a_1 : Space), ((GG ha) ((↑n.factorial)⁻¹ • P ^ n)) a_1 * ↑↑f a_1) (∫ (a_1 : Space), Complex.exp ((ev a_1) P) * (↑(gs (a / 2) a_1) * ↑↑f a_1))
      · simp only [z, e] at this
        --> this : HasSum (fun n => 0) (∫ (a_1 : Space), Complex.exp (↑(-2 * Real.pi * ⟪a_1, w⟫_ℝ) * Complex.I) * (↑(gs (a / 2) a_1) * ↑↑f a_1))
        rw [Real.fourier_eq']; /-> ⊢ ∫ (v : Space), Complex.exp (↑(-2 * Real.pi * ⟪v, w⟫_ℝ) * Complex.I) • (↑(gs (a / 2) v) * ↑↑f v) = 0 -/ exact this.unique hasSum_zero
      --> ⊢ Integrable (fun a_1 => ∑' (n : ℕ), ‖(ev a_1) P‖ ^ n / ↑n.factorial * ‖↑(gs (a / 2) a_1) * ↑↑f a_1‖) volume
      simp only [(S _).tsum_eq, ← Real.exp_eq_exp_ℝ]
      --> ⊢ Integrable (fun a_1 => Real.exp ‖(ev a_1) P‖ * ‖↑(gs (a / 2) a_1) * ↑↑f a_1‖) volume
      refine ((I (Dec.gauss (show 0 < a / 4 by positivity)).ofReal).norm.const_mul (Real.exp ((2 * Real.pi * ‖w‖) ^ 2 / a))).mono'
        ((ev_mod P).1.norm.exp.aestronglyMeasurable.mul (I (Dec.gauss (half_pos ha)).ofReal).1.norm) (.of_forall fun x => ?_)
      --> x : Space
      --> ⊢ ‖Real.exp ‖(ev x) P‖ * ‖↑(gs (a / 2) x) * ↑↑f x‖‖ ≤ Real.exp ((2 * Real.pi * ‖w‖) ^ 2 / a) * ‖↑(gs (a / 4) x) * ↑↑f x‖
      have b : ‖ev x P‖ ≤ 2 * Real.pi * (‖x‖ * ‖w‖) := by
        rw [e]; simp [abs_of_pos Real.pi_pos]; gcongr; /-> ⊢ |⟪x, w⟫_ℝ| ≤ ‖x‖ * ‖w‖ -/ exact abs_real_inner_le_norm _ _
      simp only [gs, norm_mul, Complex.norm_real, Real.norm_eq_abs, Real.abs_exp, abs_norm, ← mul_assoc, ← Real.exp_add]
      --> ⊢ Real.exp (‖(ev x) P‖ + -(a / 2) * ‖x‖ ^ 2) * ‖↑↑f x‖ ≤ Real.exp ((2 * Real.pi * ‖w‖) ^ 2 / a + -(a / 4) * ‖x‖ ^ 2) * ‖↑↑f x‖
      gcongr Real.exp ?_ * _
      --> ⊢ ‖(ev x) P‖ + -(a / 2) * ‖x‖ ^ 2 ≤ (2 * Real.pi * ‖w‖) ^ 2 / a + -(a / 4) * ‖x‖ ^ 2
      rw [← sub_le_iff_le_add, le_div_iff₀ ha]; /-> ⊢ (‖(ev x) P‖ + -(a / 2) * ‖x‖ ^ 2 - -(a / 4) * ‖x‖ ^ 2) * a ≤ (2 * Real.pi * ‖w‖) ^ 2 -/ nlinarith [sq_nonneg (2 * Real.pi * ‖w‖ - a * ‖x‖ / 2)]
    --> this : ∀ᵐ (x : Space), ↑(gs (a / 2) x) * ↑↑f x = 0
    exact Lp.eq_zero_iff_ae_eq_zero.2 (this.mono fun x h => by simpa [gs] using h)
  obtain ⟨_, ⟨P, rfl⟩, h⟩ := (Submodule.dense_iff_topologicalClosure_eq_top.2 (Submodule.topologicalClosure_eq_top_iff.2 this)).exists_dist_lt (toL2 u) hε
  --> P : Poly;  h : dist (toL2 u) ((toL2 ∘ₗ GG ha) P) < ε
  exact ⟨P, by rwa [← dist_eq_norm]⟩

theorem oscillator {a : ℝ} (ha : 0 < a) (B : ℕ) {u du} (h : Der u du) (o : ∀ l m n, l + 2 * n < B → ⟪orb a l m n, u⟫_ℂ = 0) :
    a * (2 * B + 3) * ⟪u, u⟫_ℝ ≤ energy (fun x => a ^ 2 * ‖x‖ ^ 2) u du := by
  let v (p : {p : ℕ × ℕ × ℕ // p.2.1 ≤ 2 * p.1}) := orb a p.1.1 p.1.2.1 p.1.2.2
  have hv : Orthonormal ℂ v := orthonormal_iff_ite.2 fun p q => by simp [v, orb_inner ha, Subtype.ext_iff, Prod.ext_iff, p.2]
  have sp (P) : GG ha P ∈ Submodule.span ℂ (Set.range v) := by
    rw [← sum_homogeneousComponent P, map_sum]
    --> ⊢ ∑ x ∈ range (totalDegree P + 1), (GG ha) ((homogeneousComponent x) P) ∈ Submodule.span ℂ (Set.range v)
    refine sum_mem fun d _ => (Submodule.span_le (p := (Submodule.span ℂ (Set.range v)).comap (GG ha))).2 ?_ (hom_mem (homogeneousComponent_isHomogeneous d P))
    --> d : ℕ;  x✝ : d ∈ range (totalDegree P + 1)
    --> ⊢ {P | ∃ l i j, l + 2 * j ≤ d ∧ P = r2 ^ j * Yh l i} ⊆ ↑(Submodule.comap (GG ha) (Submodule.span ℂ (Set.range v)))
    rintro _ ⟨l, m, j, -, rfl⟩
    --> l m j : ℕ  ⊢ r2 ^ j * Yh l m ∈ ↑(Submodule.comap (GG ha) (Submodule.span ℂ (Set.range v)))
    refine solid_span ha l j ((Submodule.span ℂ (Set.range v)).restrictScalars ℝ) (fun j => GG ha (r2 ^ j * Yh l m)) fun k _ => ?_
    --> k : ℕ;  x✝ : k ≤ j
    --> ⊢ ∑ j ∈ range (k + 1), lagC a l k j • (GG ha) (r2 ^ j * Yh l m) ∈ Submodule.restrictScalars ℝ (Submodule.span ℂ (Set.range v))
    simp only [GG_solid, ← map_smul, ← map_sum]
    --> ⊢ (sph l m) (∑ x ∈ range (k + 1), lagC a l k x • pgR (a / 2) (l + 2 * x)) ∈ …
    by_cases hm : m ≤ 2 * l
    --> hm : m ≤ 2 * l
    · exact Submodule.subset_span ⟨⟨(l, m, k), hm⟩, rfl⟩
    --> hm : ¬m ≤ 2 * l
    · rw [sph_out hm]; /-> ⊢ 0 ∈ Submodule.restrictScalars ℝ (Submodule.span ℂ (Set.range v)) -/ exact zero_mem _
  have hw : Mod fun x : Space => a ^ 2 * ‖x‖ ^ 2 := by fun_prop
  rw [← le_div_iff₀' (by positivity)]
  --> ⊢ ⟪u, u⟫_ℝ ≤ energy (fun x => a ^ 2 * ‖x‖ ^ 2) u du / (a * (2 * ↑B + 3))
  refine le_of_forall_pos_le_add fun ε hε => ?_
  --> ε : ℝ;  hε : 0 < ε  ⊢ ⟪u, u⟫_ℝ ≤ energy (fun x => a ^ 2 * ‖x‖ ^ 2) u du / (a * (2 * ↑B + 3)) + ε
  obtain ⟨P, hP⟩ := GG_dense ha u (Real.sqrt_pos.2 hε)
  --> P : Poly;  hP : ‖u - (GG ha) P‖ < √ε
  obtain ⟨c, hc⟩ := Finsupp.mem_span_range_iff_exists_finsupp.1 (sp P)
  --> c : { p // p.2.1 ≤ 2 * p.1 } →₀ ℂ;  hc : (c.sum fun i a => a • v i) = (GG ha) P
  rw [Real.lt_sqrt (norm_nonneg _), ← hc, ← real_inner_self_eq_norm_sq, real_inner_sub_sub_self, Finsupp.sum] at hP
  --> hP : ⟪u, u⟫_ℝ - 2 * ⟪u, ∑ a ∈ c.support, c a • v a⟫_ℝ + ⟪∑ a ∈ c.support, c a • v a, ∑ a ∈ c.support, c a • v a⟫_ℝ < ε
  obtain ⟨d, -, e⟩ := (Ham.sum c.support fun p => (orb_ham ha p.1.1 p.1.2.1 p.1.2.2).smul ⟪v p, u⟫_ℂ).complete hw h
  --> d : Fin 3 → DF Space
  have pos (u d) : 0 ≤ energy (fun x : Space => a ^ 2 * ‖x‖ ^ 2) u d :=
    add_nonneg (sum_nonneg fun _ _ => real_inner_self_nonneg) ((hasInt_mul hw u).2 ▸ integral_nonneg fun x => mul_nonneg (by positivity) (Complex.normSq_nonneg _))
  replace e := (pos _ _).trans_eq e
  --> e : 0 ≤ energy (fun x => a ^ 2 * ‖x‖ ^ 2) u du - 2 * ⟪u, ∑ i ∈ c.support, ⟪v i, u⟫_ℂ • (a * (4 * ↑(↑i).2.2 + 2 * ↑(↑i).1 + 3)) • orb a (↑i).1 (↑i).2.1 (↑i).2.2⟫_ℝ + ⟪∑ i ∈ c.support, ⟪v i, u⟫_ℂ • orb a (↑i).1 (↑i).2.1 (↑i).2.2, ∑ i ∈ c.support, ⟪v i, u⟫_ℂ • (a * (4 * ↑(↑i).2.2 + 2 * ↑(↑i).1 + 3)) • orb a (↑i).1 (↑i).2.1 (↑i).2.2⟫_ℝ
  simp only [DF.rsmul, smul_smul, show ∀ p : {p : ℕ × ℕ × ℕ // p.2.1 ≤ 2 * p.1}, orb a p.1.1 p.1.2.1 p.1.2.2 = v p from fun _ => rfl] at e
  --> e : 0 ≤ … - 2 * ⟪u, ∑ x ∈ c.support, (⟪v x, u⟫_ℂ * ↑(a * (4 * ↑(↑x).2.2 + 2 * ↑(↑x).1 + 3))) • v x⟫_ℝ + ⟪∑ x ∈ c.support, ⟪v x, u⟫_ℂ • v x, ∑ x ∈ c.support, (⟪v x, u⟫_ℂ * ↑(a * (4 * ↑(↑x).2.2 + 2 * ↑(↑x).1 + 3))) • v x⟫_ℝ
  rw [rinner u (∑ _ ∈ _, _), rinner (∑ _ ∈ _, _), hv.inner_sum, inner_sum, Complex.re_sum, Complex.re_sum] at e hP
  --> hP : ⟪u, u⟫_ℝ - 2 * ∑ i ∈ c.support, (⟪u, c i • v i⟫_ℂ).re + ∑ i ∈ c.support, ((starRingEnd ℂ) (c i) * c i).re < ε
  --> e : 0 ≤ … - 2 * ∑ i ∈ c.support, (⟪u, (⟪v i, u⟫_ℂ * ↑(a * (4 * ↑(↑i).2.2 + 2 * ↑(↑i).1 + 3))) • v i⟫_ℂ).re + ∑ i ∈ c.support, ((starRingEnd ℂ) ⟪v i, u⟫_ℂ * (⟪v i, u⟫_ℂ * ↑(a * (4 * ↑(↑i).2.2 + 2 * ↑(↑i).1 + 3)))).re
  have key := sum_le_sum (s := c.support) fun p _ => show a * (2 * B + 3) * (2 * (⟪u, c p • v p⟫_ℂ).re - (conj (c p) * c p).re) ≤
      2 * (⟪u, (⟪v p, u⟫_ℂ * (a * (4 * p.1.2.2 + 2 * p.1.1 + 3) : ℝ)) • v p⟫_ℂ).re -
      (conj ⟪v p, u⟫_ℂ * (⟪v p, u⟫_ℂ * (a * (4 * p.1.2.2 + 2 * p.1.1 + 3) : ℝ))).re by
    rw [inner_smul_right, inner_smul_right, ← inner_conj_symm u]
    --> ⊢ a * (2 * ↑B + 3) * (2 * (c p * (starRingEnd ℂ) ⟪v p, u⟫_ℂ).re - ((starRingEnd ℂ) (c p) * c p).re) ≤ 2 * (⟪v p, u⟫_ℂ * … * (starRingEnd ℂ) ⟪v p, u⟫_ℂ).re - …
    have : a * (2 * B + 3) * Complex.normSq ⟪v p, u⟫_ℂ ≤ a * (4 * p.1.2.2 + 2 * p.1.1 + 3) * Complex.normSq ⟪v p, u⟫_ℂ := by
      by_cases k : p.1.1 + 2 * p.1.2.2 < B
      --> k : (↑p).1 + 2 * (↑p).2.2 < B
      · simp [v, o _ _ _ k]
      --> k : ¬(↑p).1 + 2 * (↑p).2.2 < B
      · have := Complex.normSq_nonneg ⟪v p, u⟫_ℂ; gcongr a * ?_ * _; norm_cast; /-> this : 0 ≤ Complex.normSq ⟪v p, u⟫_ℂ  ⊢ 2 * B + 3 ≤ 4 * (↑p).2.2 + 2 * (↑p).1 + 3 -/ omega
    have q : 0 ≤ a * (2 * B + 3) * Complex.normSq (⟪v p, u⟫_ℂ - c p) := mul_nonneg (by positivity) (Complex.normSq_nonneg _)
    generalize ⟪v p, u⟫_ℂ = z at this q ⊢
    --> z : ℂ
    --> this : a * (2 * ↑B + 3) * Complex.normSq z ≤ a * (4 * ↑(↑p).2.2 + 2 * ↑(↑p).1 + 3) * Complex.normSq z
    --> q : 0 ≤ a * (2 * ↑B + 3) * Complex.normSq (z - c p)
    --> ⊢ a * (2 * ↑B + 3) * (2 * (c p * (starRingEnd ℂ) z).re - ((starRingEnd ℂ) (c p) * c p).re) ≤ 2 * (z * … * (starRingEnd ℂ) z).re - ((starRingEnd ℂ) z * (z * …)).re
    simp [Complex.normSq_apply] at this q ⊢; linarith
  --> key : ∑ i ∈ c.support, a * (2 * ↑B + 3) * (2 * (⟪u, c i • v i⟫_ℂ).re - ((starRingEnd ℂ) (c i) * c i).re) ≤ ∑ i ∈ c.support, (2 * (⟪u, (⟪v i, u⟫_ℂ * ↑(a * (4 * ↑(↑i).2.2 + 2 * ↑(↑i).1 + 3))) • v i⟫_ℂ).re - ((starRingEnd ℂ) ⟪v i, u⟫_ℂ * (⟪v i, u⟫_ℂ * ↑(a * (4 * ↑(↑i).2.2 + 2 * ↑(↑i).1 + 3)))).re)
  simp only [← mul_sum, sum_sub_distrib] at key
  --> key : a * (2 * ↑B + 3) * (2 * ∑ i ∈ c.support, (⟪u, c i • v i⟫_ℂ).re - ∑ x ∈ c.support, ((starRingEnd ℂ) (c x) * c x).re) ≤ 2 * ∑ i ∈ c.support, … - ∑ x ∈ c.support, ((starRingEnd ℂ) ⟪v x, u⟫_ℂ * (⟪v x, u⟫_ℂ * ↑(a * (4 * ↑(↑x).2.2 + 2 * ↑(↑x).1 + 3)))).re
  have q : 0 < a * (2 * B + 3) := by positivity
  rw [← sub_le_iff_le_add, le_div_iff₀' q]; /-> ⊢ a * (2 * ↑B + 3) * (⟪u, u⟫_ℝ - ε) ≤ energy (fun x => a ^ 2 * ‖x‖ ^ 2) u du -/ linarith [mul_lt_mul_of_pos_left hP q]
end

/-- The oscillator inequality, damped so that it stays useful far away. -/
theorem kinetic_cutoff (h0 : 0 ≤ damp) (h1 : damp < om) {u du} (h : Der u du) (o : ∀ l m n, l + 2 * n < nb → ⟪orb om l m n, u⟫_ℂ = 0) :
    ⟪u, mulR (fun x => (cutoff 0 + cutoff 1 * ‖x‖ ^ 2) * gs damp x) u⟫_ℝ ≤ ∑ k, ⟪du k, du k⟫_ℝ := by
  have ha : 0 < om - damp := by linarith
  have ho : 0 < om := by linarith
  have g : Mod (gs (damp / 2) : Space → ℝ) := .gauss (by positivity)
  have key := oscillator ha nb (u := mulR (gs (damp / 2)) u) (du := fun k => mulR (gs (damp / 2)) (du k - damp • mulR (fun x : Space => x k) u))
    (fun k x => by
      --> k : Fin 3;  x : Space
      --> ⊢ HasDerivAt (fun t => ((mulR (gs (damp / 2))) u) (x + t • ax k)) (((fun k => (mulR (gs (damp / 2))) (du k - damp • (mulR fun x => x.ofLp k) u)) k) x) 0
      simp only [mulR_apply g]
      --> ⊢ HasDerivAt (fun t => ↑(gs (damp / 2) (x + t • ax k)) * u (x + t • ax k)) (↑(gs (damp / 2) x) * … x) 0
      exact ((gs_deriv _ x k).ofReal_comp.fun_mul (h k x)).congr_deriv (by simp [mulR_apply (coord_mod k)]; /-> ⊢ -(2 * (↑damp / 2) * ↑(x.ofLp k) * ↑(gs (damp / 2) x) * u x) + ↑(gs (damp / 2) x) * (du k) x = ↑(gs (damp / 2) x) * ((du k) x - ↑damp * (↑(x.ofLp k) * u x)) -/ ring))
    (fun l m n hn => by
      --> l m n : ℕ;  hn : l + 2 * n < nb  ⊢ ⟪orb (om - damp) l m n, (mulR (gs (damp / 2))) u⟫_ℂ = 0
      simp only [orb, RR, map_sum, map_smul, sum_inner, DF.rsmul, inner_smul_left]
      --> ⊢ ∑ x ∈ range (n + 1), (starRingEnd ℂ) ↑(lagC (om - damp) l n x) * ⟪(sph l m) (pgR ((om - damp) / 2) (l + 2 * x)), (mulR (gs (damp / 2))) u⟫_ℂ = 0
      refine rzero fun j hj => mul_eq_zero_of_right _ ?_
      --> j : ℕ;  hj : j < n + 1
      --> ⊢ ⟪(sph l m) (pgR ((om - damp) / 2) (l + 2 * j)), (mulR (gs (damp / 2))) u⟫_ℂ = 0
      have := solid_span ho l j ((LinearMap.ker (innerₛₗ ℂ u)).restrictScalars ℝ) (fun j => sph l m (pgR (om / 2) (l + 2 * j))) fun k hk => by
        --> k : ℕ;  hk : k ≤ j
        --> ⊢ ∑ j ∈ range (k + 1), lagC om l k j • (sph l m) (pgR (om / 2) (l + 2 * j)) ∈ Submodule.restrictScalars ℝ ((innerₛₗ ℂ) u).ker
        simp only [← map_smul, ← map_sum]; /-> ⊢ (sph l m) (∑ x ∈ range (k + 1), lagC om l k x • pgR (om / 2) (l + 2 * x)) ∈ … -/ exact inner_eq_zero_symm.1 (o l m k (by omega))
      --> this : (sph l m) (pgR (om / 2) (l + 2 * j)) ∈ Submodule.restrictScalars ℝ ((innerₛₗ ℂ) u).ker
      rw [← inner_eq_zero_symm.1 (show ⟪u, _⟫_ℂ = 0 from this), inner_eq, inner_eq]; congr 1; ext x
      --> x : Space
      --> ⊢ (starRingEnd ℂ) (((sph l m) (pgR ((om - damp) / 2) (l + 2 * j))) x) * ((mulR (gs (damp / 2))) u) x = (starRingEnd ℂ) (((sph l m) (pgR (om / 2) (l + 2 * j))) x) * u x
      simp only [sph_apply, pgR_apply (half_pos ha), pgR_apply (half_pos ho), mulR_apply g, map_mul, Complex.conj_ofReal]
      --> ⊢ (starRingEnd ℂ) (yy l m x) * ↑(pg ((om - damp) / 2) (l + 2 * j) ‖x‖) * (↑(gs (damp / 2) x) * u x) = (starRingEnd ℂ) (yy l m x) * ↑(pg (om / 2) (l + 2 * j) ‖x‖) * u x
      rw [show pg (om / 2) (l + 2 * j) ‖x‖ = pg ((om - damp) / 2) (l + 2 * j) ‖x‖ * gs (damp / 2) x by
        simp only [pg, gs, mul_assoc, ← Real.exp_add]; /-> ⊢ ‖x‖ ^ (l + 2 * j) * Real.exp (-(om / 2) * ‖x‖ ^ 2) = ‖x‖ ^ (l + 2 * j) * Real.exp (-((om - damp) / 2) * ‖x‖ ^ 2 + -(damp / 2) * ‖x‖ ^ 2) -/ ring_nf]
      --> ⊢ … = (starRingEnd ℂ) (yy l m x) * ↑(pg ((om - damp) / 2) (l + 2 * j) ‖x‖ * gs (damp / 2) x) * u x
      push_cast; /-> ⊢ … = (starRingEnd ℂ) (yy l m x) * (↑(pg ((om - damp) / 2) (l + 2 * j) ‖x‖) * ↑(gs (damp / 2) x)) * u x -/ ring)
  --> key : (om - damp) * (2 * ↑nb + 3) * ⟪(mulR (gs (damp / 2))) u, (mulR (gs (damp / 2))) u⟫_ℝ ≤ energy (fun x => (om - damp) ^ 2 * ‖x‖ ^ 2) ((mulR (gs (damp / 2))) u) fun k => (mulR (gs (damp / 2))) (du k - damp • (mulR fun x => x.ofLp k) u)
  have D (u v : DF Space) := (hasInt_inner u v).1
  --> D : ∀ (u v : DF Space), Dec fun x => ((starRingEnd ℂ) (u x) * v x).re
  have gd : Mod (gs damp : Space → ℝ) := .gauss h0
  have parts (k : Fin 3) : HasInt (fun x : Space => (1 - 2 * damp * x k ^ 2) * gs damp x * (conj (u x) * u x).re + 2 * x k * gs damp x * (conj (u x) * du k x).re) 0 := by
    have d := ((((Mod.const 1).sub ((Mod.const (2 * damp)).mul ((coord_mod k).pow 2))).mul gd).dec (D u u)).add ((((Mod.const 2).mul (coord_mod k)).mul gd).dec (D u (du k)))
    --> d : Dec fun x => (1 - 2 * damp * x.ofLp k ^ 2) * gs damp x * ((starRingEnd ℂ) (u x) * u x).re + 2 * x.ofLp k * gs damp x * ((starRingEnd ℂ) (u x) * (du k) x).re
    refine ⟨d, int_deriv (v := ax k) (((coord_mod k).mul gd).dec (D u u)) d fun x => ?_⟩
    --> x : Space
    --> ⊢ HasLineDerivAt ℝ (fun x => x.ofLp k * gs damp x * ((starRingEnd ℂ) (u x) * u x).re) (… + …) x (ax k)
    exact (((coord_deriv x k k).fun_mul (gs_deriv damp x k)).fun_mul
      (Complex.reCLM.hasFDerivAt.comp_hasDerivAt _ ((h k x).star.fun_mul (h k x)))).congr_deriv (by simp; /-> ⊢ (gs damp x + -(x.ofLp k * (2 * damp * x.ofLp k * gs damp x))) * ((u x).re * (u x).re + (u x).im * (u x).im) + x.ofLp k * gs damp x * (((du k) x).re * (u x).re + ((du k) x).im * (u x).im + ((u x).re * ((du k) x).re + (u x).im * ((du k) x).im)) = … * ((u x).re * (u x).re + (u x).im * (u x).im) + 2 * x.ofLp k * gs damp x * ((u x).re * ((du k) x).re + (u x).im * ((du k) x).im) -/ ring)
  have := ((((HasInt.sum univ fun k _ => hasInt_sq (mulR (gs (damp / 2)) (du k - damp • mulR (fun x : Space => x k) u))).add
    (hasInt_mul (w := fun x : Space => (om - damp) ^ 2 * ‖x‖ ^ 2) (by fun_prop) (mulR (gs (damp / 2)) u))).add
    (hasInt_mul (w := fun x : Space => (cutoff 0 + cutoff 1 * ‖x‖ ^ 2) * gs damp x) (.mul (by fun_prop) gd) u)).add ((HasInt.sum univ fun k _ => parts k).cmul damp)).le
    ((HasInt.sum univ fun k _ => hasInt_sq (du k)).add ((hasInt_sq (mulR (gs (damp / 2)) u)).cmul ((om - damp) * (2 * nb + 3)))) fun x => by
      --> x : Space  ⊢ (long)
      have e : gs damp x = gs (damp / 2) x * gs (damp / 2) x := by rw [← gs_add, add_halves]
      have l : gs damp x ≤ 1 := by simp [gs]; /-> ⊢ 0 ≤ damp * ‖x‖ ^ 2 -/ positivity
      have := mul_le_mul_of_nonneg_right l (sum_nonneg (s := univ) fun k _ => Complex.normSq_nonneg (du k x))
      --> this : gs damp x * ∑ i, Complex.normSq ((du i) x) ≤ 1 * ∑ i, Complex.normSq ((du i) x)  ⊢ (long)
      simp [e, mulR_apply g, mulR_apply (coord_mod _), Fin.sum_univ_three, Complex.normSq_apply, cutoff, EuclideanSpace.norm_sq_eq] at this ⊢
      linarith
  simp only [energy, sum_const_zero] at key this; /-> key : … ≤ ∑ x, ⟪(mulR (gs (damp / 2))) (du x - damp • (mulR fun x_1 => x_1.ofLp x) u), (mulR (gs (damp / 2))) (du x - damp • (mulR fun x_1 => x_1.ofLp x) u)⟫_ℝ + ⟪(mulR (gs (damp / 2))) u, (mulR fun x => (om - damp) ^ 2 * ‖x‖ ^ 2) ((mulR (gs (damp / 2))) u)⟫_ℝ -/ linarith

/-! ## The pointwise inequalities, from their checks on grids -/

theorem ballR_eq : ballR = radius := by
  rw [ballR, radius, Real.rpow_def_of_pos (by norm_num), mul_one_div, show seitz = seitzRadius by norm_num [seitz, seitzRadius]]; /-> ⊢ seitzRadius * Real.exp (Real.log ↑nel / 3) = seitzRadius * Real.exp (Real.log ↑electrons / 3) -/ rfl
theorem ballR_pos : 0 < ballR := by unfold ballR seitz; /-> ⊢ 0 < 3 * Real.exp (Real.log ↑nel / 3) -/ positivity
theorem ball_eq (x : Space) : background x = ball ‖x‖ := by
  have := ballR_pos
  --> this : 0 < ballR
  rw [background, ← ballR_eq, ball, bgA, bgB, show electrons = nel from rfl]; /-> ⊢ (if ‖x‖ ≤ ballR then ↑nel * (3 * ballR ^ 2 - ‖x‖ ^ 2) / (2 * ballR ^ 3) else ↑nel / ‖x‖) = if ‖x‖ ≤ ballR then 3 * ↑nel / (2 * ballR) - ↑nel / (2 * ballR ^ 3) * ‖x‖ ^ 2 else ↑nel / ‖x‖ -/ split_ifs <;> field_simp
theorem ball_anti {r s : ℝ} (hr : 0 ≤ r) (h : r ≤ s) : ball s ≤ ball r := by
  have R := ballR_pos
  --> R : 0 < ballR
  have B : 0 ≤ bgB := by unfold bgB; /-> ⊢ 0 ≤ ↑nel / (2 * ballR ^ 3) -/ positivity
  unfold ball; split_ifs with a b b
  --> a : s ≤ ballR;  b : r ≤ ballR  ⊢ bgA - bgB * s ^ 2 ≤ bgA - bgB * r ^ 2
  · gcongr
  --> a : s ≤ ballR;  b : ¬r ≤ ballR  ⊢ bgA - bgB * s ^ 2 ≤ ↑nel / r
  · linarith
  --> a : ¬s ≤ ballR;  b : r ≤ ballR  ⊢ ↑nel / s ≤ bgA - bgB * r ^ 2
  · calc nel / s ≤ nel / ballR := by gcongr; /-> ⊢ ballR ≤ s -/ linarith
      _ = bgA - bgB * ballR ^ 2 := by unfold bgA bgB; field_simp; /-> ⊢ ↑nel * 2 = ↑nel * (3 - 1) -/ ring
      _ ≤ _ := by gcongr
  --> a : ¬s ≤ ballR;  b : ¬r ≤ ballR  ⊢ ↑nel / s ≤ ↑nel / r
  · gcongr; /-> ⊢ 0 < r -/ linarith
theorem ball_mod : Mod fun x : Space => ball ‖x‖ := by
  refine .bdd (Measurable.ite (measurableSet_le measurable_norm measurable_const) (by fun_prop) (by fun_prop)) (ball 0) fun x => ?_
  --> x : Space  ⊢ ‖ball ‖x‖‖ ≤ ball 0
  have R := ballR_pos
  --> R : 0 < ballR
  rw [Real.norm_of_nonneg]; /-> ⊢ ball ‖x‖ ≤ ball 0 -/ exact ball_anti le_rfl (norm_nonneg _)
  --> ⊢ 0 ≤ ball ‖x‖
  refine le_trans ?_ (ball_anti (s := ‖x‖ + 2 * ballR) (norm_nonneg _) (by linarith))
  --> ⊢ 0 ≤ ball (‖x‖ + 2 * ballR)
  rw [ball, if_neg (by linarith [norm_nonneg x])]; /-> ⊢ 0 ≤ ↑nel / (‖x‖ + 2 * ballR) -/ positivity

def fam (k f : ℕ) (s : ℝ) : ℝ := ∑ t ∈ range (famT f), ∑ j ∈ range (famJ f), der k f t j * (s ^ j * Real.exp (-famE f t * s))
theorem fam_deriv (k f : ℕ) (s : ℝ) : HasDerivAt (fam k f) (fam (k + 1) f s) s := by
  refine HasDerivAt.fun_sum fun t ht => (HasDerivAt.fun_sum fun j _ =>
    ((hasDerivAt_pow j s).fun_mul ((hasDerivAt_id' s).const_mul (-famE f t)).exp).const_mul (der k f t j)).congr_deriv ?_
  --> t : ℕ;  ht : t ∈ range (famT f)
  --> ⊢ ∑ i ∈ range (famJ f), der k f t i * (↑i * s ^ (i - 1) * Real.exp (-famE f t * s) + s ^ i * (Real.exp (-famE f t * s) * (-famE f t * 1))) = ∑ j ∈ range (famJ f), der (k + 1) f t j * (s ^ j * Real.exp (-famE f t * s))
  have := sum_range_sub' (fun j => der k f t j * (j * s ^ (j - 1) * Real.exp (-famE f t * s))) (famJ f)
  --> this : ∑ i ∈ range (famJ f), (der k f t i * (↑i * s ^ (i - 1) * Real.exp (-famE f t * s)) - der k f t (i + 1) * (↑(i + 1) * s ^ (i + 1 - 1) * Real.exp (-famE f t * s))) = der k f t 0 * (↑0 * s ^ (0 - 1) * Real.exp (-famE f t * s)) - der k f t (famJ f) * (↑(famJ f) * s ^ (famJ f - 1) * Real.exp (-famE f t * s))
  rw [show der k f t (famJ f) = 0 by rw [der]; simp] at this
  --> this : ∑ i ∈ range (famJ f), (der k f t i * (↑i * s ^ (i - 1) * Real.exp (-famE f t * s)) - der k f t (i + 1) * (↑(i + 1) * s ^ (i + 1 - 1) * Real.exp (-famE f t * s))) = der k f t 0 * (↑0 * s ^ (0 - 1) * Real.exp (-famE f t * s)) - 0 * (↑(famJ f) * s ^ (famJ f - 1) * Real.exp (-famE f t * s))
  rw [← sub_eq_zero, ← sum_sub_distrib]
  --> ⊢ ∑ x ∈ range (famJ f), (der k f t x * (↑x * s ^ (x - 1) * Real.exp (-famE f t * s) + s ^ x * …) - der (k + 1) f t x * (s ^ x * Real.exp (-famE f t * s))) = 0
  refine (rcongr fun j hj => ?_).trans (this.trans (by simp))
  --> j : ℕ;  hj : j < famJ f
  --> ⊢ der k f t j * (↑j * s ^ (j - 1) * Real.exp (-famE f t * s) + s ^ j * …) - der (k + 1) f t j * (s ^ j * Real.exp (-famE f t * s)) = der k f t j * (↑j * s ^ (j - 1) * Real.exp (-famE f t * s)) - der k f t (j + 1) * (↑(j + 1) * s ^ (j + 1 - 1) * Real.exp (-famE f t * s))
  rw [der.eq_1 (k + 1)]; simp [hj, mem_range.1 ht]; /-> ⊢ der k f t j * (↑j * s ^ (j - 1) * Real.exp (-(famE f t * s)) + -(s ^ j * (Real.exp (-(famE f t * s)) * famE f t))) - ((↑j + 1) * der k f t (j + 1) - famE f t * der k f t j) * (s ^ j * Real.exp (-(famE f t * s))) = der k f t j * (↑j * s ^ (j - 1) * Real.exp (-(famE f t * s))) - der k f t (j + 1) * ((↑j + 1) * s ^ j * Real.exp (-(famE f t * s))) -/ ring

section
variable [Fact Facts]
theorem fieldE_pos {k : ℕ} (h : k < nc) : 0 < fieldE k := by
  obtain ⟨a, b⟩ := fact_clouds k h; unfold fieldE; /-> a : 0 < cloudE k;  b : 0 < modeE k  ⊢ 0 < cloudE k * modeE k / (cloudE k + modeE k) -/ positivity
theorem famE_nonneg (f t : ℕ) : 0 ≤ famE f t := by
  unfold famE famT; split_ifs <;> try rfl
  --> h✝² : f = 0;  h✝¹ : t < nc + 1;  h✝ : t = 0  ⊢ 0 ≤ damp
  exacts [fact_pos.2.1, (fieldE_pos (by omega)).le, (half_pos (fact_clouds t ‹_›).1).le, fact_inv t ‹_›]

theorem lower_le (f : ℕ) {s u x : ℝ} (hs : 0 ≤ s) (hx : x ∈ Set.Icc s u) : lower f s u ≤ fam 0 f x := by
  have step (k : ℕ) (B : ℝ) (h : ∀ x ∈ Set.Icc s u, |fam (k + 1) f x| ≤ B) (x) (hx : x ∈ Set.Icc s u) : |fam k f x - fam k f s| ≤ (u - s) * B := by
    refine (norm_image_sub_le_of_norm_deriv_le_segment' (fun y _ => (fam_deriv k f y).hasDerivWithinAt) (fun y hy => h y ⟨hy.1, hy.2.le⟩) x hx).trans ?_
    --> ⊢ B * (x - s) ≤ (u - s) * B
    nlinarith [(abs_nonneg _).trans (h x hx), hx.2]
  have key (n k : ℕ) : ∀ x ∈ Set.Icc s u, |fam k f x| ≤ ∑ i ∈ range n, |fam (k + i) f s| * (u - s) ^ i +
      (u - s) ^ n * ∑ t ∈ range (famT f), ∑ j ∈ range (famJ f), |der (k + n) f t j| * (u ^ j * Real.exp (-famE f t * s)) := by
    induction n generalizing k with
    | zero =>
      --> ⊢ ∀ x ∈ Set.Icc s u, |fam k f x| ≤ ∑ i ∈ range 0, |fam (k + i) f s| * (u - s) ^ i + (u - s) ^ 0 * ∑ t ∈ range (famT f), ∑ j ∈ range (famJ f), |der (k + 0) f t j| * (u ^ j * Real.exp (-famE f t * s))
      intro x hx
      --> hx✝ : x✝ ∈ Set.Icc s u
      simp only [range_zero, sum_empty, pow_zero, one_mul, zero_add, add_zero]
      --> ⊢ |fam k f x| ≤ ∑ x ∈ range (famT f), ∑ x_1 ∈ range (famJ f), |der k f x x_1| * (u ^ x_1 * Real.exp (-famE f x * s))
      refine (abs_sum_le_sum_abs _ _).trans (sum_le_sum fun t ht => (abs_sum_le_sum_abs _ _).trans (sum_le_sum fun j _ => ?_))
      --> hx✝ : x✝¹ ∈ Set.Icc s u;  t : ℕ;  ht : t ∈ range (famT f);  j : ℕ;  x✝ : j ∈ range (famJ f)
      --> ⊢ |der k f t j * (x ^ j * Real.exp (-famE f t * x))| ≤ |der k f t j| * (u ^ j * Real.exp (-famE f t * s))
      have x0 := hs.trans hx.1; have u0 := x0.trans hx.2
      --> x0 : 0 ≤ x;  u0 : 0 ≤ u
      rw [abs_mul, abs_of_nonneg (a := _ * _) (by positivity)]; gcongr _ * (?_ ^ _ * Real.exp ?_)
      --> ⊢ x ≤ u
      exacts [hx.2, by nlinarith [famE_nonneg f t, hx.1]]
    | succ n ih =>
      --> ih : ∀ (k : ℕ), ∀ x ∈ Set.Icc s u, |fam k f x| ≤ ∑ i ∈ range n, |fam (k + i) f s| * (u - s) ^ i + (u - s) ^ n * ∑ t ∈ range (famT f), ∑ j ∈ range (famJ f), |der (k + n) f t j| * (u ^ j * Real.exp (-famE f t * s))
      --> ⊢ ∀ x ∈ Set.Icc s u, |fam k f x| ≤ ∑ i ∈ range (n + 1), |fam (k + i) f s| * (u - s) ^ i + (u - s) ^ (n + 1) * ∑ t ∈ range (famT f), ∑ j ∈ range (famJ f), |der (k + (n + 1)) f t j| * (u ^ j * Real.exp (-famE f t * s))
      intro x hx
      --> hx✝ : x✝ ∈ Set.Icc s u
      have := (abs_sub_abs_le_abs_sub _ _).trans (step k _ (ih (k + 1)) x hx)
      --> this : |fam k f x| - |fam k f s| ≤ (u - s) * (∑ i ∈ range n, |fam (k + 1 + i) f s| * (u - s) ^ i + (u - s) ^ n * ∑ t ∈ range (famT f), ∑ j ∈ range (famJ f), |der (k + 1 + n) f t j| * (u ^ j * Real.exp (-famE f t * s)))
      simp only [sum_range_succ', pow_succ, ← mul_assoc |fam _ _ _|, ← sum_mul, add_right_comm k 1, ← add_assoc k, add_zero] at this ⊢
      --> this : |fam k f x| - |fam k f s| ≤ (u - s) * (∑ x ∈ range n, |fam (k + x + 1) f s| * (u - s) ^ x + (u - s) ^ n * ∑ x ∈ range (famT f), ∑ x_1 ∈ range (famJ f), |der (k + n + 1) f x x_1| * (u ^ x_1 * Real.exp (-famE f x * s)))
      --> ⊢ |fam k f x| ≤ (∑ i ∈ range n, |fam (k + i + 1) f s| * (u - s) ^ i) * (u - s) + |fam k f s| * (u - s) ^ 0 + (u - s) ^ n * (u - s) * ∑ x ∈ range (famT f), ∑ x_1 ∈ range (famJ f), |der (k + n + 1) f x x_1| * (u ^ x_1 * Real.exp (-famE f x * s))
      linarith
  exact sub_le_comm.1 (abs_sub_le_iff.1 (step 0 _ (key order 1) x hx)).2

theorem beyond_le (f : ℕ) {s x : ℝ} (hs : 0 ≤ s) (hx : s ≤ x) (h : ∀ t < famT f, ∀ j < famJ f, j ≤ famE f t * s) : beyond f s ≤ fam 0 f x := by
  refine sum_le_sum fun t ht => sum_le_sum fun j hj => ?_
  --> t : ℕ;  ht : t ∈ range (famT f);  j : ℕ;  hj : j ∈ range (famJ f)
  --> ⊢ (if j = 0 ∧ famE f t = 0 then der 0 f t j else -|der 0 f t j| * (s ^ j * Real.exp (-famE f t * s))) ≤ der 0 f t j * (x ^ j * Real.exp (-famE f t * x))
  split_ifs with k
  --> k : j = 0 ∧ famE f t = 0  ⊢ der 0 f t j ≤ der 0 f t j * (x ^ j * Real.exp (-famE f t * x))
  · simp [k]
  --> k : ¬(j = 0 ∧ famE f t = 0)
  --> ⊢ -|der 0 f t j| * (s ^ j * Real.exp (-famE f t * s)) ≤ der 0 f t j * (x ^ j * Real.exp (-famE f t * x))
  have x0 := hs.trans hx; have e := famE_nonneg f t; replace h := h t (mem_range.1 ht) j (mem_range.1 hj)
  --> x0 : 0 ≤ x;  e : 0 ≤ famE f t;  h : ↑j ≤ famE f t * s
  have : x ^ j * Real.exp (-famE f t * x) ≤ s ^ j * Real.exp (-famE f t * s) := by
    rcases hs.eq_or_lt with rfl | hs
    --> hs : 0 ≤ 0;  hx : 0 ≤ x;  h : ↑j ≤ famE f t * 0
    --> ⊢ x ^ j * Real.exp (-famE f t * x) ≤ 0 ^ j * Real.exp (-famE f t * 0)
    · obtain rfl : j = 0 := by simpa using h
      --> ⊢ x ^ 0 * Real.exp (-famE f t * x) ≤ 0 ^ 0 * Real.exp (-famE f t * 0)
      simp; /-> ⊢ 0 ≤ famE f t * x -/ positivity
    --> hs : 0 < s
    obtain ⟨y, rfl⟩ : ∃ y, x = s * (y + 1) := ⟨x / s - 1, by field_simp; /-> ⊢ x = x - s + s -/ ring⟩
    --> ⊢ (s * (y + 1)) ^ j * Real.exp (-famE f t * (s * (y + 1))) ≤ s ^ j * Real.exp (-famE f t * s)
    have y0 : 0 ≤ y := by nlinarith
    calc _ ≤ (s * Real.exp y) ^ j * Real.exp (-famE f t * (s * (y + 1))) := by gcongr; /-> ⊢ y + 1 ≤ Real.exp y -/ exact Real.add_one_le_exp y
      _ ≤ _ := by rw [mul_pow, mul_assoc, ← Real.exp_nat_mul, ← Real.exp_add]; gcongr; /-> ⊢ ↑j * y + -famE f t * (s * (y + 1)) ≤ -famE f t * s -/ nlinarith
  nlinarith [abs_nonneg (der 0 f t j), neg_abs_le (der 0 f t j), show 0 ≤ x ^ j * Real.exp (-famE f t * x) by positivity]

theorem grid_nonneg (g i : ℕ) : 0 ≤ grid g i := by unfold grid; /-> ⊢ 0 ≤ if i = 0 then 0 else |knot g (i / 64) + ↑(i % 64) / 64 * (knot g (i / 64 + 1) - knot g (i / 64))| -/ positivity
theorem grid_cover (g n : ℕ) {r : ℝ} (h : 0 ≤ r) : grid g n ≤ r ∨ ∃ i < n, grid g i ≤ r ∧ r ≤ grid g (i + 1) := by
  induction n with
  --> ⊢ grid g 0 ≤ r ∨ ∃ i < 0, grid g i ≤ r ∧ r ≤ grid g (i + 1)
  | zero => left; /-> ⊢ grid g 0 ≤ r -/ simpa [grid]
  | succ n ih =>
    --> ih : grid g n ≤ r ∨ ∃ i < n, grid g i ≤ r ∧ r ≤ grid g (i + 1)
    --> ⊢ grid g (n + 1) ≤ r ∨ ∃ i < n + 1, grid g i ≤ r ∧ r ≤ grid g (i + 1)
    rcases ih with k | ⟨i, a, b⟩
    --> k : grid g n ≤ r
    · exact (le_total _ r).imp id fun l => ⟨n, by omega, k, l⟩
    --> i : ℕ;  a : i < n;  b : grid g i ≤ r ∧ r ≤ grid g (i + 1)
    · exact .inr ⟨i, by omega, b⟩

/-- The interaction of two smeared electrons. -/
def WW (r : ℝ) : ℝ := ∑ k ∈ range nc, cloudW k * pg (cloudE k / 2) 0 r
def SS (r : ℝ) : ℝ := ∑ k ∈ range ng, invA k * pg (invE k) 0 r
def hart (r : ℝ) : ℝ := ∑ k ∈ range nc, ∑ j ∈ range nj, hartree k j * pg (fieldE k) (2 * j) r
def pot (r : ℝ) : ℝ := hart r - 2 * ball r - lam

theorem fam_zero (f : ℕ) (r : ℝ) : fam 0 f (r ^ 2) = ∑ t ∈ range (famT f), ∑ j ∈ range (famJ f), famC f t j * pg (famE f t) (2 * j) r :=
  rcongr fun t ht => rcongr fun j hj => by rw [der]; /-> ⊢ (if t < famT f ∧ j < famJ f then if 0 = 0 then famC f t j else (↑j + 1) * der (0 - 1) f t (j + 1) - famE f t * der (0 - 1) f t j else 0) * ((r ^ 2) ^ j * Real.exp (-famE f t * r ^ 2)) = famC f t j * pg (famE f t) (2 * j) r -/ simp [ht, hj, pg, pow_mul]

theorem pot_bound {r : ℝ} (h : 0 ≤ r) : gap ≤ pot r + (cutoff 0 + cutoff 1 * r ^ 2) * Real.exp (-damp * r ^ 2) := by
  have e : fam 0 0 (r ^ 2) = hart r + (cutoff 0 + cutoff 1 * r ^ 2) * Real.exp (-damp * r ^ 2) := by
    rw [fam_zero, show famT 0 = nc + 1 from rfl, show famJ 0 = nj from rfl, sum_range_succ']; congr 1
    --> ⊢ ∑ k ∈ range nc, ∑ j ∈ range nj, famC 0 (k + 1) j * pg (famE 0 (k + 1)) (2 * j) r = hart r
    · exact rcongr fun t ht => by simp [famC, famE, famT, ht]
    --> ⊢ ∑ j ∈ range nj, famC 0 0 j * pg (famE 0 0) (2 * j) r = …
    · rw [rshrink 2 fact_sizes.2.2.2 fun j hj => by simp [famC, cutoff, show j ≠ 0 by omega, show j ≠ 1 by omega]]
      --> ⊢ ∑ i ∈ range 2, famC 0 0 i * pg (famE 0 0) (2 * i) r = (cutoff 0 + cutoff 1 * r ^ 2) * Real.exp (-damp * r ^ 2)
      simp [sum_range_succ, famC, famE, famT, pg]; /-> ⊢ cutoff 0 * Real.exp (-(damp * r ^ 2)) + cutoff 1 * (r ^ 2 * Real.exp (-(damp * r ^ 2))) = (cutoff 0 + cutoff 1 * r ^ 2) * Real.exp (-(damp * r ^ 2)) -/ ring
  unfold pot
  --> ⊢ gap ≤ hart r - 2 * ball r - lam + (cutoff 0 + cutoff 1 * r ^ 2) * Real.exp (-damp * r ^ 2)
  rcases grid_cover 0 (nknot 0) h with k | ⟨i, a, b, c⟩
  --> k : grid 0 (nknot 0) ≤ r
  · have := beyond_le 0 (sq_nonneg end0) (pow_le_pow_left₀ (grid_nonneg _ _) k 2) fun t ht j hj =>
      le_trans (Nat.cast_le.2 hj.le) (fact_outside.2 t ht)
    --> this : beyond 0 (end0 ^ 2) ≤ fam 0 0 (r ^ 2)
    linarith [fact_outside.1, ball_anti (r := end0) (grid_nonneg _ _) k]
  --> i : ℕ;  a : i < nknot 0;  b : grid 0 i ≤ r;  c : r ≤ grid 0 (i + 1)
  · linarith [fact_inside i a, ball_anti (grid_nonneg _ _) b, lower_le 0 (sq_nonneg _) ⟨pow_le_pow_left₀ (grid_nonneg _ _) b 2, pow_le_pow_left₀ h c 2⟩]

theorem remainder_aux {r : ℝ} (h : 0 ≤ r) : 0 < SS r ∧ (0 < r → 1 / SS r ≤ 1 / r + floor0 - WW r) ∧ (end1 ≤ r → beyond 2 (end1 ^ 2) ≤ SS r) := by
  have e1 : fam 0 1 (r ^ 2) = -WW r := by
    rw [fam_zero, WW, ← sum_neg_distrib]; /-> ⊢ ∑ t ∈ range (famT 1), ∑ j ∈ range (famJ 1), famC 1 t j * pg (famE 1 t) (2 * j) r = ∑ x ∈ range nc, -(cloudW x * pg (cloudE x / 2) 0 r) -/ exact rcongr (n := nc) fun t ht => by simp [famC, famE, famT, famJ, ht]
  have e2 : fam 0 2 (r ^ 2) = SS r := by
    rw [fam_zero]; /-> ⊢ ∑ t ∈ range (famT 2), ∑ j ∈ range (famJ 2), famC 2 t j * pg (famE 2 t) (2 * j) r = SS r -/ exact rcongr (n := ng) fun t ht => by simp [famC, famE, famT, famJ, ht]
  have far (f) (hf : f ≠ 0) (k : end1 ≤ r) := beyond_le f (sq_nonneg end1) (pow_le_pow_left₀ (grid_nonneg _ _) k 2) fun t ht j hj => by
    --> f : ℕ;  hf : f ≠ 0;  k : end1 ≤ r;  t : ℕ;  ht : t < famT f;  j : ℕ;  hj : j < famJ f
    --> ⊢ ↑j ≤ famE f t * end1 ^ 2
    have := famE_nonneg f t
    --> this : 0 ≤ famE f t
    simp [famJ, hf] at hj; simp [hj]; /-> hj : j = 0  ⊢ 0 ≤ famE f t * end1 ^ 2 -/ positivity
  --> far : ∀ (f : ℕ), f ≠ 0 → end1 ≤ r → beyond f (end1 ^ 2) ≤ fam 0 f (r ^ 2)
  rw [← and_assoc]; refine ⟨?_, fun k => e2 ▸ far 2 (by omega) k⟩
  --> ⊢ 0 < SS r ∧ (0 < r → 1 / SS r ≤ 1 / r + floor0 - WW r)
  rcases grid_cover 1 (nknot 1) h with k | ⟨i, a, b, c⟩
  --> k : grid 1 (nknot 1) ≤ r
  · have h1 := far 1 (by omega) k; have h2 := far 2 (by omega) k; rw [e2] at h2
    --> h1 : beyond 1 (end1 ^ 2) ≤ fam 0 1 (r ^ 2);  h2 : beyond 2 (end1 ^ 2) ≤ SS r
    exact ⟨fact_far.1.trans_le h2, fun p => by linarith [fact_far.2, one_div_le_one_div_of_le fact_far.1 h2, one_div_pos.2 p]⟩
  --> i : ℕ;  a : i < nknot 1;  b : grid 1 i ≤ r;  c : r ≤ grid 1 (i + 1)
  · have l (f) := lower_le f (sq_nonneg _) ⟨pow_le_pow_left₀ (grid_nonneg _ _) b 2, pow_le_pow_left₀ h c 2⟩
    --> l : ∀ (f : ℕ), lower f (grid 1 i ^ 2) (grid 1 (i + 1) ^ 2) ≤ fam 0 f (r ^ 2)
    obtain ⟨p, q⟩ := lt_min_iff.1 (fact_near i a)
    --> p : 0 < lower 2 (grid 1 i ^ 2) (grid 1 (i + 1) ^ 2)
    --> q : 0 < 1 / grid 1 (i + 1) + floor0 + lower 1 (grid 1 i ^ 2) (grid 1 (i + 1) ^ 2) - 1 / lower 2 (grid 1 i ^ 2) (grid 1 (i + 1) ^ 2)
    have h2 := l 2; rw [e2] at h2
    --> h2 : lower 2 (grid 1 i ^ 2) (grid 1 (i + 1) ^ 2) ≤ SS r
    exact ⟨p.trans_le h2, fun r0 => by linarith [l 1, one_div_le_one_div_of_le p h2, one_div_le_one_div_of_le r0 c]⟩

theorem SS_cont : Continuous SS := by unfold SS; /-> ⊢ Continuous fun r => ∑ k ∈ range ng, invA k * pg (invE k) 0 r -/ fun_prop
theorem invS_mod {X : Type*} [NormedAddCommGroup X] [MeasurableSpace X] [BorelSpace X] {φ : X → Space} (h : Measurable φ) :
    Mod fun x => 1 / SS ‖φ x‖ := by
  obtain ⟨C, hC⟩ := (isCompact_Icc (a := 0) (b := end1)).exists_bound_of_continuousOn (f := fun r => 1 / SS r)
    (continuousOn_const.div SS_cont.continuousOn fun r hr => (remainder_aux hr.1).1.ne')
  --> C : ℝ;  hC : ∀ x ∈ Set.Icc 0 end1, ‖1 / SS x‖ ≤ C
  refine .bdd (measurable_const.div (SS_cont.measurable.comp h.norm)) (max C (1 / beyond 2 (end1 ^ 2))) fun x => ?_
  --> x : X  ⊢ ‖1 / SS ‖φ x‖‖ ≤ max C (1 / beyond 2 (end1 ^ 2))
  have := remainder_aux (norm_nonneg (φ x))
  --> this : 0 < SS ‖φ x‖ ∧ (0 < ‖φ x‖ → 1 / SS ‖φ x‖ ≤ 1 / ‖φ x‖ + floor0 - WW ‖φ x‖) ∧ (end1 ≤ ‖φ x‖ → beyond 2 (end1 ^ 2) ≤ SS ‖φ x‖)
  rcases le_total ‖φ x‖ end1 with k | k
  --> k : ‖φ x‖ ≤ end1
  · exact le_max_of_le_left (hC _ ⟨norm_nonneg _, k⟩)
  --> k : end1 ≤ ‖φ x‖
  · rw [Real.norm_of_nonneg (one_div_pos.2 this.1).le]; /-> ⊢ 1 / SS ‖φ x‖ ≤ max C (1 / beyond 2 (end1 ^ 2)) -/ exact le_max_of_le_right (one_div_le_one_div_of_le fact_far.1 (this.2.2 k))
end

/-! ## The one-electron problem, in the continuum -/

def fR (f : ℕ) (r : ℝ) : ℝ := ∑ k ∈ range nc, ∑ j ∈ range nj, fieldC f k j * pg (fieldE k) (modeL f + 2 * j) r
def wt (w : ℕ) (r : ℝ) : ℝ := ∑ k ∈ range (nc + 2), ∑ j ∈ range nj, wC w k j * (ball r ^ wB k * pg (wE k) (wL w + 2 * j) r)
def pol (c : ℕ → ℝ) : RF := ∑ k ∈ range nk, c k • pgR (om / 2) k
theorem pol_add (c d : ℕ → ℝ) : pol (fun k => c k + d k) = pol c + pol d := by simp only [pol, add_smul, sum_add_distrib]
theorem pol_sub (c d : ℕ → ℝ) : pol (fun k => c k - d k) = pol c - pol d := by simp only [pol, sub_smul, sum_sub_distrib]
theorem pol_mul (a : ℝ) (c : ℕ → ℝ) : pol (fun k => a * c k) = a • pol c := by simp only [pol, mul_smul, smul_sum]
theorem pol_sum (s : Finset ℕ) (c : ℕ → ℕ → ℝ) : pol (fun k => ∑ i ∈ s, c i k) = ∑ i ∈ s, pol (c i) := by
  simp only [pol, sum_smul]; /-> ⊢ ∑ x ∈ range nk, ∑ i ∈ s, c i x • pgR (om / 2) x = ∑ i ∈ s, ∑ k ∈ range nk, c i k • pgR (om / 2) k -/ exact sum_comm
theorem pol_orb {l n : ℕ} (h : l + 2 * n < nk) : pol (orbP l n) = RR om l n :=
  (pol_sum _ _).trans (rcongr fun j hj => by simp [pol, lag, show l + 2 * j < nk by omega])
def trial (l n : ℕ) : RF := RR om l n + ∑ e ∈ range (nx l), tailData l n e • RR om l (nr l + e)
def rho (l n : ℕ) : RF := pol (levelP l n) + rmul (wt 1) (trial l n)
def gS (b : ℕ) : RF := ∑ f ∈ range nf, rmul (fR f) (∑ a ∈ range ns, (commut f a b / 2) • RR om (sl a) (sn a))
def gg (l n : ℕ) : RF := ∑ b ∈ range ns, if sl b = l ∧ sn b = n then gS b else 0
def proj (l n : ℕ) : RF := ∑ m ∈ range (nr l), projData l n m • RR om l m
def pauliR (l v : ℕ) : RF := ∑ n ∈ range (nr l), pauli l v n • RR om l n
def phi (p : ℕ × ℕ) : DF Space := orb om (sl p.1) p.2 (sn p.1)
/-- The expectation of `|f⟩⟨g|`. -/
def ob (u f g : DF Space) : ℝ := (⟪u, f⟫_ℂ * ⟪g, u⟫_ℂ).re
theorem nr_iff {l n : ℕ} : n < nr l ↔ l + 2 * n < nb := by unfold nr; /-> ⊢ n < (nb + 1 - l) / 2 ↔ l + 2 * n < nb -/ omega

def comb (u : DF Space) (F : ℕ → ℕ → RF) : DF Space :=
  ∑ m ∈ range MM, ∑ l ∈ range nb, ∑ n ∈ range (nr l), ⟪orb om l m n, u⟫_ℂ • sph l m (F l n)
theorem comb_add (u : DF Space) (F G : ℕ → ℕ → RF) : comb u (fun l n => F l n + G l n) = comb u F + comb u G := by
  simp only [comb, map_add, smul_add, sum_add_distrib]
theorem comb_sub (u : DF Space) (F G : ℕ → ℕ → RF) : comb u (fun l n => F l n - G l n) = comb u F - comb u G := by
  simp only [comb, map_sub, smul_sub, sum_sub_distrib]
theorem sph_comb (u : DF Space) (F : ℕ → ℕ → RF) {l m : ℕ} (hl : l < nb) (R : RF) :
    ⟪sph l m R, comb u F⟫_ℂ = ∑ n ∈ range (nr l), ⟪orb om l m n, u⟫_ℂ * rip R (F l n) := by
  by_cases hm : m ≤ 2 * l; swap; /-> hm : ¬m ≤ 2 * l -/ simp [orb, sph_out hm]
  --> hm : m ≤ 2 * l
  simp only [comb, inner_sum, inner_smul_right, sph_inner]
  --> ⊢ ∑ x ∈ range MM, ∑ x_1 ∈ range nb, ∑ x_2 ∈ range (nr x_1), ⟪orb om x_1 x x_2, u⟫_ℂ * ↑(if l = x_1 ∧ m = x ∧ m ≤ 2 * l then (rip R) (F x_1 x_2) else 0) = …
  rw [rsingle m (by sizes) fun i _ h => by simp [h.symm], rsingle l hl fun i _ h => by simp [h.symm]]; /-> ⊢ ∑ x ∈ range (nr l), ⟪orb om l m x, u⟫_ℂ * ↑(if l = l ∧ m = m ∧ m ≤ 2 * l then (rip R) (F l x) else 0) = … -/ simp [hm]
theorem comb_comb (u : DF Space) (F G : ℕ → ℕ → RF) : ⟪comb u F, comb u G⟫_ℝ = ∑ m ∈ range MM, ∑ l ∈ range nb, ∑ n ∈ range (nr l), ∑ k ∈ range (nr l),
    rip (F l n) (G l k) * (conj ⟪orb om l m n, u⟫_ℂ * ⟪orb om l m k, u⟫_ℂ).re := by
  rw [rinner, comb.eq_1 u F]; simp only [sum_inner, Complex.re_sum]
  --> ⊢ ∑ x ∈ range MM, ∑ x_1 ∈ range nb, ∑ i ∈ range (nr x_1), (⟪⟪orb om x_1 x i, u⟫_ℂ • (sph x_1 x) (F x_1 i), comb u G⟫_ℂ).re = …
  refine rcongr fun m _ => rcongr fun l hl => rcongr fun n _ => ?_
  --> m : ℕ;  x✝¹ : m < MM;  l : ℕ;  hl : l < nb;  n : ℕ;  x✝ : n < nr l
  --> ⊢ (⟪⟪orb om l m n, u⟫_ℂ • (sph l m) (F l n), comb u G⟫_ℂ).re = …
  simp only [inner_smul_left, sph_comb u G hl, mul_sum, Complex.re_sum, ← mul_assoc, Complex.re_mul_ofReal, mul_comm (rip _ _)]
theorem inner_comb (u : DF Space) (F : ℕ → ℕ → RF) :
    ⟪u, comb u F⟫_ℝ = ∑ m ∈ range MM, ∑ l ∈ range nb, ∑ n ∈ range (nr l), ob u (sph l m (F l n)) (orb om l m n) := by
  rw [rinner]; /-> ⊢ (⟪u, comb u F⟫_ℂ).re = … -/ simp only [comb, inner_sum, Complex.re_sum, inner_smul_right, ob, mul_comm]

section
variable [Fact Facts]
theorem om_pos : 0 < om := fact_pos.1
theorem wE_nonneg {k : ℕ} (h : k < nc + 2) : 0 ≤ wE k := by unfold wE; split_ifs; rfl; /-> h✝ : ¬k < 2  ⊢ 0 ≤ fieldE (k - 2) -/ exact (fieldE_pos (by omega)).le
theorem wt_mod (w : ℕ) : RMod (wt w) :=
  .sum _ fun _ hk => .sum _ fun _ _ => .mul (.const _) ((ball_mod.pow _).mul (pg_mod (wE_nonneg (mem_range.1 hk)) _))
theorem wt_zero (R : RF) : rmul (wt 0) R = R := by
  have := fact_sizes.2.2.2
  --> this : 2 ≤ nj
  ext r; rw [rmul_apply (wt_mod 0), wt, sum_range_succ']; /-> r : ℝ  ⊢ (∑ k ∈ range (nc + 1), ∑ j ∈ range nj, wC 0 (k + 1) j * (ball r ^ wB (k + 1) * pg (wE (k + 1)) (wL 0 + 2 * j) r) + ∑ j ∈ range nj, wC 0 0 j * (ball r ^ wB 0 * pg (wE 0) (wL 0 + 2 * j) r)) * R r = R r -/ simp [wC, ite_and, show 0 < nj by omega, wB, wE, wL, pg]
theorem wt_one (r : ℝ) : wt 1 r = pot r - gap - om ^ 2 * r ^ 2 := by
  have := fact_sizes.2.2.2
  --> this : 2 ≤ nj
  rw [wt, sum_range_succ', sum_range_succ', rshrink (n := nj) (f := fun j => wC 1 0 j * _) 2 this fun j hj => by simp [wC, show j ≠ 0 by omega, show j ≠ 1 by omega]]
  --> ⊢ ∑ k ∈ range nc, ∑ j ∈ range nj, wC 1 (k + 1 + 1) j * (ball r ^ wB (k + 1 + 1) * pg (wE (k + 1 + 1)) (wL 1 + 2 * j) r) + ∑ j ∈ range nj, wC 1 (0 + 1) j * (ball r ^ wB (0 + 1) * pg (wE (0 + 1)) (wL 1 + 2 * j) r) + ∑ i ∈ range 2, wC 1 0 i * (ball r ^ wB 0 * pg (wE 0) (wL 1 + 2 * i) r) = pot r - gap - om ^ 2 * r ^ 2
  simp [wC, wB, wE, wL, pot, hart, sum_range_succ, show 0 < nj by omega, pg, add_assoc]; /-> ⊢ ∑ x ∈ range nc, ∑ x_1 ∈ range nj, hartree x x_1 * (r ^ (2 * x_1) * Real.exp (-(fieldE x * r ^ 2))) + (-(2 * ball r) + (-lam - gap + -(om ^ 2 * r ^ 2))) = ∑ x ∈ range nc, ∑ x_1 ∈ range nj, hartree x x_1 * (r ^ (2 * x_1) * Real.exp (-(fieldE x * r ^ 2))) - 2 * ball r - lam - gap - om ^ 2 * r ^ 2 -/ ring
theorem wt_field (f : ℕ) : wt (f + 2) = fR f := by
  ext r; rw [wt, sum_range_succ', sum_range_succ']; /-> r : ℝ  ⊢ ∑ k ∈ range nc, ∑ j ∈ range nj, wC (f + 2) (k + 1 + 1) j * (ball r ^ wB (k + 1 + 1) * pg (wE (k + 1 + 1)) (wL (f + 2) + 2 * j) r) + ∑ j ∈ range nj, wC (f + 2) (0 + 1) j * (ball r ^ wB (0 + 1) * pg (wE (0 + 1)) (wL (f + 2) + 2 * j) r) + ∑ j ∈ range nj, wC (f + 2) 0 j * (ball r ^ wB 0 * pg (wE 0) (wL (f + 2) + 2 * j) r) = fR f r -/ simp [wC, wB, wE, wL, fR, add_assoc]
theorem fR_mod (f : ℕ) : RMod (fR f) := wt_field f ▸ wt_mod _
theorem pot_mod : RMod pot := by
  simpa [wt_one] using ((wt_mod 1).add (show Mod fun x : Space => om ^ 2 * ‖x‖ ^ 2 by fun_prop)).add (.const gap)

theorem rip_pol (w u : ℕ) (c d : ℕ → ℝ) :
    rip (rmul (wt w) (pol c)) (rmul (wt u) (pol d)) = ∑ k ∈ range nk, c k * ∑ m ∈ range nk, d m * mom w u (k + m) := by
  have key (p q : ℕ) : rip (rmul (wt w) (pgR (om / 2) p)) (rmul (wt u) (pgR (om / 2) q)) = mom w u (p + q) := by
    have B {k m} (hk : k ∈ range (nc + 2)) (hm : m ∈ range (nc + 2)) (p) :
        HasInt (fun x : Space => ball ‖x‖ ^ (wB k + wB m) * pg (wE k + wE m + om) p ‖x‖) (momB k m p) :=
      have a : 0 < wE k + wE m + om := by linarith [om_pos, wE_nonneg (mem_range.1 hk), wE_nonneg (mem_range.1 hm)]
      ⟨(ball_mod.pow _).dec (pg_dec a p), radB_eq ballR_pos a (by unfold wB; split_ifs <;> omega) p⟩
    refine ((HasInt.sum _ fun k hk => .sum (range nj) fun i _ => (HasInt.sum _ fun m hm => .sum (range nj) fun j _ =>
      (B hk hm (wL w + 2 * i + (wL u + 2 * j) + (p + q))).cmul (wC u m j)).cmul (wC w k i)).congr fun x => ?_).2
    --> x : Space
    --> ⊢ ∑ i ∈ range (nc + 2), ∑ i_1 ∈ range nj, wC w i i_1 * ∑ i_2 ∈ range (nc + 2), ∑ i_3 ∈ range nj, wC u i_2 i_3 * (ball ‖x‖ ^ (wB i + wB i_2) * pg (wE i + wE i_2 + om) (wL w + 2 * i_1 + (wL u + 2 * i_3) + (p + q)) ‖x‖) = ((rmul (wt w)) (pgR (om / 2) p)) ‖x‖ * ((rmul (wt u)) (pgR (om / 2) q)) ‖x‖
    simp only [rmul_apply (wt_mod _), pgR_apply (half_pos om_pos)]
    --> ⊢ … = wt w ‖x‖ * pg (om / 2) p ‖x‖ * (wt u ‖x‖ * pg (om / 2) q ‖x‖)
    rw [mul_mul_mul_comm, pg_mul, add_halves, wt]; simp only [sum_mul]
    --> ⊢ … = ∑ x_1 ∈ range (nc + 2), ∑ i ∈ range nj, wC w x_1 i * (ball ‖x‖ ^ wB x_1 * pg (wE x_1) (wL w + 2 * i) ‖x‖) * wt u ‖x‖ * pg om (p + q) ‖x‖
    refine rcongr fun _ _ => rcongr fun _ _ => ?_
    --> x✝² : x✝³ < nc + 2;  x✝ : x✝¹ < nj
    --> ⊢ wC w x✝³ x✝¹ * ∑ i ∈ range (nc + 2), ∑ i_1 ∈ range nj, wC u i i_1 * (ball ‖x‖ ^ (wB x✝³ + wB i) * pg (wE x✝³ + wE i + om) (wL w + 2 * x✝¹ + (wL u + 2 * i_1) + (p + q)) ‖x‖) = wC w x✝³ x✝¹ * (ball ‖x‖ ^ wB x✝³ * pg (wE x✝³) (wL w + 2 * x✝¹) ‖x‖) * wt u ‖x‖ * pg om (p + q) ‖x‖
    simp only [wt, mul_sum, sum_mul]
    --> ⊢ ∑ x_1 ∈ range (nc + 2), ∑ i ∈ range nj, wC w x✝³ x✝¹ * (wC u x_1 i * (ball ‖x‖ ^ (wB x✝³ + wB x_1) * pg (wE x✝³ + wE x_1 + om) (wL w + 2 * x✝¹ + (wL u + 2 * i) + (p + q)) ‖x‖)) = ∑ x_1 ∈ range (nc + 2), ∑ i ∈ range nj, … * (wC u x_1 i * (ball ‖x‖ ^ wB x_1 * pg (wE x_1) (wL u + 2 * i) ‖x‖)) * pg om (p + q) ‖x‖
    exact rcongr fun _ _ => rcongr fun _ _ => by rw [← pg_mul, ← pg_mul]; /-> x✝⁶ : x✝⁷ < nc + 2;  x✝⁴ : x✝⁵ < nj  ⊢ wC w x✝⁷ x✝⁵ * (wC u x✝³ x✝¹ * (ball ‖x‖ ^ (wB x✝⁷ + wB x✝³) * (pg (wE x✝⁷) (wL w + 2 * x✝⁵) ‖x‖ * pg (wE x✝³) (wL u + 2 * x✝¹) ‖x‖ * pg om (p + q) ‖x‖))) = wC w x✝⁷ x✝⁵ * (ball ‖x‖ ^ wB x✝⁷ * pg (wE x✝⁷) (wL w + 2 * x✝⁵) ‖x‖) * (wC u x✝³ x✝¹ * (ball ‖x‖ ^ wB x✝³ * pg (wE x✝³) (wL u + 2 * x✝¹) ‖x‖)) * pg om (p + q) ‖x‖ -/ ring
  rw [pol, map_sum, LinearMap.map_sum₂]; /-> ⊢ ∑ i ∈ range nk, (rip ((rmul (wt w)) (c i • pgR (om / 2) i))) ((rmul (wt u)) (pol d)) = … -/ simp [pol, key, mul_sum, mul_left_comm]

theorem trial_eq {l n : ℕ} (h : n < nr l) : pol (trialP l n) = trial l n ∧
    pol (levelP l n) = level l n • RR om l n + ∑ e ∈ range (nx l), (tailData l n e * level l (nr l + e)) • RR om l (nr l + e) := by
  have := fact_sizes.2.2.1; have := nr_iff.1 h
  --> this✝ : nb ≤ nk;  this : l + 2 * n < nb
  unfold trialP levelP trial
  --> ⊢ (pol fun k => orbP l n k + ∑ e ∈ range (nx l), tailData l n e * orbP l (nr l + e) k) = RR om l n + ∑ e ∈ range (nx l), tailData l n e • RR om l (nr l + e) ∧ (pol fun k => level l n * orbP l n k + ∑ e ∈ range (nx l), tailData l n e * level l (nr l + e) * orbP l (nr l + e) k) = …
  simp only [pol_add, pol_sum, pol_mul, pol_orb (show l + 2 * n < nk by omega)]
  --> ⊢ RR om l n + ∑ x ∈ range (nx l), tailData l n x • pol (orbP l (nr l + x)) = … ∧ level l n • RR om l n + ∑ x ∈ range (nx l), (tailData l n x * level l (nr l + x)) • pol (orbP l (nr l + x)) = …
  constructor <;> congr 1 <;> exact rcongr fun e he => by rw [pol_orb (by unfold nx at he; omega)]

theorem res_eq {l n : ℕ} (h : n < nr l) : rho l n + gg l n - proj l n = ∑ w ∈ range (nf + 2), rmul (wt w) (pol (resP l n w)) := by
  have := fact_sizes
  --> this : 0 < nl ∧ nd ≤ nb ∧ nb ≤ nk ∧ 2 ≤ nj
  have e0 : pol (resP l n 0) = pol (levelP l n) - proj l n := by
    unfold resP; simp only [if_true, pol_sub, pol_sum, pol_mul, proj]; congr 1
    --> ⊢ ∑ x ∈ range (nr l), projData l n x • pol (orbP l x) = ∑ m ∈ range (nr l), projData l n m • RR om l m
    exact rcongr fun m hm => by rw [pol_orb (by have := nr_iff.1 hm; /-> m : ℕ;  hm : m < nr l;  this : l + 2 * m < nb  ⊢ l + 2 * m < nk -/ omega)]
  rw [sum_range_succ', sum_range_succ', wt_zero, e0, show resP l n (0 + 1) = trialP l n from rfl, (trial_eq h).1, rho,
    show ∑ f ∈ range nf, rmul (wt (f + 1 + 1)) (pol (resP l n (f + 1 + 1))) = gg l n from ?_]
  --> ⊢ pol (levelP l n) + (rmul (wt 1)) (trial l n) + gg l n - proj l n = gg l n + (rmul (wt (0 + 1))) (trial l n) + (pol (levelP l n) - proj l n)
  · simp only [zero_add]; /-> ⊢ … = gg l n + (rmul (wt 1)) (trial l n) + (pol (levelP l n) - proj l n) -/ abel
  --> ⊢ ∑ f ∈ range nf, (rmul (wt (f + 1 + 1))) (pol (resP l n (f + 1 + 1))) = gg l n
  have e (f) : resP l n (f + 1 + 1) = fun k => ∑ b ∈ range ns, if sl b = l ∧ sn b = n then ∑ a ∈ range ns, commut f a b / 2 * orbP (sl a) (sn a) k else 0 := rfl
  simp only [e, pol_sum, map_sum, wt_field]
  --> ⊢ ∑ x ∈ range nf, ∑ x_1 ∈ range ns, (rmul (fR x)) (pol fun k => if sl x_1 = l ∧ sn x_1 = n then ∑ a ∈ range ns, commut x a x_1 / 2 * orbP (sl a) (sn a) k else 0) = gg l n
  refine sum_comm.trans (rcongr fun b _ => ?_)
  --> b : ℕ;  x✝ : b < ns
  --> ⊢ ∑ x ∈ range nf, (rmul (fR x)) (pol fun k => if sl b = l ∧ sn b = n then ∑ a ∈ range ns, commut x a b / 2 * orbP (sl a) (sn a) k else 0) = if sl b = l ∧ sn b = n then gS b else 0
  split_ifs; swap; /-> h✝ : ¬(sl b = l ∧ sn b = n)  ⊢ ∑ x ∈ range nf, (rmul (fR x)) (pol fun k => 0) = 0 -/ simp [pol]
  --> h✝ : sl b = l ∧ sn b = n
  --> ⊢ ∑ x ∈ range nf, (rmul (fR x)) (pol fun k => ∑ a ∈ range ns, commut x a b / 2 * orbP (sl a) (sn a) k) = gS b
  refine rcongr fun f _ => congrArg _ ((pol_sum _ _).trans (rcongr fun a ha => ?_))
  --> f : ℕ;  x✝ : f < nf;  a : ℕ;  ha : a < ns
  --> ⊢ (pol fun k => commut f a b / 2 * orbP (sl a) (sn a) k) = (commut f a b / 2) • RR om (sl a) (sn a)
  rw [pol_mul, pol_orb (by have := fact_shells a ha; /-> this : sl a < nl ∧ sl a + 2 * sn a < nd  ⊢ sl a + 2 * sn a < nk -/ omega)]

theorem oneH_eq {l n k : ℕ} (hn : n < nr l) (hk : k < nr l) : oneH l n k = 2 * rip (proj l n) (RR om l k) - rip (trial l n) (rho l k) -
    gap⁻¹ * rip (rho l n + gg l n - proj l n) (rho l k + gg l k - proj l k) := by
  rw [oneH, div_eq_inv_mul]; congrm 2 * ?_ - ?_ - _ * ?_
  --> ⊢ projData l n k = (rip (proj l n)) (RR om l k)
  · simp [proj, RR_orth om_pos, hk]
  --> ⊢ ∑ k_1 ∈ range nk, trialP l n k_1 * hamM l k k_1 = (rip (trial l n)) (rho l k)
  · rw [rho, map_add, ← (trial_eq hn).1, ← (trial_eq hk).1, ← wt_zero (pol (trialP l n))]
    --> ⊢ … = (rip ((rmul (wt 0)) (pol (trialP l n)))) (pol (levelP l k)) + (rip ((rmul (wt 0)) (pol (trialP l n)))) ((rmul (wt 1)) (pol (trialP l k)))
    nth_rw 1 [← wt_zero (pol (levelP l k))]
    --> ⊢ … = … ((rmul (wt 0)) (pol (levelP l k))) + …
    simp only [rip_pol, hamM, mul_add, sum_add_distrib]
  --> ⊢ ∑ w ∈ range (nf + 2), ∑ k_1 ∈ range nk, resP l n w k_1 * resM l k w k_1 = …
  · rw [res_eq hn, res_eq hk, LinearMap.map_sum₂]; simp only [map_sum, rip_pol, resM, hk, true_and]
    --> ⊢ (∑ x ∈ range (nf + 2), ∑ x_1 ∈ range nk, resP l n x x_1 * if x < 2 ∨ l < nd then ∑ u ∈ range (nf + 2), if u < 2 ∨ l + 2 * k < nd then ∑ m ∈ range nk, resP l k u m * mom x u (x_1 + m) else 0 else 0) = ∑ x ∈ range (nf + 2), ∑ x_1 ∈ range (nf + 2), ∑ k_1 ∈ range nk, resP l n x k_1 * ∑ m ∈ range nk, resP l k x_1 m * mom x x_1 (k_1 + m)
    have z {n w} (h : ¬(w < 2 ∨ l + 2 * n < nd)) (j) : resP l n w j = 0 := by
      rw [resP, if_neg (by omega), if_neg (by omega)]
      --> ⊢ (∑ b ∈ range ns, if sl b = l ∧ sn b = n then ∑ a ∈ range ns, commut (w - 2) a b / 2 * orbP (sl a) (sn a) j else 0) = 0
      exact rzero fun b hb => if_neg (by have := fact_shells b hb; /-> b : ℕ;  hb : b < ns;  this : sl b < nl ∧ sl b + 2 * sn b < nd  ⊢ ¬(sl b = l ∧ sn b = n) -/ omega)
    refine rcongr fun w _ => (rcongr fun _ _ => .trans ?_ (mul_sum _ _ _)).trans sum_comm
    --> w : ℕ;  x✝² : w < nf + 2;  x✝ : x✝¹ < nk
    --> ⊢ (resP l n w x✝¹ * if w < 2 ∨ l < nd then ∑ u ∈ range (nf + 2), if u < 2 ∨ l + 2 * k < nd then ∑ m ∈ range nk, resP l k u m * mom w u (x✝¹ + m) else 0 else 0) = resP l n w x✝¹ * ∑ i ∈ range (nf + 2), ∑ m ∈ range nk, resP l k i m * mom w i (x✝¹ + m)
    split_ifs with h
    --> h : w < 2 ∨ l < nd  ⊢ (resP l n w x✝¹ * …) = …
    · exact congrArg _ (rcongr fun u _ => ite_eq_left_iff.2 fun h => by simp [z h])
    --> h : ¬(w < 2 ∨ l < nd)
    --> ⊢ resP l n w x✝¹ * 0 = resP l n w x✝¹ * ∑ i ∈ range (nf + 2), ∑ m ∈ range nk, resP l k i m * mom w i (x✝¹ + m)
    · rw [z (by omega), zero_mul, zero_mul]

theorem trial_ham {l n : ℕ} (h : n < nr l) (m : ℕ) : Ham (fun x => pot ‖x‖ - gap) (sph l m (trial l n)) (sph l m (rho l n)) := by
  have o (n) : Ham (fun x => pot ‖x‖ - gap) (sph l m (RR om l n)) (sph l m (level l n • RR om l n + rmul (wt 1) (RR om l n))) := by
    obtain ⟨d, a, b⟩ := orb_ham om_pos l m n
    --> d : Fin 3 → DF Space;  a : Der (orb om l m n) d
    --> b : ∀ (u : DF Space) (du : Fin 3 → DF Space), Der u du → ∑ k, ⟪du k, d k⟫_ℂ + ⟪u, (mulR fun x => om ^ 2 * ‖x‖ ^ 2) (orb om l m n)⟫_ℂ = ⟪u, (om * (4 * ↑n + 2 * ↑l + 3)) • orb om l m n⟫_ℂ
    refine ⟨d, a, fun u du h => ?_⟩
    --> u : DF Space;  du : Fin 3 → DF Space;  h : Der u du
    --> ⊢ ∑ k, ⟪du k, d k⟫_ℂ + ⟪u, (mulR fun x => pot ‖x‖ - gap) ((sph l m) (RR om l n))⟫_ℂ = ⟪u, (sph l m) …⟫_ℂ
    rw [map_add, map_smul, inner_add_right, level, ← orb, ← b u du h, add_assoc, ← inner_add_right]; congr 2; ext x
    --> x : Space
    --> ⊢ ((mulR fun x => pot ‖x‖ - gap) (orb om l m n)) x = ((mulR fun x => om ^ 2 * ‖x‖ ^ 2) (orb om l m n) + (sph l m) ((rmul (wt 1)) (RR om l n))) x
    simp [mulR_apply (pot_mod.sub (.const gap)), mulR_apply (show Mod fun x : Space => om ^ 2 * ‖x‖ ^ 2 by fun_prop), orb, rmul_apply (wt_mod 1), wt_one]; /-> ⊢ (↑(pot ‖x‖) - ↑gap) * (yy l m x * ↑((RR om l n) ‖x‖)) = ↑om ^ 2 * ↑‖x‖ ^ 2 * (yy l m x * ↑((RR om l n) ‖x‖)) + yy l m x * ((↑(pot ‖x‖) - ↑gap - ↑om ^ 2 * ↑‖x‖ ^ 2) * ↑((RR om l n) ‖x‖)) -/ ring
  convert (o n).add (.sum (range (nx l)) fun e => (o (nr l + e)).smul (tailData l n e)) using 1
  --> ⊢ (sph l m) (trial l n) = (sph l m) (RR om l n) + ∑ i ∈ range (nx l), ↑(tailData l n i) • (sph l m) (RR om l (nr l + i))
  · simp [trial]
  --> ⊢ (sph l m) (rho l n) = (sph l m) (level l n • RR om l n + (rmul (wt 1)) (RR om l n)) + ∑ i ∈ range (nx l), ↑(tailData l n i) • (sph l m) (level l (nr l + i) • RR om l (nr l + i) + (rmul (wt 1)) (RR om l (nr l + i)))
  · simp only [rho, (trial_eq h).2, trial, map_add, map_sum, map_smul, ← DF.rsmul, smul_add, sum_add_distrib, mul_smul]; abel

theorem embed_shell {b : ℕ} (hb : b < ns) (F : ℕ → ℕ → ℝ) :
    ∑ l ∈ range nb, ∑ n ∈ range (nr l), (if sl b = l ∧ sn b = n then F l n else 0) = F (sl b) (sn b) := by
  have := fact_sizes; have := fact_shells b hb
  --> this✝ : 0 < nl ∧ nd ≤ nb ∧ nb ≤ nk ∧ 2 ≤ nj;  this : sl b < nl ∧ sl b + 2 * sn b < nd
  simp [ite_and, show sl b < nb by omega, show sn b < nr (sl b) from nr_iff.2 (by omega)]

theorem one_body {u du} (h : Der u du) : 0 ≤ energy (fun x => pot ‖x‖) u du + ∑ m ∈ range MM,
    (2 * ∑ b ∈ range ns, ob u (sph (sl b) m (gS b)) (phi (b, m)) + (∑ a ∈ range ns, ∑ b ∈ range ns, oneU a b * ob u (phi (a, m)) (phi (b, m)) +
    ∑ l ∈ range nb, ∑ v ∈ range (npauli l), ob u (sph l m (pauliR l v)) (sph l m (pauliR l v)))) := by
  obtain ⟨-, d0, d1, g0, -⟩ := fact_pos
  --> d0 : 0 ≤ damp;  d1 : damp < om;  g0 : 0 < gap
  have H : Ham (fun x => pot ‖x‖ - gap) (comb u trial) (comb u rho) := .sum _ fun m => .sum _ fun l => by
    --> m l : ℕ
    --> ⊢ Ham (fun x => pot ‖x‖ - gap) (∑ n ∈ range (nr l), ⟪orb om l m n, u⟫_ℂ • (sph l m) (trial l n)) (∑ n ∈ range (nr l), ⟪orb om l m n, u⟫_ℂ • (sph l m) (rho l n))
    rw [sum_range, sum_range]; /-> ⊢ Ham (fun x => pot ‖x‖ - gap) (∑ i, ⟪orb om l m ↑i, u⟫_ℂ • (sph l m) (trial l ↑i)) (∑ i, ⟪orb om l m ↑i, u⟫_ℂ • (sph l m) (rho l ↑i)) -/ exact .sum _ fun n => (trial_ham n.2 m).smul _
  have hw := pot_mod.sub (.const gap)
  --> hw : Mod fun x => pot ‖x‖ - gap
  obtain ⟨d, hd, e⟩ := H.complete hw h
  --> d : Fin 3 → DF Space;  hd : Der (u - comb u trial) d
  --> e : energy (fun x => pot ‖x‖ - gap) (u - comb u trial) d = energy (fun x => pot ‖x‖ - gap) u du - 2 * ⟪u, comb u rho⟫_ℝ + ⟪comb u trial, comb u rho⟫_ℝ
  have cut := kinetic_cutoff d0 d1 hd fun l m n hn => by
    --> l m n : ℕ;  hn : l + 2 * n < nb  ⊢ ⟪orb om l m n, u - comb u trial⟫_ℂ = 0
    have k := nr_iff.2 hn
    --> k : n < nr l
    rw [inner_sub_right, orb, sph_comb u _ (by omega)]
    --> ⊢ ⟪(sph l m) (RR om l n), u⟫_ℂ - ∑ n_1 ∈ range (nr l), ⟪orb om l m n_1, u⟫_ℂ * ↑((rip (RR om l n)) (trial l n_1)) = 0
    simp [trial, RR_orth om_pos, fun e => show n ≠ nr l + e by omega, apply_ite Complex.ofReal, k, orb]
  --> cut : ⟪u - comb u trial, (mulR fun x => (cutoff 0 + cutoff 1 * ‖x‖ ^ 2) * gs damp x) (u - comb u trial)⟫_ℝ ≤ ∑ k, ⟪d k, d k⟫_ℝ
  have l1 := ((hasInt_mul (w := fun x : Space => (cutoff 0 + cutoff 1 * ‖x‖ ^ 2) * gs damp x) (.mul (by fun_prop) (.gauss d0)) (u - comb u trial)).cmul (-1)).le
    (hasInt_mul hw (u - comb u trial)) fun x => by
      --> x : Space
      --> ⊢ -1 * ((cutoff 0 + cutoff 1 * ‖x‖ ^ 2) * gs damp x * Complex.normSq ((u - comb u trial) x)) ≤ (pot ‖x‖ - gap) * Complex.normSq ((u - comb u trial) x)
      rw [← mul_assoc, gs]; /-> ⊢ -1 * ((cutoff 0 + cutoff 1 * ‖x‖ ^ 2) * Real.exp (-damp * ‖x‖ ^ 2)) * … ≤ … -/ exact mul_le_mul_of_nonneg_right (by linarith [pot_bound (norm_nonneg x)]) (Complex.normSq_nonneg _)
  --> l1 : -1 * ⟪u - comb u trial, (mulR fun x => (cutoff 0 + cutoff 1 * ‖x‖ ^ 2) * gs damp x) (u - comb u trial)⟫_ℝ ≤ ⟪u - comb u trial, (mulR fun x => pot ‖x‖ - gap) (u - comb u trial)⟫_ℝ
  have l2 := ((hasInt_mul hw u).add ((hasInt_sq u).cmul gap)).le (hasInt_mul pot_mod u) fun x => by linarith
  --> l2 : ⟪u, (mulR fun x => pot ‖x‖ - gap) u⟫_ℝ + gap * ⟪u, u⟫_ℝ ≤ ⟪u, (mulR fun x => pot ‖x‖) u⟫_ℝ
  have l3 (r : DF Space) : 0 ≤ gap * ⟪u, u⟫_ℝ + 2 * ⟪u, r⟫_ℝ + gap⁻¹ * ⟪r, r⟫_ℝ := by
    refine (mul_nonneg g0.le (real_inner_self_nonneg (x := u + gap⁻¹ • r))).trans_eq ?_
    --> ⊢ gap * ⟪u + gap⁻¹ • r, u + gap⁻¹ • r⟫_ℝ = gap * ⟪u, u⟫_ℝ + 2 * ⟪u, r⟫_ℝ + gap⁻¹ * ⟪r, r⟫_ℝ
    simp only [real_inner_add_add_self, real_inner_smul_left, real_inner_smul_right]; /-> ⊢ gap * (⟪u, u⟫_ℝ + 2 * (gap⁻¹ * ⟪u, r⟫_ℝ) + gap⁻¹ * (gap⁻¹ * ⟪r, r⟫_ℝ)) = … -/ field_simp
  replace l3 := l3 (comb u fun l n => rho l n + gg l n - proj l n)
  --> l3 : 0 ≤ gap * ⟪u, u⟫_ℝ + 2 * ⟪u, comb u fun l n => rho l n + gg l n - proj l n⟫_ℝ + gap⁻¹ * ⟪comb u fun l n => rho l n + gg l n - proj l n, comb u fun l n => rho l n + gg l n - proj l n⟫_ℝ
  rw [comb_comb, comb_sub, comb_add, inner_sub_right, inner_add_right] at l3
  --> l3 : 0 ≤ gap * ⟪u, u⟫_ℝ + 2 * (⟪u, comb u rho⟫_ℝ + ⟪u, comb u gg⟫_ℝ - ⟪u, comb u proj⟫_ℝ) + gap⁻¹ * ∑ m ∈ range MM, ∑ l ∈ range nb, ∑ n ∈ range (nr l), ∑ k ∈ range (nr l), (rip (rho l n + gg l n - proj l n)) (rho l k + gg l k - proj l k) * ((starRingEnd ℂ) ⟪orb om l m n, u⟫_ℂ * ⟪orb om l m k, u⟫_ℂ).re
  have P := sum_nonneg (s := range MM) fun m _ => sum_nonneg fun l hl => psd_complex (fact_onePSD l (mem_range.1 hl)) fun n => ⟪orb om l m n, u⟫_ℂ
  --> P : 0 ≤ ∑ i ∈ range MM, ∑ i_1 ∈ range nb, ∑ i_2 ∈ range (nr i_1), ∑ j ∈ range (nr i_1), (oneH i_1 i_2 j + (oneV i_1 i_2 j + oneP i_1 i_2 j)) * ((starRingEnd ℂ) ⟪orb om i_1 i i_2, u⟫_ℂ * ⟪orb om i_1 i j, u⟫_ℂ).re
  simp only [add_mul, sum_add_distrib] at P
  rw [rcongr fun m _ => rcongr fun l _ => rcongr fun n hn => rcongr fun k hk => by rw [oneH_eq hn hk]] at P
  simp only [sub_mul, sum_sub_distrib, mul_assoc, ← mul_sum] at P
  have e1 : ⟪u, comb u proj⟫_ℝ = ⟪comb u proj, comb u (RR om)⟫_ℝ := by
    rw [inner_comb, comb_comb]; refine rcongr fun m _ => rcongr fun l _ => rcongr fun n _ => ?_
    --> m : ℕ;  x✝² : m < MM;  l : ℕ;  x✝¹ : l < nb;  n : ℕ;  x✝ : n < nr l
    --> ⊢ ob u ((sph l m) (proj l n)) (orb om l m n) = ∑ k ∈ range (nr l), (rip (proj l n)) (RR om l k) * ((starRingEnd ℂ) ⟪orb om l m n, u⟫_ℂ * ⟪orb om l m k, u⟫_ℂ).re
    rw [ob]; nth_rw 1 [proj]; rw [map_sum, inner_sum, sum_mul, Complex.re_sum]; refine rcongr fun k hk => ?_
    --> k : ℕ;  hk : k < nr l  ⊢ (⟪u, (sph l m) (projData l n k • RR om l k)⟫_ℂ * ⟪orb om l m n, u⟫_ℂ).re = …
    rw [map_smul, DF.rsmul, inner_smul_right, ← orb, ← inner_conj_symm u]
    --> ⊢ (↑(projData l n k) * (starRingEnd ℂ) ⟪orb om l m k, u⟫_ℂ * ⟪orb om l m n, u⟫_ℂ).re = …
    generalize ⟪orb om l m k, u⟫_ℂ = a; generalize ⟪orb om l m n, u⟫_ℂ = b
    --> a b : ℂ
    --> ⊢ (↑(projData l n k) * (starRingEnd ℂ) a * b).re = (rip (proj l n)) (RR om l k) * ((starRingEnd ℂ) b * a).re
    simp [proj, RR_orth om_pos, hk]; /-> ⊢ projData l n k * a.re * b.re + projData l n k * a.im * b.im = projData l n k * (b.re * a.re + b.im * a.im) -/ ring
  have e2 : ⟪u, comb u gg⟫_ℝ = ∑ m ∈ range MM, ∑ b ∈ range ns, ob u (sph (sl b) m (gS b)) (phi (b, m)) := by
    rw [inner_comb]; refine rcongr fun m _ => ?_
    --> m : ℕ;  x✝ : m < MM
    --> ⊢ ∑ l ∈ range nb, ∑ n ∈ range (nr l), ob u ((sph l m) (gg l n)) (orb om l m n) = …
    simp only [ob, gg, map_sum, inner_sum, sum_mul, Complex.re_sum]
    --> ⊢ ∑ x ∈ range nb, ∑ n ∈ range (nr x), ∑ i ∈ range ns, (⟪u, (sph x m) (if sl i = x ∧ sn i = n then gS i else 0)⟫_ℂ * ⟪orb om x m n, u⟫_ℂ).re = ∑ b ∈ range ns, (⟪u, (sph (sl b) m) (gS b)⟫_ℂ * ⟪phi (b, m), u⟫_ℂ).re
    refine ((rcongr fun _ _ => sum_comm).trans sum_comm).trans (rcongr fun b hb => .trans ?_ (embed_shell hb fun l n => ob u (sph l m (gS b)) (orb om l m n)))
    --> b : ℕ;  hb : b < ns
    --> ⊢ ∑ x ∈ range nb, ∑ x_1 ∈ range (nr x), (⟪u, (sph x m) (if sl b = x ∧ sn b = x_1 then gS b else 0)⟫_ℂ * ⟪orb om x m x_1, u⟫_ℂ).re = ∑ l ∈ range nb, ∑ n ∈ range (nr l), if sl b = l ∧ sn b = n then ob u ((sph l m) (gS b)) (orb om l m n) else 0
    exact rcongr fun l _ => rcongr fun n _ => by split_ifs; rfl; /-> l : ℕ;  x✝¹ : l < nb;  n : ℕ;  x✝ : n < nr l;  h✝ : ¬(sl b = l ∧ sn b = n)  ⊢ (⟪u, (sph l m) 0⟫_ℂ * ⟪orb om l m n, u⟫_ℂ).re = 0 -/ simp
  have e3 (m) : ∑ l ∈ range nb, ∑ n ∈ range (nr l), ∑ k ∈ range (nr l), oneV l n k * (conj ⟪orb om l m n, u⟫_ℂ * ⟪orb om l m k, u⟫_ℂ).re =
      ∑ a ∈ range ns, ∑ b ∈ range ns, oneU a b * ob u (phi (a, m)) (phi (b, m)) := by
    simp only [oneV, sum_mul]
    --> ⊢ ∑ x ∈ range nb, ∑ x_1 ∈ range (nr x), ∑ k ∈ range (nr x), ∑ i ∈ range ns, (if sl i = x ∧ sn i = x_1 then ∑ b ∈ range ns, if sl b = x ∧ sn b = k then oneU i b else 0 else 0) * ((starRingEnd ℂ) ⟪orb om x m x_1, u⟫_ℂ * ⟪orb om x m k, u⟫_ℂ).re = …
    refine ((rcongr fun _ _ => pull3).trans sum_comm).trans (rcongr fun a ha => ?_)
    --> a : ℕ;  ha : a < ns
    --> ⊢ ∑ x ∈ range nb, ∑ a_1 ∈ range (nr x), ∑ b ∈ range (nr x), (if sl a = x ∧ sn a = a_1 then ∑ b_1 ∈ range ns, if sl b_1 = x ∧ sn b_1 = b then oneU a b_1 else 0 else 0) * ((starRingEnd ℂ) ⟪orb om x m a_1, u⟫_ℂ * ⟪orb om x m b, u⟫_ℂ).re = …
    simp only [ite_mul, zero_mul, sum_ite_irrel, sum_const_zero]
    --> ⊢ (∑ x ∈ range nb, ∑ x_1 ∈ range (nr x), if sl a = x ∧ sn a = x_1 then ∑ x_2 ∈ range (nr x), (∑ b ∈ range ns, if sl b = x ∧ sn b = x_2 then oneU a b else 0) * ((starRingEnd ℂ) ⟪orb om x m x_1, u⟫_ℂ * ⟪orb om x m x_2, u⟫_ℂ).re else 0) = …
    rw [embed_shell ha]; simp only [sum_mul]
    --> ⊢ ∑ x ∈ range (nr (sl a)), ∑ i ∈ range ns, (if sl i = sl a ∧ sn i = x then oneU a i else 0) * ((starRingEnd ℂ) ⟪orb om (sl a) m (sn a), u⟫_ℂ * ⟪orb om (sl a) m x, u⟫_ℂ).re = …
    refine sum_comm.trans (rcongr fun b hb => ?_)
    --> b : ℕ;  hb : b < ns
    --> ⊢ ∑ x ∈ range (nr (sl a)), (if sl b = sl a ∧ sn b = x then oneU a b else 0) * … = …
    have := fact_sizes; have := fact_shells b hb
    --> this✝ : 0 < nl ∧ nd ≤ nb ∧ nb ≤ nk ∧ 2 ≤ nj;  this : sl b < nl ∧ sl b + 2 * sn b < nd
    by_cases k : sl a = sl b
    --> k : sl a = sl b
    · simp [k, show sn b < nr (sl b) from nr_iff.2 (by omega), ob, phi]
    --> k : ¬sl a = sl b
    · simp [oneU, k, Ne.symm k]
  have e4 (m l) : ∑ n ∈ range (nr l), ∑ k ∈ range (nr l), oneP l n k * (conj ⟪orb om l m n, u⟫_ℂ * ⟪orb om l m k, u⟫_ℂ).re =
      ∑ v ∈ range (npauli l), ob u (sph l m (pauliR l v)) (sph l m (pauliR l v)) := by
    simp only [oneP, sum_mul]
    --> ⊢ ∑ x ∈ range (nr l), ∑ k ∈ range (nr l), ∑ i ∈ range (npauli l), pauli l i x * pauli l i k * ((starRingEnd ℂ) ⟪orb om l m x, u⟫_ℂ * ⟪orb om l m k, u⟫_ℂ).re = …
    refine pull3.trans (rcongr fun v _ => ?_)
    --> v : ℕ;  x✝ : v < npauli l
    --> ⊢ ∑ a ∈ range (nr l), ∑ b ∈ range (nr l), pauli l v a * pauli l v b * ((starRingEnd ℂ) ⟪orb om l m a, u⟫_ℂ * ⟪orb om l m b, u⟫_ℂ).re = …
    simp only [ob, pauliR, map_sum, inner_sum, sum_inner, sum_mul_sum, Complex.re_sum, map_smul, DF.rsmul, inner_smul_left, inner_smul_right, inner_conj_symm]
    --> ⊢ ∑ x ∈ range (nr l), ∑ x_1 ∈ range (nr l), pauli l v x * pauli l v x_1 * (⟪u, orb om l m x⟫_ℂ * ⟪orb om l m x_1, u⟫_ℂ).re = ∑ x ∈ range (nr l), ∑ i ∈ range (nr l), (↑(pauli l v x) * ⟪u, (sph l m) (RR om l x)⟫_ℂ * ((starRingEnd ℂ) ↑(pauli l v i) * ⟪(sph l m) (RR om l i), u⟫_ℂ)).re
    exact rcongr fun _ _ => rcongr fun _ _ => by simp [orb]; ring
  simp only [e3, e4] at P
  rw [comb_comb] at e e1
  --> e : … = … + ∑ m ∈ range MM, ∑ l ∈ range nb, ∑ n ∈ range (nr l), ∑ k ∈ range (nr l), (rip (trial l n)) (rho l k) * ((starRingEnd ℂ) ⟪orb om l m n, u⟫_ℂ * ⟪orb om l m k, u⟫_ℂ).re
  --> e1 : ⟪u, comb u proj⟫_ℝ = ∑ m ∈ range MM, ∑ l ∈ range nb, ∑ n ∈ range (nr l), ∑ k ∈ range (nr l), (rip (proj l n)) (RR om l k) * ((starRingEnd ℂ) ⟪orb om l m n, u⟫_ℂ * ⟪orb om l m k, u⟫_ℂ).re
  simp only [energy, sum_add_distrib, ← mul_sum] at e ⊢
  --> e : ∑ k, ⟪d k, d k⟫_ℝ + ⟪u - comb u trial, (mulR fun x => pot ‖x‖ - gap) (u - comb u trial)⟫_ℝ = ∑ k, ⟪du k, du k⟫_ℝ + ⟪u, (mulR fun x => pot ‖x‖ - gap) u⟫_ℝ - 2 * ⟪u, comb u rho⟫_ℝ + …
  --> ⊢ 0 ≤ ∑ k, ⟪du k, du k⟫_ℝ + ⟪u, (mulR fun x => pot ‖x‖) u⟫_ℝ + (2 * ∑ i ∈ range MM, ∑ b ∈ range ns, ob u ((sph (sl b) i) (gS b)) (phi (b, i)) + (∑ x ∈ range MM, ∑ a ∈ range ns, ∑ b ∈ range ns, oneU a b * ob u (phi (a, x)) (phi (b, x)) + ∑ x ∈ range MM, ∑ l ∈ range nb, ∑ v ∈ range (npauli l), ob u ((sph l x) (pauliR l v)) ((sph l x) (pauliR l v))))
  linarith
end

/-! ## Onsager's smearing: the field energy of the clouds is at least that of its leading modes -/

def fld (f μ : ℕ) (x : Space) : ℂ := yy (modeL f) μ x * fR f ‖x‖
def modeR (f k : ℕ) : RF := ∑ j ∈ range nj, modeC f k j • pgR (modeE k) (modeL f + 2 * j)
def cloud (k : ℕ) (x : Space) : DF Space := if h : 0 < cloudE k then .mk _ ((gs_shift h x).cmul (cloudA k)).ofReal else 0

section
variable [Fact Facts]
theorem fld_mod (f μ : ℕ) : Mod (fld f μ) := (yy_mod _ _).mul (fR_mod f).ofReal

theorem cloud_cloud {k : ℕ} (hk : k < nc) (x w : Space) : ⟪cloud k x, cloud k w⟫_ℝ = cloudW k * pg (cloudE k / 2) 0 ‖x - w‖ := by
  have h := (fact_clouds k hk).1
  --> h : 0 < cloudE k
  rw [← (hasInt_inner _ _).2]
  --> ⊢ ∫ (x_1 : Space), (fun x_2 => ((starRingEnd ℂ) ((cloud k x) x_2) * (cloud k w) x_2).re) x_1 = …
  simp only [cloud, dif_pos h, DF.mk_apply, Complex.conj_ofReal, ← Complex.ofReal_mul, Complex.ofReal_re, mul_mul_mul_comm (cloudA k) (gs _ _),
    gs_prod (add_pos h h), integral_const_mul, gs_int (add_pos h h)]
  --> ⊢ cloudA k * cloudA k * (gs (cloudE k * cloudE k / (cloudE k + cloudE k)) (x - w) * √(Real.pi / (cloudE k + cloudE k)) ^ 3) = …
  rw [show cloudE k * cloudE k / (cloudE k + cloudE k) = cloudE k / 2 by field_simp; ring, cloudW, two_mul, gs, pg]; /-> ⊢ cloudA k * cloudA k * (Real.exp (-(cloudE k / 2) * ‖x - w‖ ^ 2) * …) = cloudA k ^ 2 * √(Real.pi / (cloudE k + cloudE k)) ^ 3 * (‖x - w‖ ^ 0 * Real.exp (-(cloudE k / 2) * ‖x - w‖ ^ 2)) -/ ring

theorem cloud_mode (f μ : ℕ) (x : Space) : ∑ k ∈ range nc, ⟪cloud k x, sph (modeL f) μ (modeR f k)⟫_ℂ = fld f μ x := by
  rw [fld, fR, Complex.ofReal_sum, mul_sum]; refine rcongr fun k hk => ?_
  --> k : ℕ;  hk : k < nc
  --> ⊢ … = yy (modeL f) μ x * ↑(∑ j ∈ range nj, fieldC f k j * pg (fieldE k) (modeL f + 2 * j) ‖x‖)
  obtain ⟨h, g⟩ := fact_clouds k hk
  --> h : 0 < cloudE k;  g : 0 < modeE k
  simp only [modeR, map_sum, map_smul, inner_sum, DF.rsmul, inner_smul_right]
  --> ⊢ ∑ x_1 ∈ range nj, ↑(modeC f k x_1) * ⟪cloud k x, (sph (modeL f) μ) (pgR (modeE k) (modeL f + 2 * x_1))⟫_ℂ = …
  simp only [inner_eq, cloud, dif_pos h, DF.mk_apply, Complex.conj_ofReal, sph_apply, pgR_apply g]
  --> ⊢ ∑ x_1 ∈ range nj, ↑(modeC f k x_1) * ∫ (x_2 : Space), ↑(cloudA k * gs (cloudE k) (x_2 - x)) * (yy (modeL f) μ x_2 * ↑(pg (modeE k) (modeL f + 2 * x_1) ‖x_2‖)) = …
  simp only [Complex.ofReal_mul, mul_assoc, integral_const_mul]
  --> ⊢ ∑ x_1 ∈ range nj, ↑(modeC f k x_1) * (↑(cloudA k) * ∫ (a : Space), ↑(gs (cloudE k) (a - x)) * (yy (modeL f) μ a * ↑(pg (modeE k) (modeL f + 2 * x_1) ‖a‖))) = …
  rw [rcongr fun j hj => by rw [convolve (add_pos h g) hj]]
  --> ⊢ ∑ i ∈ range nj, ↑(modeC f k i) * (↑(cloudA k) * (yy (modeL f) μ x * ↑(∑ i_1 ∈ range nj, smear (cloudE k) (modeE k) (modeL f) i i_1 * pg (cloudE k * modeE k / (cloudE k + modeE k)) (modeL f + 2 * i_1) ‖x‖))) = …
  simp only [fieldC, fieldE]; push_cast; simp only [mul_sum, sum_mul]
  --> ⊢ ∑ x_1 ∈ range nj, ∑ i ∈ range nj, ↑(modeC f k x_1) * (↑(cloudA k) * (yy (modeL f) μ x * (↑(smear (cloudE k) (modeE k) (modeL f) x_1 i) * ↑(pg … (modeL f + 2 * i) ‖x‖)))) = ∑ x_1 ∈ range nj, ∑ i ∈ range nj, yy (modeL f) μ x * (↑(cloudA k) * (↑(modeC f k i) * ↑(smear (cloudE k) (modeE k) (modeL f) i x_1)) * ↑(pg (cloudE k * modeE k / (cloudE k + modeE k)) (modeL f + 2 * x_1) ‖x‖))
  exact sum_comm.trans (rcongr fun _ _ => rcongr fun _ _ => by ring)

theorem field_energy {N : ℕ} (x : Fin N → Space) :
    ∑ μ ∈ range MM, ∑ f ∈ range nf, Complex.normSq (∑ i, fld f μ (x i)) ≤ ∑ i, ∑ j, WW ‖x i - x j‖ := by
  obtain ⟨c, hc⟩ : ∃ c : ℕ → ℕ → ℂ, ∀ μ f, ∑ i, fld f μ (x i) = conj (c μ f) := ⟨fun μ f => conj (∑ i, fld f μ (x i)), by simp⟩
  let ρ (k) := ∑ i, cloud k (x i)
  let σ (k) := ∑ μ ∈ range MM, ∑ f ∈ range nf, c μ f • sph (modeL f) μ (modeR f k)
  have P := sum_nonneg (s := range nc) fun k _ => real_inner_self_nonneg (x := ρ k - σ k)
  --> P : 0 ≤ ∑ i ∈ range nc, ⟪ρ i - σ i, ρ i - σ i⟫_ℝ
  simp only [real_inner_sub_sub_self, sum_add_distrib, sum_sub_distrib, ← mul_sum] at P
  --> P : 0 ≤ ∑ x ∈ range nc, ⟪ρ x, ρ x⟫_ℝ - 2 * ∑ i ∈ range nc, ⟪ρ i, σ i⟫_ℝ + ∑ x ∈ range nc, ⟪σ x, σ x⟫_ℝ
  have e1 : ∑ k ∈ range nc, ⟪ρ k, ρ k⟫_ℝ = ∑ i, ∑ j, WW ‖x i - x j‖ := by
    simp only [ρ, sum_inner]; simp only [inner_sum]
    --> ⊢ ∑ x_1 ∈ range nc, ∑ x_2, ∑ i, ⟪cloud x_1 (x x_2), cloud x_1 (x i)⟫_ℝ = ∑ i, ∑ j, WW ‖x i - x j‖
    exact pull3.symm.trans (sum_congr rfl fun _ _ => sum_congr rfl fun _ _ => rcongr fun k hk => cloud_cloud hk _ _)
  have e2 : ∑ k ∈ range nc, ⟪ρ k, σ k⟫_ℝ = ∑ μ ∈ range MM, ∑ f ∈ range nf, Complex.normSq (c μ f) := by
    simp only [σ, inner_sum]
    --> ⊢ ∑ x ∈ range nc, ∑ x_1 ∈ range MM, ∑ i ∈ range nf, ⟪ρ x, c x_1 i • (sph (modeL i) x_1) (modeR i x)⟫_ℝ = …
    refine pull3.symm.trans (rcongr fun μ _ => rcongr fun f _ => ?_)
    --> μ : ℕ;  x✝¹ : μ < MM;  f : ℕ;  x✝ : f < nf
    --> ⊢ ∑ c_1 ∈ range nc, ⟪ρ c_1, c μ f • (sph (modeL f) μ) (modeR f c_1)⟫_ℝ = Complex.normSq (c μ f)
    simp only [rinner, inner_smul_right, ← Complex.re_sum, ← mul_sum]; simp only [ρ, sum_inner]
    --> ⊢ (c μ f * ∑ x_1 ∈ range nc, ∑ i, ⟪cloud x_1 (x i), (sph (modeL f) μ) (modeR f x_1)⟫_ℂ).re = Complex.normSq (c μ f)
    rw [sum_comm]; /-> ⊢ (c μ f * ∑ y, ∑ x_1 ∈ range nc, ⟪cloud x_1 (x y), (sph (modeL f) μ) (modeR f x_1)⟫_ℂ).re = Complex.normSq (c μ f) -/ simp only [cloud_mode, hc, Complex.mul_conj, Complex.ofReal_re]
  have e3 : ∑ k ∈ range nc, ⟪σ k, σ k⟫_ℝ = ∑ μ ∈ range MM, ∑ f ∈ range nf, ∑ g ∈ range nf, modeG f g * (conj (c μ f) * c μ g).re := by
    simp only [σ, sum_inner]; simp only [inner_sum]
    --> ⊢ ∑ x ∈ range nc, ∑ x_1 ∈ range MM, ∑ x_2 ∈ range nf, ∑ x_3 ∈ range MM, ∑ i ∈ range nf, ⟪c x_1 x_2 • (sph (modeL x_2) x_1) (modeR x_2 x), c x_3 i • (sph (modeL i) x_3) (modeR i x)⟫_ℝ = …
    refine pull3.symm.trans (rcongr fun μ hμ => rcongr fun f _ => pull3.trans (rcongr fun g _ => ?_))
    --> μ : ℕ;  hμ : μ < MM;  f : ℕ;  x✝¹ : f < nf;  g : ℕ;  x✝ : g < nf
    --> ⊢ ∑ a ∈ range nc, ∑ b ∈ range MM, ⟪c μ f • (sph (modeL f) μ) (modeR f a), c b g • (sph (modeL g) b) (modeR g a)⟫_ℝ = …
    simp only [rinner, inner_smul_left, inner_smul_right, sph_inner]
    --> ⊢ ∑ x ∈ range nc, ∑ x_1 ∈ range MM, (c x_1 g * ((starRingEnd ℂ) (c μ f) * ↑(if modeL f = modeL g ∧ μ = x_1 ∧ μ ≤ 2 * modeL f then (rip (modeR f x)) (modeR g x) else 0))).re = …
    by_cases v : μ ≤ 2 * modeL f
    swap
    --> v : ¬μ ≤ 2 * modeL f
    · have : c μ f = 0 := by simpa [fld, yy, Yh_out (not_le.1 v)] using (hc μ f).symm
      simp [this]
    --> v : μ ≤ 2 * modeL f
    rw [modeG]; split_ifs with e; swap; /-> e : ¬modeL f = modeL g  ⊢ ∑ x ∈ range nc, ∑ x_1 ∈ range MM, (c x_1 g * ((starRingEnd ℂ) (c μ f) * ↑(if modeL f = modeL g ∧ μ = x_1 ∧ μ ≤ 2 * modeL f then (rip (modeR f x)) (modeR g x) else 0))).re = 0 * ((starRingEnd ℂ) (c μ f) * c μ g).re -/ simp [e]
    --> e : modeL f = modeL g
    --> ⊢ … = (∑ k ∈ range nc, ∑ i ∈ range nj, ∑ j ∈ range nj, modeC f k i * modeC g k j * rad (modeE k + modeE k) (modeL f + 2 * i + (modeL g + 2 * j))) * …
    rw [sum_mul]; refine rcongr fun k hk => ?_
    --> k : ℕ;  hk : k < nc
    --> ⊢ ∑ x ∈ range MM, (c x g * ((starRingEnd ℂ) (c μ f) * ↑(if modeL f = modeL g ∧ μ = x ∧ μ ≤ 2 * modeL f then (rip (modeR f k)) (modeR g k) else 0))).re = (∑ i ∈ range nj, …) * …
    have h := (fact_clouds k hk).2
    --> h : 0 < modeE k
    have : rip (modeR f k) (modeR g k) = ∑ i ∈ range nj, ∑ j ∈ range nj, modeC f k i * modeC g k j * rad (modeE k + modeE k) (modeL f + 2 * i + (modeL g + 2 * j)) := by
      rw [modeR, LinearMap.map_sum₂]; /-> ⊢ ∑ i ∈ range nj, (rip (modeC f k i • pgR (modeE k) (modeL f + 2 * i))) (modeR g k) = … -/ simp [modeR, rip_pg h h, mul_assoc, mul_left_comm]
    rw [rsingle μ hμ fun i _ h => by simp [h.symm], if_pos ⟨e, rfl, v⟩, ← this]; simp; /-> ⊢ (c μ g).re * ((c μ f).re * (rip (modeR f k)) (modeR g k)) + (c μ g).im * ((c μ f).im * (rip (modeR f k)) (modeR g k)) = (rip (modeR f k)) (modeR g k) * ((c μ f).re * (c μ g).re + (c μ f).im * (c μ g).im) -/ ring
  have Q := sum_nonneg (s := range MM) fun μ _ => psd_complex fact_gram (c μ)
  --> Q : 0 ≤ ∑ i ∈ range MM, ∑ i_1 ∈ range nf, ∑ j ∈ range nf, ((if i_1 = j then 1 else 0) - modeG i_1 j) * ((starRingEnd ℂ) (c i i_1) * c i j).re
  simp only [sub_mul, sum_sub_distrib] at Q
  --> Q : 0 ≤ ∑ x ∈ range MM, ∑ x_1 ∈ range nf, ∑ x_2 ∈ range nf, (if x_1 = x_2 then 1 else 0) * ((starRingEnd ℂ) (c x x_1) * c x x_2).re - ∑ x ∈ range MM, ∑ x_1 ∈ range nf, ∑ x_2 ∈ range nf, modeG x_1 x_2 * ((starRingEnd ℂ) (c x x_1) * c x x_2).re
  rw [rcongr fun μ _ => rcongr (g := fun f => Complex.normSq (c μ f)) fun f hf => by simp [hf, Complex.normSq_apply]] at Q
  --> Q : 0 ≤ ∑ i ∈ range MM, ∑ i_1 ∈ range nf, Complex.normSq (c i i_1) - …
  simp only [hc, Complex.normSq_conj]; /-> ⊢ ∑ x ∈ range MM, ∑ x_1 ∈ range nf, Complex.normSq (c x x_1) ≤ ∑ i, ∑ j, WW ‖x i - x j‖ -/ linarith

/-- The amplitude of one mode of the field, less its mean. -/
def fluct {N : ℕ} (f μ : ℕ) (x : Fin N → Space) : ℂ := ∑ i, fld f μ (x i) - (if μ = 0 then mean f else 0 : ℝ)

omit [Fact Facts] in
theorem sum_pairs {N : ℕ} (F : Fin N → Fin N → ℝ) : ∑ i, ∑ j, F i j = ∑ i, F i i + ∑ t ∈ univ.offDiag, F t.1 t.2 := by
  rw [← sum_product', ← diag_union_offDiag, sum_union (disjoint_diag_offDiag _), sum_diag]

/-- Onsager's inequality, keeping the two nonnegative terms that he drops. -/
theorem onsager {N : ℕ} (x : Fin N → Space) (hx : ∀ i j, i ≠ j → x i ≠ x j) :
    ∑ i, pot ‖x i‖ + ∑ f ∈ range nf, ∑ μ ∈ range MM, Complex.normSq (fluct f μ x) + ∑ t ∈ univ.offDiag, 1 / SS ‖x t.1 - x t.2‖ +
    (N * lam - ∑ f ∈ range nf, mean f ^ 2 - N * ∑ k ∈ range nc, cloudW k - floor0 * N * (N - 1)) ≤ 2 * potential x := by
  have l1 := field_energy x
  --> l1 : ∑ μ ∈ range MM, ∑ f ∈ range nf, Complex.normSq (∑ i, fld f μ (x i)) ≤ ∑ i, ∑ j, WW ‖x i - x j‖
  have l2 := sum_le_sum (s := univ.offDiag) fun t ht => (remainder_aux (norm_nonneg (x t.1 - x t.2))).2.1
    (norm_pos_iff.2 (sub_ne_zero.2 (hx _ _ (mem_offDiag.1 ht).2.2)))
  --> l2 : ∑ i ∈ univ.offDiag, 1 / SS ‖x i.1 - x i.2‖ ≤ ∑ i ∈ univ.offDiag, (1 / ‖x i.1 - x i.2‖ + floor0 - WW ‖x i.1 - x i.2‖)
  have e1 : ∑ i, ∑ j, 1 / ‖x i - x j‖ = 2 * ∑ i, ∑ j ∈ Iio i, 1 / ‖x i - x j‖ := by
    simp only [← filter_gt_eq_Iio, sum_filter]
    --> ⊢ ∑ i, ∑ j, 1 / ‖x i - x j‖ = 2 * ∑ x_1, ∑ a, if a < x_1 then 1 / ‖x x_1 - x a‖ else 0
    rw [two_mul]; nth_rw 3 [sum_comm]; simp only [← sum_add_distrib]
    --> ⊢ ∑ i, ∑ j, 1 / ‖x i - x j‖ = ∑ x_1, ∑ x_2, ((if x_2 < x_1 then 1 / ‖x x_1 - x x_2‖ else 0) + if x_1 < x_2 then 1 / ‖x x_2 - x x_1‖ else 0)
    refine sum_congr rfl fun i _ => sum_congr rfl fun j _ => ?_
    --> i : Fin N;  x✝¹ : i ∈ univ;  j : Fin N;  x✝ : j ∈ univ
    --> ⊢ 1 / ‖x i - x j‖ = (if j < i then 1 / ‖x i - x j‖ else 0) + if i < j then 1 / ‖x j - x i‖ else 0
    rcases lt_trichotomy i j with h | h | h
    --> h : i < j
    · simp [h, h.not_gt, norm_sub_rev]
    --> h : i = j
    · simp [h]
    --> h : j < i
    · simp [h, h.not_gt]
  have e2 (f) : ∑ μ ∈ range MM, Complex.normSq (fluct f μ x) =
      ∑ μ ∈ range MM, Complex.normSq (∑ i, fld f μ (x i)) + (mean f ^ 2 - ∑ i, 2 * mean f * fR f ‖x i‖) := by
    rw [MM, sum_range_succ', sum_range_succ', add_assoc]; congr 1; /-> ⊢ ∑ k ∈ range (6 * nl + 2 * nb), Complex.normSq (fluct f (k + 1) x) = ∑ k ∈ range (6 * nl + 2 * nb), Complex.normSq (∑ i, fld f (k + 1) (x i)) -/ simp [fluct]
    --> ⊢ Complex.normSq (fluct f 0 x) = Complex.normSq (∑ i, fld f 0 (x i)) + …
    by_cases h : modeL f = 0
    --> h : modeL f = 0
    · simp [fluct, fld, h, yy, Yh_zero, Complex.normSq_apply, ← mul_sum]; /-> ⊢ (∑ x_1, fR f ‖x x_1‖ - mean f) * (∑ x_1, fR f ‖x x_1‖ - mean f) = (∑ x_1, fR f ‖x x_1‖) * ∑ x_1, fR f ‖x x_1‖ + (mean f ^ 2 - 2 * mean f * ∑ x_1, fR f ‖x x_1‖) -/ ring
    --> h : ¬modeL f = 0
    · simp [fluct, mean, h]
  have e3 : ∑ f ∈ range nf, ∑ i, 2 * mean f * fR f ‖x i‖ = ∑ i, hart ‖x i‖ := by
    simp only [hart, hartree, fR, mul_sum, sum_mul]
    --> ⊢ ∑ x_1 ∈ range nf, ∑ i, ∑ x_2 ∈ range nc, ∑ i_1 ∈ range nj, 2 * mean x_1 * (fieldC x_1 x_2 i_1 * pg (fieldE x_2) (modeL x_1 + 2 * i_1) ‖x i‖) = ∑ i, ∑ x_1 ∈ range nc, ∑ j ∈ range nj, ∑ i_1 ∈ range nf, 2 * mean i_1 * fieldC i_1 x_1 j * pg (fieldE x_1) (2 * j) ‖x i‖
    refine pull4.symm.trans (sum_congr rfl fun _ _ => rcongr fun _ _ => rcongr fun _ _ => rcongr fun f _ => ?_)
    --> x✝⁶ : Fin N;  x✝⁵ : x✝⁶ ∈ univ;  x✝³ : x✝⁴ < nc;  x✝¹ : x✝² < nj;  f : ℕ;  x✝ : f < nf
    --> ⊢ 2 * mean f * (fieldC f x✝⁴ x✝² * pg (fieldE x✝⁴) (modeL f + 2 * x✝²) ‖x x✝⁶‖) = 2 * mean f * fieldC f x✝⁴ x✝² * pg (fieldE x✝⁴) (2 * x✝²) ‖x x✝⁶‖
    by_cases h : modeL f = 0 <;> simp [mean, h, mul_assoc]
  have e4 := sum_pairs (N := N) fun _ _ => floor0
  --> e4 : ∑ i, ∑ j, floor0 = ∑ i, floor0 + ∑ t ∈ univ.offDiag, floor0
  rw [sum_pairs] at l1 e1; rw [sum_comm] at l1
  --> l1 : ∑ y ∈ range nf, ∑ x_1 ∈ range MM, Complex.normSq (∑ i, fld y x_1 (x i)) ≤ ∑ i, WW ‖x i - x i‖ + ∑ t ∈ univ.offDiag, WW ‖x t.1 - x t.2‖
  --> e1 : ∑ i, 1 / ‖x i - x i‖ + ∑ t ∈ univ.offDiag, 1 / ‖x t.1 - x t.2‖ = 2 * ∑ i, ∑ j < i, 1 / ‖x i - x j‖
  simp only [sub_self, norm_zero, show WW 0 = ∑ k ∈ range nc, cloudW k by simp [WW, pg], div_zero] at l1 e1
  --> l1 : … ≤ ∑ x, ∑ k ∈ range nc, cloudW k + …
  --> e1 : ∑ x, 0 + ∑ t ∈ univ.offDiag, 1 / ‖x t.1 - x t.2‖ = 2 * ∑ i, ∑ j < i, 1 / ‖x i - x j‖
  simp only [e2, potential, pot, ball_eq, sum_add_distrib, sum_sub_distrib, e3] at l2 ⊢
  --> l2 : … ≤ ∑ x_1 ∈ univ.offDiag, 1 / ‖x x_1.1 - x x_1.2‖ + ∑ x ∈ univ.offDiag, floor0 - ∑ x_1 ∈ univ.offDiag, WW ‖x x_1.1 - x x_1.2‖
  --> ⊢ ∑ x_1, hart ‖x x_1‖ - ∑ x_1, 2 * ball ‖x x_1‖ - ∑ x, lam + (∑ x_1 ∈ range nf, ∑ μ ∈ range MM, Complex.normSq (∑ i, fld x_1 μ (x i)) + (∑ x ∈ range nf, mean x ^ 2 - ∑ x_1, hart ‖x x_1‖)) + … + (↑N * lam - ∑ x ∈ range nf, mean x ^ 2 - ↑N * ∑ k ∈ range nc, cloudW k - floor0 * ↑N * (↑N - 1)) ≤ 2 * (∑ x_1, ∑ j < x_1, 1 / ‖x x_1 - x j‖ - ∑ x_1, ball ‖x x_1‖)
  simp only [sum_const, card_univ, Fintype.card_fin, nsmul_eq_mul, ← mul_sum] at l1 l2 e1 e4 ⊢
  --> l1 : … ≤ ↑N * ∑ k ∈ range nc, cloudW k + …;  l2 : … ≤ … + ↑(#univ.offDiag) * floor0 - …
  --> e1 : ↑N * 0 + ∑ t ∈ univ.offDiag, 1 / ‖x t.1 - x t.2‖ = 2 * ∑ i, ∑ j < i, 1 / ‖x i - x j‖
  --> e4 : ↑N * (↑N * floor0) = ↑N * floor0 + ↑(#univ.offDiag) * floor0
  --> ⊢ ∑ x_1, hart ‖x x_1‖ - 2 * ∑ i, ball ‖x i‖ - ↑N * lam + … + … + … ≤ 2 * (∑ x_1, ∑ j < x_1, 1 / ‖x x_1 - x j‖ - ∑ i, ball ‖x i‖)
  linarith
end

/-! ## Orthogonality and recoupling of the Clebsch-Gordan coefficients -/

theorem sgn_congr {a b : ℕ} (h : a % 2 = b % 2) : sgn a = sgn b := by simp only [sgn, h]
theorem sgn_add (a b : ℕ) : sgn (a + b) = sgn a * sgn b := by simp only [sgn_eq, pow_add]
theorem sgn_sq (a : ℕ) : sgn a * sgn a = 1 := by unfold sgn; split_ifs <;> simp

theorem CG_swap (a b c i j k : ℕ) : CG b a c j i k = sgn (a + b + c) * CG a b c i j k := by
  by_cases h : a ≤ b + c ∧ b ≤ a + c ∧ c ≤ a + b
  swap
  --> h : ¬(a ≤ b + c ∧ b ≤ a + c ∧ c ≤ a + b)
  · rw [not_not.1 fun k => h (CG_ne (i := i) k).1, mul_zero]; by_contra k; have := CG_ne k; /-> k : ¬CG b a c j i k✝ = 0;  this : (b ≤ a + c ∧ a ≤ b + c ∧ c ≤ b + a) ∧ j ≤ 2 * b ∧ i ≤ 2 * a ∧ k✝ ≤ 2 * c ∧ j + i + c = k✝ + b + a  ⊢ False -/ omega
  --> h : a ≤ b + c ∧ b ≤ a + c ∧ c ≤ a + b
  obtain ⟨M, hM⟩ : ∃ M, 2 * (a + b + c) + i + j + k < M := ⟨_, Nat.lt_succ_self _⟩
  have key (x y z : ℝ) :
      ∑ k ∈ range M, (z : ℂ) ^ k * ∑ j ∈ range M, (y : ℂ) ^ j * ∑ i ∈ range M, (x : ℂ) ^ i * t3 b a c j i k =
      ∑ k ∈ range M, (z : ℂ) ^ k * ∑ j ∈ range M, (y : ℂ) ^ j * ∑ i ∈ range M, (x : ℂ) ^ i * (sgn (a + b + c) * t3 a b c i j k) := by
    trans ∑ k ∈ range M, (z : ℂ) ^ k * ∑ i ∈ range M, (x : ℂ) ^ i * ∑ j ∈ range M, (y : ℂ) ^ j * t3 b a c j i k
    --> ⊢ … = ∑ k ∈ range M, ↑z ^ k * ∑ i ∈ range M, ↑x ^ i * ∑ j ∈ range M, ↑y ^ j * ↑(t3 b a c j i k)
    · simp only [mul_sum]; /-> ⊢ ∑ x_1 ∈ range M, ∑ x_2 ∈ range M, ∑ i ∈ range M, ↑z ^ x_1 * (↑y ^ x_2 * (↑x ^ i * ↑(t3 b a c x_2 i x_1))) = ∑ x_1 ∈ range M, ∑ x_2 ∈ range M, ∑ i ∈ range M, ↑z ^ x_1 * (↑x ^ x_2 * (↑y ^ i * ↑(t3 b a c i x_2 x_1))) -/ exact rcongr fun _ _ => sum_comm.trans (rcongr fun _ _ => rcongr fun _ _ => by ring)
    --> ⊢ ∑ k ∈ range M, ↑z ^ k * ∑ i ∈ range M, ↑x ^ i * ∑ j ∈ range M, ↑y ^ j * ↑(t3 b a c j i k) = …
    simp only [← mul_left_comm (sgn _ : ℂ), ← mul_sum]
    --> ⊢ … = ↑(sgn (a + b + c)) * ∑ i ∈ range M, ↑z ^ i * ∑ i_1 ∈ range M, ↑y ^ i_1 * ∑ i_2 ∈ range M, ↑x ^ i_2 * ↑(t3 a b c i_2 i_1 i)
    rw [t3_gen h (by omega), t3_gen (by omega) (by omega), sgn_congr (b := a + b - c) (by omega), sgn_eq, ← neg_sub (x : ℂ), neg_pow, add_comm b a]
    --> ⊢ (-1) ^ (a + b - c) * (↑x - ↑y) ^ (a + b - c) * (1 + ↑y * ↑z) ^ (b + c - a) * (1 + ↑x * ↑z) ^ (a + c - b) = ↑((-1) ^ (a + b - c)) * ((↑x - ↑y) ^ (a + b - c) * (1 + ↑x * ↑z) ^ (a + c - b) * (1 + ↑y * ↑z) ^ (b + c - a))
    push_cast; /-> ⊢ … = (-1) ^ (a + b - c) * … -/ ring
  have := (extract (fun x => (extract (fun y => (extract (key x y) (i := k) (by omega) :)) (i := j) (by omega) :)) (i := i) (by omega) :)
  --> this : ↑(t3 b a c j i k) = ↑(sgn (a + b + c)) * ↑(t3 a b c i j k)
  norm_cast at this
  --> this : t3 b a c j i k = sgn (a + b + c) * t3 a b c i j k
  rw [CG, CG, this]; /-> ⊢ sgn (a + b + c) * t3 a b c i j k * nu b j * nu a i * nu c k = sgn (a + b + c) * (t3 a b c i j k * nu a i * nu b j * nu c k) -/ ring

def tz (a b c : ℕ) (i j : ℤ) : ℝ := if 0 ≤ i ∧ 0 ≤ j then tj a b c i.toNat j.toNat else 0
def iw (c : ℕ) (k : ℤ) : ℝ := (binom (2 * c) k.toNat)⁻¹
theorem tz_cast (a b c : ℕ) {x y : ℤ} (i j : ℕ) (h : x = i) (k : y = j) : tz a b c x y = tj a b c i j := by simp [tz, h, k]
theorem tz_zero {a b c : ℕ} {i j : ℤ} (h : ¬((a ≤ b + c ∧ b ≤ a + c ∧ c ≤ a + b) ∧ 0 ≤ i ∧ 0 ≤ j ∧ i ≤ 2 * a ∧ j ≤ 2 * b ∧
    a + b ≤ i + j + c ∧ i + j ≤ a + b + c)) : tz a b c i j = 0 := by
  by_contra k; simp [tz] at k; have := tj_ne k.2.2; /-> k : 0 ≤ i ∧ 0 ≤ j ∧ ¬tj a b c i.toNat j.toNat = 0;  this : (a ≤ b + c ∧ b ≤ a + c ∧ c ≤ a + b) ∧ i.toNat ≤ 2 * a ∧ j.toNat ≤ 2 * b ∧ a + b ≤ i.toNat + j.toNat + c ∧ i.toNat + j.toNat ≤ a + b + c  ⊢ False -/ omega
theorem iw_step {c : ℕ} {k : ℤ} (h : 1 ≤ k ∧ k ≤ 2 * c) : (2 * c - k + 1) * iw c k = k * iw c (k - 1) := by
  obtain ⟨n, rfl⟩ : ∃ n : ℕ, k = n + 1 := ⟨(k - 1).toNat, by omega⟩
  --> ⊢ (2 * ↑c - ↑(↑n + 1) + 1) * iw c (↑n + 1) = ↑(↑n + 1) * iw c (↑n + 1 - 1)
  have e := congrArg (Nat.cast (R := ℝ)) (Nat.choose_succ_right_eq (2 * c) n)
  --> e : ↑((2 * c).choose (n + 1) * (n + 1)) = ↑((2 * c).choose n * (2 * c - n))
  have a := binom_ne.2 (show n ≤ 2 * c by omega); have b := binom_ne.2 (show n + 1 ≤ 2 * c by omega)
  --> a : binom (2 * c) n ≠ 0;  b : binom (2 * c) (n + 1) ≠ 0
  push_cast [Nat.cast_sub (show n ≤ 2 * c by omega)] at e
  --> e : ↑((2 * c).choose (n + 1)) * (↑n + 1) = ↑((2 * c).choose n) * (2 * ↑c - ↑n)
  simp [iw]; field_simp; unfold binom; /-> ⊢ (2 * ↑c - (↑n + 1) + 1) * ↑((2 * c).choose n) = (↑n + 1) * ↑((2 * c).choose (n + 1)) -/ linarith

def ww (p q r s K L : ℕ) : ℝ := if off p K r + off s K q = 0 then six p q r s K L / Uw else 0

section
variable [Fact Facts]

theorem orthC {a b c d : ℕ} (ha : a < nl) (hb : b < nl) (hc : c < nL) (hd : d < nL) (k m : ℕ) :
    ∑ i ∈ range MM, ∑ j ∈ range MM, CG a b c i j k * CG a b d i j m = if c = d ∧ k = m ∧ k ≤ 2 * c then normC a b c else 0 := by
  obtain ⟨ua, ub⟩ := fact_denom
  --> ua : 0 < Ua;  ub : 0 < Ub
  by_cases h : off a b c = 0 ∧ off a b d = 0 ∧ k ≤ 2 * c ∧ m ≤ 2 * d ∧ k + d = m + c
  --> h : off a b c = 0 ∧ off a b d = 0 ∧ k ≤ 2 * c ∧ m ≤ 2 * d ∧ k + d = m + c
  · have F := (((fact_orthC a ha b hb c hc d hd).resolve_left (by omega)) k (by omega) m (by omega)).resolve_left (by omega)
    --> F : sumC a b c d k = if c = d then sumC a b c c 0 * binom (2 * c) k else 0
    trans sumC a b c d k * (nu c k * nu d m / (Ua * Ub))
    --> ⊢ … = sumC a b c d k * (nu c k * nu d m / (Ua * Ub))
    · rw [rshrink (2 * a + 1) (by sizes) fun i hi => rzero fun j _ => mul_eq_zero_of_left (by by_contra z; have := CG_ne z; omega) _, sumC, sum_mul]
      --> ⊢ ∑ i ∈ range (2 * a + 1), ∑ i_1 ∈ range MM, CG a b c i i_1 k * CG a b d i i_1 m = ∑ i ∈ range (2 * a + 1), (∑ j ∈ range (2 * b + 1), if i + j + c = k + a + b then tj a b c i j * tj a b d i j * (Ua / binom (2 * a) i) * (Ub / binom (2 * b) j) else 0) * (nu c k * nu d m / (Ua * Ub))
      refine rcongr fun i _ => ?_
      --> i : ℕ;  x✝ : i < 2 * a + 1
      --> ⊢ ∑ i_1 ∈ range MM, CG a b c i i_1 k * CG a b d i i_1 m = (∑ j ∈ range (2 * b + 1), if i + j + c = k + a + b then tj a b c i j * tj a b d i j * (Ua / binom (2 * a) i) * (Ub / binom (2 * b) j) else 0) * (nu c k * nu d m / (Ua * Ub))
      rw [rshrink (2 * b + 1) (by sizes) fun j hj => mul_eq_zero_of_left (by by_contra z; have := CG_ne z; omega) _, sum_mul]
      --> ⊢ ∑ i_1 ∈ range (2 * b + 1), CG a b c i i_1 k * CG a b d i i_1 m = ∑ i_1 ∈ range (2 * b + 1), (if i + i_1 + c = k + a + b then tj a b c i i_1 * tj a b d i i_1 * (Ua / binom (2 * a) i) * (Ub / binom (2 * b) i_1) else 0) * (nu c k * nu d m / (Ua * Ub))
      refine rcongr fun j _ => ?_
      --> j : ℕ;  x✝ : j < 2 * b + 1
      --> ⊢ CG a b c i j k * CG a b d i j m = (if i + j + c = k + a + b then tj a b c i j * tj a b d i j * (Ua / binom (2 * a) i) * (Ub / binom (2 * b) j) else 0) * (nu c k * nu d m / (Ua * Ub))
      simp only [CG, t3, show i + j + d = m + a + b ↔ i + j + c = k + a + b by omega, div_eq_mul_inv _ (binom _ _), ← nu_sq]
      --> ⊢ (if i + j + c = k + a + b then tj a b c i j else 0) * nu a i * nu b j * nu c k * ((if i + j + c = k + a + b then tj a b d i j else 0) * nu a i * nu b j * nu d m) = (if i + j + c = k + a + b then tj a b c i j * tj a b d i j * (Ua * (nu a i * nu a i)) * (Ub * (nu b j * nu b j)) else 0) * (nu c k * nu d m / (Ua * Ub))
      split_ifs; field_simp; /-> h✝ : ¬i + j + c = k + a + b  ⊢ 0 * nu a i * nu b j * nu c k * (0 * nu a i * nu b j * nu d m) = 0 * (nu c k * nu d m / (Ua * Ub)) -/ simp
    --> ⊢ sumC a b c d k * (nu c k * nu d m / (Ua * Ub)) = if c = d ∧ k = m ∧ k ≤ 2 * c then normC a b c else 0
    · rw [F]; by_cases e : c = d
      --> e : c = d
      --> ⊢ (if c = d then sumC a b c c 0 * binom (2 * c) k else 0) * (nu c k * nu d m / (Ua * Ub)) = …
      · obtain rfl : k = m := by omega
        --> ⊢ … * (nu c k * nu d k / (Ua * Ub)) = if c = d ∧ k = k ∧ k ≤ 2 * c then normC a b c else 0
        subst e; have := binom_ne.2 h.2.2.1
        --> hd : c < nL;  F : sumC a b c c k = if c = c then sumC a b c c 0 * binom (2 * c) k else 0
        --> h : off a b c = 0 ∧ off a b c = 0 ∧ k ≤ 2 * c ∧ k ≤ 2 * c ∧ k + c = k + c;  this : binom (2 * c) k ≠ 0
        --> ⊢ (if c = c then sumC a b c c 0 * binom (2 * c) k else 0) * (nu c k * nu c k / (Ua * Ub)) = if c = c ∧ k = k ∧ k ≤ 2 * c then normC a b c else 0
        simp [h.2.2.1, nu_sq, normC]; /-> ⊢ sumC a b c c 0 * binom (2 * c) k * ((binom (2 * c) k)⁻¹ / (Ua * Ub)) = sumC a b c c 0 / (Ua * Ub) -/ field_simp
      --> e : ¬c = d
      --> ⊢ (if c = d then sumC a b c c 0 * binom (2 * c) k else 0) * (nu c k * nu d m / (Ua * Ub)) = …
      · simp [e]
  --> h : ¬(off a b c = 0 ∧ off a b d = 0 ∧ k ≤ 2 * c ∧ m ≤ 2 * d ∧ k + d = m + c)
  · rw [rzero fun i _ => rzero fun j _ => by
      --> i : ℕ;  x✝¹ : i < MM;  j : ℕ;  x✝ : j < MM  ⊢ CG a b c i j k * CG a b d i j m = 0
      by_contra z; rw [← ne_eq, mul_ne_zero_iff] at z; have := CG_ne z.1; have := CG_ne z.2; simp only [off_iff] at h; /-> z : CG a b c i j k ≠ 0 ∧ CG a b d i j m ≠ 0;  this✝ : (a ≤ b + c ∧ b ≤ a + c ∧ c ≤ a + b) ∧ i ≤ 2 * a ∧ j ≤ 2 * b ∧ k ≤ 2 * c ∧ i + j + c = k + a + b;  this : (a ≤ b + d ∧ b ≤ a + d ∧ d ≤ a + b) ∧ i ≤ 2 * a ∧ j ≤ 2 * b ∧ m ≤ 2 * d ∧ i + j + d = m + a + b;  h : ¬((a ≤ b + c ∧ b ≤ a + c ∧ c ≤ a + b) ∧ (a ≤ b + d ∧ b ≤ a + d ∧ d ≤ a + b) ∧ …)  ⊢ False -/ omega]
    --> ⊢ 0 = if c = d ∧ k = m ∧ k ≤ 2 * c then normC a b c else 0
    split_ifs with e
    --> e : c = d ∧ k = m ∧ k ≤ 2 * c  ⊢ 0 = normC a b c
    · obtain ⟨rfl, rfl, e⟩ := e; /-> hd : c < nL;  e : k ≤ 2 * c;  h : ¬(off a b c = 0 ∧ off a b c = 0 ∧ k ≤ 2 * c ∧ k ≤ 2 * c ∧ k + c = k + c) -/ simp [normC, sumC, tj, show off a b c ≠ 0 by omega]
    --> e : ¬(c = d ∧ k = m ∧ k ≤ 2 * c)  ⊢ 0 = 0
    · rfl

theorem orthA {a d b c : ℕ} (ha : a < nl) (hd : d < nL) (hb : b < nL) (hc : c < nl) (i m : ℕ) :
    ∑ k ∈ range MM, ∑ j ∈ range MM, CG a b c i j k * CG d b c m j k = if a = d ∧ i = m ∧ i ≤ 2 * a then normA a b c else 0 := by
  obtain ⟨ua, ub⟩ := fact_denom
  --> ua : 0 < Ua;  ub : 0 < Ub
  by_cases h : off a b c = 0 ∧ off d b c = 0 ∧ i ≤ 2 * a ∧ m ≤ 2 * d ∧ i + d = m + a
  --> h : off a b c = 0 ∧ off d b c = 0 ∧ i ≤ 2 * a ∧ m ≤ 2 * d ∧ i + d = m + a
  · have F := (((fact_orthA a ha d hd b hb c hc).resolve_left (by omega)) i (by omega) m (by omega)).resolve_left (by omega)
    --> F : sumA a d b c i m = if a = d then sumA a a b c 0 0 * binom (2 * a) i else 0
    trans sumA a d b c i m * (nu a i * nu d m / (Ua * Ub))
    --> ⊢ … = sumA a d b c i m * (nu a i * nu d m / (Ua * Ub))
    · rw [rshrink (2 * c + 1) (by sizes) fun i hi => rzero fun j _ => mul_eq_zero_of_left (by by_contra z; have := CG_ne z; omega) _, sumA, sum_mul]
      --> ⊢ ∑ i_1 ∈ range (2 * c + 1), ∑ i_2 ∈ range MM, CG a b c i i_2 i_1 * CG d b c m i_2 i_1 = ∑ i_1 ∈ range (2 * c + 1), (∑ j ∈ range (2 * b + 1), if i + j + c = i_1 + a + b then tj a b c i j * tj d b c m j * (Ua / binom (2 * c) i_1) * (Ub / binom (2 * b) j) else 0) * (nu a i * nu d m / (Ua * Ub))
      refine rcongr fun k _ => ?_
      --> k : ℕ;  x✝ : k < 2 * c + 1
      --> ⊢ ∑ i_1 ∈ range MM, CG a b c i i_1 k * CG d b c m i_1 k = (∑ j ∈ range (2 * b + 1), if i + j + c = k + a + b then tj a b c i j * tj d b c m j * (Ua / binom (2 * c) k) * (Ub / binom (2 * b) j) else 0) * (nu a i * nu d m / (Ua * Ub))
      rw [rshrink (2 * b + 1) (by sizes) fun j hj => mul_eq_zero_of_left (by by_contra z; have := CG_ne z; omega) _, sum_mul]
      --> ⊢ ∑ i_1 ∈ range (2 * b + 1), CG a b c i i_1 k * CG d b c m i_1 k = ∑ i_1 ∈ range (2 * b + 1), (if i + i_1 + c = k + a + b then tj a b c i i_1 * tj d b c m i_1 * (Ua / binom (2 * c) k) * (Ub / binom (2 * b) i_1) else 0) * (nu a i * nu d m / (Ua * Ub))
      refine rcongr fun j _ => ?_
      --> j : ℕ;  x✝ : j < 2 * b + 1
      --> ⊢ CG a b c i j k * CG d b c m j k = (if i + j + c = k + a + b then tj a b c i j * tj d b c m j * (Ua / binom (2 * c) k) * (Ub / binom (2 * b) j) else 0) * (nu a i * nu d m / (Ua * Ub))
      simp only [CG, t3, show m + j + c = k + d + b ↔ i + j + c = k + a + b by omega, div_eq_mul_inv _ (binom _ _), ← nu_sq]
      --> ⊢ (if i + j + c = k + a + b then tj a b c i j else 0) * nu a i * nu b j * nu c k * ((if i + j + c = k + a + b then tj d b c m j else 0) * nu d m * nu b j * nu c k) = (if i + j + c = k + a + b then tj a b c i j * tj d b c m j * (Ua * (nu c k * nu c k)) * (Ub * (nu b j * nu b j)) else 0) * (nu a i * nu d m / (Ua * Ub))
      split_ifs; field_simp; /-> h✝ : ¬i + j + c = k + a + b  ⊢ 0 * nu a i * nu b j * nu c k * (0 * nu d m * nu b j * nu c k) = 0 * (nu a i * nu d m / (Ua * Ub)) -/ simp
    --> ⊢ sumA a d b c i m * (nu a i * nu d m / (Ua * Ub)) = if a = d ∧ i = m ∧ i ≤ 2 * a then normA a b c else 0
    · rw [F]; by_cases e : a = d
      --> e : a = d
      --> ⊢ (if a = d then sumA a a b c 0 0 * binom (2 * a) i else 0) * (nu a i * nu d m / (Ua * Ub)) = …
      · obtain rfl : i = m := by omega
        --> ⊢ … * (nu a i * nu d i / (Ua * Ub)) = if a = d ∧ i = i ∧ i ≤ 2 * a then normA a b c else 0
        subst e; have := binom_ne.2 h.2.2.1
        --> hd : a < nL;  h : off a b c = 0 ∧ off a b c = 0 ∧ i ≤ 2 * a ∧ i ≤ 2 * a ∧ i + a = i + a
        --> F : sumA a a b c i i = if a = a then sumA a a b c 0 0 * binom (2 * a) i else 0
        --> this : binom (2 * a) i ≠ 0
        --> ⊢ (if a = a then sumA a a b c 0 0 * binom (2 * a) i else 0) * (nu a i * nu a i / (Ua * Ub)) = if a = a ∧ i = i ∧ i ≤ 2 * a then normA a b c else 0
        simp [h.2.2.1, nu_sq, normA]; /-> ⊢ sumA a a b c 0 0 * binom (2 * a) i * ((binom (2 * a) i)⁻¹ / (Ua * Ub)) = sumA a a b c 0 0 / (Ua * Ub) -/ field_simp
      --> e : ¬a = d
      --> ⊢ (if a = d then sumA a a b c 0 0 * binom (2 * a) i else 0) * (nu a i * nu d m / (Ua * Ub)) = …
      · simp [e]
  --> h : ¬(off a b c = 0 ∧ off d b c = 0 ∧ i ≤ 2 * a ∧ m ≤ 2 * d ∧ i + d = m + a)
  · rw [rzero fun i _ => rzero fun j _ => by
      --> h : ¬(off a b c = 0 ∧ off d b c = 0 ∧ i✝ ≤ 2 * a ∧ m ≤ 2 * d ∧ i✝ + d = m + a);  x✝¹ : i < MM;  j : ℕ
      --> x✝ : j < MM  ⊢ CG a b c i✝ j i * CG d b c m j i = 0
      by_contra z; rw [← ne_eq, mul_ne_zero_iff] at z; have := CG_ne z.1; have := CG_ne z.2; simp only [off_iff] at h; /-> z : CG a b c i✝ j i ≠ 0 ∧ CG d b c m j i ≠ 0;  this✝ : (a ≤ b + c ∧ b ≤ a + c ∧ c ≤ a + b) ∧ i✝ ≤ 2 * a ∧ j ≤ 2 * b ∧ i ≤ 2 * c ∧ i✝ + j + c = i + a + b;  this : (d ≤ b + c ∧ b ≤ d + c ∧ c ≤ d + b) ∧ m ≤ 2 * d ∧ j ≤ 2 * b ∧ i ≤ 2 * c ∧ m + j + c = i + d + b;  h : ¬((a ≤ b + c ∧ b ≤ a + c ∧ c ≤ a + b) ∧ (d ≤ b + c ∧ b ≤ d + c ∧ c ≤ d + b) ∧ …)  ⊢ False -/ omega]
    --> ⊢ 0 = if a = d ∧ i = m ∧ i ≤ 2 * a then normA a b c else 0
    split_ifs with e
    --> e : a = d ∧ i = m ∧ i ≤ 2 * a  ⊢ 0 = normA a b c
    · obtain ⟨rfl, rfl, e⟩ := e; /-> hd : a < nL;  e : i ≤ 2 * a;  h : ¬(off a b c = 0 ∧ off a b c = 0 ∧ i ≤ 2 * a ∧ i ≤ 2 * a ∧ i + a = i + a) -/ simp [normA, sumA, tj, show off a b c ≠ 0 by omega]
    --> e : ¬(a = d ∧ i = m ∧ i ≤ 2 * a)  ⊢ 0 = 0
    · rfl

theorem normC_eq {a b c : ℕ} (ha : a < nl) (hb : b < nl) (hc : c < nL) :
    normC a b c = ∑ i ∈ range MM, ∑ j ∈ range MM, CG a b c i j 0 * CG a b c i j 0 := by rw [orthC ha hb hc hc]; /-> ⊢ normC a b c = if c = c ∧ 0 = 0 ∧ 0 ≤ 2 * c then normC a b c else 0 -/ simp
theorem normC_swap {a b c : ℕ} (ha : a < nl) (hb : b < nl) (hc : c < nL) : normC b a c = normC a b c := by
  rw [normC_eq ha hb hc, normC_eq hb ha hc, sum_comm]
  --> ⊢ ∑ y ∈ range MM, ∑ x ∈ range MM, CG b a c x y 0 * CG b a c x y 0 = ∑ i ∈ range MM, ∑ j ∈ range MM, CG a b c i j 0 * CG a b c i j 0
  exact rcongr fun i _ => rcongr fun j _ => by rw [CG_swap a b, mul_mul_mul_comm, sgn_sq, one_mul]

theorem ladder {a b c : ℕ} (ha : a < nl) (hb : b < nL) (hc : c < nL) (i j : ℤ) :
    (i + 1) * tz a b c (i + 1) j + (j + 1) * tz a b c i (j + 1) = (a + b + c - i - j) * tz a b c i j ∧
    (2 * a + 1 - i) * tz a b c (i - 1) j + (2 * b + 1 - j) * tz a b c i (j - 1) = (i + j + c - a - b) * tz a b c i j := by
  by_cases h : off a b c = 0 ∧ 0 ≤ i ∧ 0 ≤ j ∧ i < 2 * a + 2 ∧ j < 2 * b + 2
  --> h : off a b c = 0 ∧ 0 ≤ i ∧ 0 ≤ j ∧ i < 2 * ↑a + 2 ∧ j < 2 * ↑b + 2
  · lift i to ℕ using h.2.1; lift j to ℕ using h.2.2.1
    --> i j : ℕ;  h : off a b c = 0 ∧ 0 ≤ ↑i ∧ 0 ≤ ↑j ∧ ↑i < 2 * ↑a + 2 ∧ ↑j < 2 * ↑b + 2
    --> ⊢ (↑↑i + 1) * tz a b c (↑i + 1) ↑j + (↑↑j + 1) * tz a b c (↑i) (↑j + 1) = (↑a + ↑b + ↑c - ↑↑i - ↑↑j) * tz a b c ↑i ↑j ∧ (2 * ↑a + 1 - ↑↑i) * tz a b c (↑i - 1) ↑j + (2 * ↑b + 1 - ↑↑j) * tz a b c (↑i) (↑j - 1) = (↑↑i + ↑↑j + ↑c - ↑a - ↑b) * tz a b c ↑i ↑j
    have F := (fact_ladder a ha b hb c hc).resolve_left (by omega) i (by omega) j (by omega)
    --> F : (↑i + 1) * tj a b c (i + 1) j + (↑j + 1) * tj a b c i (j + 1) = (↑a + ↑b + ↑c - ↑i - ↑j) * tj a b c i j ∧ (((2 * ↑a + 1 - ↑i) * if i = 0 then 0 else tj a b c (i - 1) j) + (2 * ↑b + 1 - ↑j) * if j = 0 then 0 else tj a b c i (j - 1)) = (↑i + ↑j + ↑c - ↑a - ↑b) * tj a b c i j
    rw [tz_cast a b c (x := i + 1) (i + 1) j rfl rfl, tz_cast a b c (y := j + 1) i (j + 1) rfl rfl, tz_cast a b c i j rfl rfl,
      show tz a b c (i - 1) j = if i = 0 then 0 else tj a b c (i - 1) j by cases i <;> simp [tz],
      show tz a b c i (j - 1) = if j = 0 then 0 else tj a b c i (j - 1) by cases j <;> simp [tz]]
    --> ⊢ (↑↑i + 1) * tj a b c (i + 1) j + (↑↑j + 1) * tj a b c i (j + 1) = (↑a + ↑b + ↑c - ↑↑i - ↑↑j) * tj a b c i j ∧ (((2 * ↑a + 1 - ↑↑i) * if i = 0 then 0 else tj a b c (i - 1) j) + (2 * ↑b + 1 - ↑↑j) * if j = 0 then 0 else tj a b c i (j - 1)) = (↑↑i + ↑↑j + ↑c - ↑a - ↑b) * tj a b c i j
    exact F
  --> h : ¬(off a b c = 0 ∧ 0 ≤ i ∧ 0 ≤ j ∧ i < 2 * ↑a + 2 ∧ j < 2 * ↑b + 2)
  · rw [off_iff] at h
    --> h : ¬((a ≤ b + c ∧ b ≤ a + c ∧ c ≤ a + b) ∧ 0 ≤ i ∧ 0 ≤ j ∧ i < 2 * ↑a + 2 ∧ j < 2 * ↑b + 2)
    have Z (n x y : ℤ) (h : n ≠ 0 → ¬((a ≤ b + c ∧ b ≤ a + c ∧ c ≤ a + b) ∧ 0 ≤ x ∧ 0 ≤ y ∧ x ≤ 2 * a ∧ y ≤ 2 * b)) : n * tz a b c x y = 0 := by
      by_cases e : n = 0; simp [e]; /-> e : ¬n = 0 -/ rw [tz_zero (by omega), mul_zero]
    have h1 := Z (i + 1) (i + 1) j (by omega); have h2 := Z (j + 1) i (j + 1) (by omega)
    --> h1 : ↑(i + 1) * tz a b c (i + 1) j = 0;  h2 : ↑(j + 1) * tz a b c i (j + 1) = 0
    have h3 := Z (2 * a + 1 - i) (i - 1) j (by omega); have h4 := Z (2 * b + 1 - j) i (j - 1) (by omega)
    --> h3 : ↑(2 * ↑a + 1 - i) * tz a b c (i - 1) j = 0;  h4 : ↑(2 * ↑b + 1 - j) * tz a b c i (j - 1) = 0
    push_cast at h1 h2 h3 h4
    --> h1 : (↑i + 1) * tz a b c (i + 1) j = 0;  h2 : (↑j + 1) * tz a b c i (j + 1) = 0
    --> h3 : (2 * ↑a + 1 - ↑i) * tz a b c (i - 1) j = 0;  h4 : (2 * ↑b + 1 - ↑j) * tz a b c i (j - 1) = 0
    rw [h1, h2, h3, h4, tz_zero (by omega)]; /-> ⊢ 0 + 0 = (↑a + ↑b + ↑c - ↑i - ↑j) * 0 ∧ 0 + 0 = (↑i + ↑j + ↑c - ↑a - ↑b) * 0 -/ simp

theorem recouple_int {p q r s K : ℕ} (hp : p < nl) (hq : q < nl) (hr : r < nl) (hs : s < nl) (hK : K < nL) (even : (p + q + r + s) % 2 = 0) (i : ℕ) :
    ∀ j k m μ : ℤ, i + j + r + s = k + m + p + q → i + μ + r = k + p + K → tz p K r i μ * tz s K q m μ * iw K μ =
      ∑ L ∈ range nL, ww p q r s K L * (tz p q L i j * tz r s L k m * iw L (k + m + L - r - s)) := by
  induction i with
  | zero =>
    --> ⊢ ∀ (j k m μ : ℤ), ↑0 + j + ↑r + ↑s = k + m + ↑p + ↑q → ↑0 + μ + ↑r = k + ↑p + ↑K → tz p K r (↑0) μ * tz s K q m μ * iw K μ = ∑ L ∈ range nL, ww p q r s K L * (tz p q L (↑0) j * tz r s L k m * iw L (k + m + ↑L - ↑r - ↑s))
    intro j k m μ e1 e2
    --> j k m μ : ℤ;  e1 : ↑0 + j + ↑r + ↑s = k + m + ↑p + ↑q;  e2 : ↑0 + μ + ↑r = k + ↑p + ↑K
    by_cases t : off p K r + off s K q = 0
    swap
    --> t : ¬off p K r + off s K q = 0
    · simp only [ww, t, if_false, zero_mul, sum_const_zero]
      --> ⊢ tz p K r (↑0) μ * tz s K q m μ * iw K μ = 0
      by_cases t1 : off p K r = 0
      --> t1 : off p K r = 0
      · have t2 : ¬off s K q = 0 := by omega
        rw [off_iff] at t2; rw [tz_zero (a := s) (c := q) (i := m) (by omega)]; /-> t2 : ¬(s ≤ K + q ∧ K ≤ s + q ∧ q ≤ s + K)  ⊢ tz p K r (↑0) μ * 0 * iw K μ = 0 -/ simp
      --> t1 : ¬off p K r = 0
      · rw [off_iff] at t1; rw [tz_zero (by omega)]; /-> t1 : ¬(p ≤ K + r ∧ K ≤ p + r ∧ r ≤ p + K)  ⊢ 0 * tz s K q m μ * iw K μ = 0 -/ simp
    --> t : off p K r + off s K q = 0
    by_cases v : 0 ≤ j ∧ 0 ≤ k ∧ 0 ≤ m ∧ j ≤ 2 * q ∧ k ≤ 2 * r ∧ m ≤ 2 * s
    swap
    --> v : ¬(0 ≤ j ∧ 0 ≤ k ∧ 0 ≤ m ∧ j ≤ 2 * ↑q ∧ k ≤ 2 * ↑r ∧ m ≤ 2 * ↑s)
    · rw [rzero fun L _ => by
        --> L : ℕ;  x✝ : L < nL
        --> ⊢ ww p q r s K L * (tz p q L (↑0) j * tz r s L k m * iw L (k + m + ↑L - ↑r - ↑s)) = 0
        by_cases z : 0 ≤ j ∧ j ≤ 2 * q
        --> z : 0 ≤ j ∧ j ≤ 2 * ↑q
        · rw [tz_zero (i := k) (j := m) (by omega)]; /-> ⊢ ww p q r s K L * (tz p q L (↑0) j * 0 * iw L (k + m + ↑L - ↑r - ↑s)) = 0 -/ simp
        --> z : ¬(0 ≤ j ∧ j ≤ 2 * ↑q)
        · rw [tz_zero (by omega)]; /-> ⊢ ww p q r s K L * (0 * tz r s L k m * iw L (k + m + ↑L - ↑r - ↑s)) = 0 -/ simp]
      --> ⊢ tz p K r (↑0) μ * tz s K q m μ * iw K μ = 0
      by_cases z : 0 ≤ k ∧ k ≤ 2 * r
      --> z : 0 ≤ k ∧ k ≤ 2 * ↑r
      · rw [tz_zero (i := m) (by omega)]; /-> ⊢ tz p K r (↑0) μ * 0 * iw K μ = 0 -/ simp
      --> z : ¬(0 ≤ k ∧ k ≤ 2 * ↑r)
      · rw [tz_zero (by omega)]; /-> ⊢ 0 * tz s K q m μ * iw K μ = 0 -/ simp
    --> v : 0 ≤ j ∧ 0 ≤ k ∧ 0 ≤ m ∧ j ≤ 2 * ↑q ∧ k ≤ 2 * ↑r ∧ m ≤ 2 * ↑s
    lift j to ℕ using v.1; lift k to ℕ using v.2.1; lift m to ℕ using v.2.2.1
    --> j k : ℕ;  e2 : ↑0 + μ + ↑r = ↑k + ↑p + ↑K;  m : ℕ;  e1 : ↑0 + ↑j + ↑r + ↑s = ↑k + ↑m + ↑p + ↑q
    --> v : 0 ≤ ↑j ∧ 0 ≤ ↑k ∧ 0 ≤ ↑m ∧ ↑j ≤ 2 * ↑q ∧ ↑k ≤ 2 * ↑r ∧ ↑m ≤ 2 * ↑s
    --> ⊢ tz p K r (↑0) μ * tz s K q (↑m) μ * iw K μ = ∑ L ∈ range nL, ww p q r s K L * (tz p q L ↑0 ↑j * tz r s L ↑k ↑m * iw L (↑k + ↑m + ↑L - ↑r - ↑s))
    have F := ((fact_recouple p hp q hq r hr s hs K hK).resolve_left (by omega) j (by omega) k (by omega) m (by omega)).resolve_left (by omega)
    --> F : crossed p q r s K k m = ∑ L ∈ range nL, if off p q L + off r s L = 0 ∧ p + q ≤ j + L then six p q r s K L * tjT p q 0 j L * tjT r s k m L / binom (2 * L) (j + L - (p + q)) else 0
    have U : Uw ≠ 0 := (mul_pos fact_denom.2 fact_denom.2).ne'
    have t1 := off_iff.1 (show off p K r = 0 by omega)
    --> t1 : p ≤ K + r ∧ K ≤ p + r ∧ r ≤ p + K
    trans crossed p q r s K k m / Uw
    --> ⊢ tz p K r (↑0) μ * tz s K q (↑m) μ * iw K μ = crossed p q r s K k m / Uw
    · rw [crossed]; split_ifs
      --> h✝ : k + p ≤ K + r
      --> ⊢ … = tj p K r 0 (k + p + K - r) * tj s K q m (k + p + K - r) * (Uw / binom (2 * K) (k + p + K - r)) / Uw
      · obtain rfl : μ = (k + p + K - r : ℕ) := by omega
        --> ⊢ tz p K r ↑0 ↑(k + p + K - r) * tz s K q ↑m ↑(k + p + K - r) * iw K ↑(k + p + K - r) = …
        rw [tz_cast _ _ _ _ _ rfl rfl, tz_cast _ _ _ _ _ rfl rfl, iw, Int.toNat_natCast]; /-> ⊢ … * (binom (2 * K) (k + p + K - r))⁻¹ = tj p K r 0 (k + p + K - r) * tj s K q m (k + p + K - r) * … / Uw -/ field_simp
      --> h✝ : ¬k + p ≤ K + r  ⊢ tz p K r (↑0) μ * tz s K q (↑m) μ * iw K μ = 0 / Uw
      · rw [tz_zero (by omega)]; /-> ⊢ 0 * tz s K q (↑m) μ * iw K μ = 0 / Uw -/ simp
    --> ⊢ crossed p q r s K k m / Uw = …
    · rw [F, sum_div]; refine rcongr fun L _ => ?_
      --> L : ℕ;  x✝ : L < nL
      --> ⊢ (if off p q L + off r s L = 0 ∧ p + q ≤ j + L then six p q r s K L * tjT p q 0 j L * tjT r s k m L / binom (2 * L) (j + L - (p + q)) else 0) / Uw = …
      rw [tz_cast _ _ _ _ _ rfl rfl, tz_cast _ _ _ _ _ rfl rfl, ww, if_pos t, tjT, tjT]
      --> ⊢ (if … then six p q r s K L * tj p q L 0 j * tj r s L k m / binom (2 * L) (j + L - (p + q)) else 0) / Uw = six p q r s K L / Uw * (tj p q L 0 j * tj r s L k m * iw L (↑k + ↑m + ↑L - ↑r - ↑s))
      split_ifs with g
      --> g : off p q L + off r s L = 0 ∧ p + q ≤ j + L
      --> ⊢ six p q r s K L * tj p q L 0 j * tj r s L k m / binom (2 * L) (j + L - (p + q)) / Uw = six p q r s K L / Uw * (tj p q L 0 j * tj r s L k m * iw L (↑k + ↑m + ↑L - ↑r - ↑s))
      · rw [iw, show ((k : ℤ) + m + L - r - s).toNat = j + L - (p + q) by omega]; /-> ⊢ … = six p q r s K L / Uw * (tj p q L 0 j * tj r s L k m * (binom (2 * L) (j + L - (p + q)))⁻¹) -/ ring
      --> g : ¬(off p q L + off r s L = 0 ∧ p + q ≤ j + L)
      --> ⊢ 0 / Uw = six p q r s K L / Uw * (tj p q L 0 j * tj r s L k m * iw L (↑k + ↑m + ↑L - ↑r - ↑s))
      · rw [show tj p q L 0 j * tj r s L k m = 0 by
          by_contra z; rw [← ne_eq, mul_ne_zero_iff] at z; have a := tj_ne z.1; have := off_iff.2 a.1; have := off_iff.2 (tj_ne z.2).1; /-> z : tj p q L 0 j ≠ 0 ∧ tj r s L k m ≠ 0;  a : (p ≤ q + L ∧ q ≤ p + L ∧ L ≤ p + q) ∧ 0 ≤ 2 * p ∧ j ≤ 2 * q ∧ p + q ≤ 0 + j + L ∧ 0 + j ≤ p + q + L;  this✝ : off p q L = 0;  this : off r s L = 0  ⊢ False -/ omega]
        --> ⊢ 0 / Uw = six p q r s K L / Uw * (0 * iw L (↑k + ↑m + ↑L - ↑r - ↑s))
        simp
  | succ i ih =>
    --> ih : ∀ (j k m μ : ℤ), ↑i + j + ↑r + ↑s = k + m + ↑p + ↑q → ↑i + μ + ↑r = k + ↑p + ↑K → tz p K r (↑i) μ * tz s K q m μ * iw K μ = ∑ L ∈ range nL, ww p q r s K L * (tz p q L (↑i) j * tz r s L k m * iw L (k + m + ↑L - ↑r - ↑s))
    --> ⊢ ∀ (j k m μ : ℤ), ↑(i + 1) + j + ↑r + ↑s = k + m + ↑p + ↑q → ↑(i + 1) + μ + ↑r = k + ↑p + ↑K → tz p K r (↑(i + 1)) μ * tz s K q m μ * iw K μ = ∑ L ∈ range nL, ww p q r s K L * (tz p q L (↑(i + 1)) j * tz r s L k m * iw L (k + m + ↑L - ↑r - ↑s))
    intro j k m μ e1 e2
    --> j k m μ : ℤ;  e1 : ↑(i + 1) + j + ↑r + ↑s = k + m + ↑p + ↑q;  e2 : ↑(i + 1) + μ + ↑r = k + ↑p + ↑K
    have A := ih (j + 1) k m (μ + 1) (by omega) (by omega)
    --> A : tz p K r (↑i) (μ + 1) * tz s K q m (μ + 1) * iw K (μ + 1) = ∑ L ∈ range nL, ww p q r s K L * (tz p q L (↑i) (j + 1) * tz r s L k m * iw L (k + m + ↑L - ↑r - ↑s))
    have B := ih j (k - 1) m μ (by omega) (by omega)
    --> B : tz p K r (↑i) μ * tz s K q m μ * iw K μ = ∑ L ∈ range nL, ww p q r s K L * (tz p q L (↑i) j * tz r s L (k - 1) m * iw L (k - 1 + m + ↑L - ↑r - ↑s))
    have C := ih j k (m - 1) (μ + 1) (by omega) (by omega)
    --> C : tz p K r (↑i) (μ + 1) * tz s K q (m - 1) (μ + 1) * iw K (μ + 1) = ∑ L ∈ range nL, ww p q r s K L * (tz p q L (↑i) j * tz r s L k (m - 1) * iw L (k + (m - 1) + ↑L - ↑r - ↑s))
    have E1 := congrArg (Int.cast (R := ℝ)) e1; have E2 := congrArg (Int.cast (R := ℝ)) e2
    --> E1 : ↑(↑(i + 1) + j + ↑r + ↑s) = ↑(k + m + ↑p + ↑q);  E2 : ↑(↑(i + 1) + μ + ↑r) = ↑(k + ↑p + ↑K)
    push_cast at E1 E2 ⊢
    --> E1 : ↑i + 1 + ↑j + ↑r + ↑s = ↑k + ↑m + ↑p + ↑q;  E2 : ↑i + 1 + ↑μ + ↑r = ↑k + ↑p + ↑K
    --> ⊢ tz p K r (↑i + 1) μ * tz s K q m μ * iw K μ = ∑ x ∈ range nL, ww p q r s K x * (tz p q x (↑i + 1) j * tz r s x k m * iw x (k + m + ↑x - ↑r - ↑s))
    have S : (i + 1) * ∑ L ∈ range nL, ww p q r s K L * (tz p q L (i + 1) j * tz r s L k m * iw L (k + m + L - r - s)) =
        (2 * r + 1 - k) * (tz p K r i μ * tz s K q m μ * iw K μ) + (2 * s + 1 - m) * (tz p K r i (μ + 1) * tz s K q (m - 1) (μ + 1) * iw K (μ + 1)) -
        (j + 1) * (tz p K r i (μ + 1) * tz s K q m (μ + 1) * iw K (μ + 1)) := by
      rw [A, B, C]; simp only [mul_sum, ← sum_add_distrib, ← sum_sub_distrib]
      refine rcongr fun L hL => ?_
      --> L : ℕ;  hL : L < nL
      --> ⊢ (↑i + 1) * (ww p q r s K L * …) = (2 * ↑r + 1 - ↑k) * (ww p q r s K L * (tz p q L (↑i) j * tz r s L (k - 1) m * iw L (k - 1 + m + ↑L - ↑r - ↑s))) + (2 * ↑s + 1 - ↑m) * (ww p q r s K L * (tz p q L (↑i) j * tz r s L k (m - 1) * iw L (k + (m - 1) + ↑L - ↑r - ↑s))) - (↑j + 1) * (ww p q r s K L * (tz p q L (↑i) (j + 1) * tz r s L k m * iw L (k + m + ↑L - ↑r - ↑s)))
      have l1 := (ladder hp (show q < nL by sizes) hL i j).1; have l2 := (ladder hr (show s < nL by sizes) hL k m).2
      --> l1 : (↑↑i + 1) * tz p q L (↑i + 1) j + (↑j + 1) * tz p q L (↑i) (j + 1) = (↑p + ↑q + ↑L - ↑↑i - ↑j) * tz p q L (↑i) j
      --> l2 : (2 * ↑r + 1 - ↑k) * tz r s L (k - 1) m + (2 * ↑s + 1 - ↑m) * tz r s L k (m - 1) = (↑k + ↑m + ↑L - ↑r - ↑s) * tz r s L k m
      rw [show k - 1 + m + L - r - s = k + m + L - r - s - 1 by ring, show k + (m - 1) + L - r - s = k + m + L - r - s - 1 by ring]
      --> ⊢ … = (2 * ↑r + 1 - ↑k) * (ww p q r s K L * (… * iw L (k + m + ↑L - ↑r - ↑s - 1))) + (2 * ↑s + 1 - ↑m) * (ww p q r s K L * (… * iw L (k + m + ↑L - ↑r - ↑s - 1))) - …
      have l3 : tz p q L i j * tz r s L k m * ((2 * L - (k + m + L - r - s : ℤ) + 1) * iw L (k + m + L - r - s) - (k + m + L - r - s : ℤ) * iw L (k + m + L - r - s - 1)) = 0 := by
        by_cases a : 1 ≤ k + m + L - r - s
        --> a : 1 ≤ k + m + ↑L - ↑r - ↑s
        · by_cases b : k + m + L - r - s ≤ 2 * L
          --> b : k + m + ↑L - ↑r - ↑s ≤ 2 * ↑L
          · rw [iw_step ⟨a, b⟩]; /-> ⊢ tz p q L (↑i) j * tz r s L k m * (… - ↑(k + m + ↑L - ↑r - ↑s) * iw L (k + m + ↑L - ↑r - ↑s - 1)) = 0 -/ simp
          --> b : ¬k + m + ↑L - ↑r - ↑s ≤ 2 * ↑L
          · rw [tz_zero (i := k) (j := m) (by omega)]; /-> ⊢ tz p q L (↑i) j * 0 * … = 0 -/ simp
        --> a : ¬1 ≤ k + m + ↑L - ↑r - ↑s
        · rw [tz_zero (by omega)]; /-> ⊢ 0 * tz r s L k m * … = 0 -/ simp
      push_cast at l3
      --> l3 : tz p q L (↑i) j * tz r s L k m * ((2 * ↑L - (↑k + ↑m + ↑L - ↑r - ↑s) + 1) * iw L (k + m + ↑L - ↑r - ↑s) - (↑k + ↑m + ↑L - ↑r - ↑s) * iw L (k + m + ↑L - ↑r - ↑s - 1)) = 0
      linear_combination ww p q r s K L * (tz r s L k m * iw L (k + m + L - r - s) * (l1 - tz p q L i j * E1) - tz p q L i j * iw L (k + m + L - r - s - 1) * l2 + l3)
    have l1 := (ladder hp hK (show r < nL by sizes) i μ).1; have l2 := (ladder hs hK (show q < nL by sizes) m (μ + 1)).2
    --> l1 : (↑↑i + 1) * tz p K r (↑i + 1) μ + (↑μ + 1) * tz p K r (↑i) (μ + 1) = (↑p + ↑K + ↑r - ↑↑i - ↑μ) * tz p K r (↑i) μ
    --> l2 : (2 * ↑s + 1 - ↑m) * tz s K q (m - 1) (μ + 1) + (2 * ↑K + 1 - ↑(μ + 1)) * tz s K q m (μ + 1 - 1) = (↑m + ↑(μ + 1) + ↑q - ↑s - ↑K) * tz s K q m (μ + 1)
    have l3 : tz p K r i (μ + 1) * tz s K q m μ * ((2 * K - (μ + 1 : ℤ) + 1) * iw K (μ + 1) - (μ + 1 : ℤ) * iw K (μ + 1 - 1)) = 0 := by
      by_cases a : 1 ≤ μ + 1
      --> a : 1 ≤ μ + 1
      · by_cases b : μ + 1 ≤ 2 * K
        --> b : μ + 1 ≤ 2 * ↑K
        · rw [iw_step ⟨a, b⟩]; /-> ⊢ tz p K r (↑i) (μ + 1) * tz s K q m μ * (↑(μ + 1) * iw K (μ + 1 - 1) - ↑(μ + 1) * iw K (μ + 1 - 1)) = 0 -/ simp
        --> b : ¬μ + 1 ≤ 2 * ↑K
        · rw [tz_zero (by omega)]; /-> ⊢ 0 * tz s K q m μ * ((2 * ↑K - ↑(μ + 1) + 1) * iw K (μ + 1) - ↑(μ + 1) * iw K (μ + 1 - 1)) = 0 -/ simp
      --> a : ¬1 ≤ μ + 1
      · rw [tz_zero (i := m) (j := μ) (by omega)]; /-> ⊢ tz p K r (↑i) (μ + 1) * 0 * ((2 * ↑K - ↑(μ + 1) + 1) * iw K (μ + 1) - ↑(μ + 1) * iw K (μ + 1 - 1)) = 0 -/ simp
    rw [add_sub_cancel_right] at l2 l3; push_cast at l2 l3
    --> l2 : … + (2 * ↑K + 1 - (↑μ + 1)) * tz s K q m μ = (↑m + (↑μ + 1) + ↑q - ↑s - ↑K) * tz s K q m (μ + 1)
    --> l3 : tz p K r (↑i) (μ + 1) * tz s K q m μ * ((2 * ↑K - (↑μ + 1) + 1) * iw K (μ + 1) - (↑μ + 1) * iw K μ) = 0
    refine mul_left_cancel₀ (show (i + 1 : ℝ) ≠ 0 by positivity) ?_
    --> ⊢ (↑i + 1) * (tz p K r (↑i + 1) μ * tz s K q m μ * iw K μ) = (↑i + 1) * …
    linear_combination -S + tz s K q m μ * iw K μ * (l1 - tz p K r i μ * E2) - tz p K r i (μ + 1) * iw K (μ + 1) * (l2 + tz s K q m (μ + 1) * (E2 - E1)) + l3

theorem recouple {p q r s K : ℕ} (hp : p < nl) (hq : q < nl) (hr : r < nl) (hs : s < nl) (hK : K < nL) (even : (p + q + r + s) % 2 = 0) (i j k m : ℕ) :
    ∑ μ ∈ range MM, CG p K r i μ k * CG s K q m μ j = ∑ L ∈ range nL, ww p q r s K L * ∑ μ ∈ range MM, CG p q L i j μ * CG r s L k m μ := by
  have Z {a b c i j k a' b' c' i' j' k' : ℕ} (h : ¬(j ≤ 2 * b ∧ k ≤ 2 * c ∧ i + j + c = k + a + b ∧ i' + j' + c' = k' + a' + b')) :
      CG a b c i j k * CG a' b' c' i' j' k' = 0 := by
    by_contra z; rw [← ne_eq, mul_ne_zero_iff] at z; have := CG_ne z.1; have := CG_ne z.2; /-> z : CG a b c i j k ≠ 0 ∧ CG a' b' c' i' j' k' ≠ 0;  this✝ : (a ≤ b + c ∧ b ≤ a + c ∧ c ≤ a + b) ∧ i ≤ 2 * a ∧ j ≤ 2 * b ∧ k ≤ 2 * c ∧ i + j + c = k + a + b;  this : (a' ≤ b' + c' ∧ b' ≤ a' + c' ∧ c' ≤ a' + b') ∧ i' ≤ 2 * a' ∧ j' ≤ 2 * b' ∧ k' ≤ 2 * c' ∧ i' + j' + c' = k' + a' + b'  ⊢ False -/ omega
  by_cases e : i + j + r + s = k + m + p + q
  swap
  --> e : ¬i + j + r + s = k + m + p + q
  · rw [rzero fun _ _ => Z (by omega), rzero fun L _ => by rw [rzero fun _ _ => Z (by omega), mul_zero]]
  --> e : i + j + r + s = k + m + p + q
  have := congrArg (· * (nu p i * nu q j * nu r k * nu s m)) (recouple_int hp hq hr hs hK even i j k m (k + p + K - r - i) (by omega) (by omega))
  --> this : tz p K r (↑i) (↑k + ↑p + ↑K - ↑r - ↑i) * tz s K q (↑m) (↑k + ↑p + ↑K - ↑r - ↑i) * iw K (↑k + ↑p + ↑K - ↑r - ↑i) * (nu p i * nu q j * nu r k * nu s m) = (∑ L ∈ range nL, ww p q r s K L * (tz p q L ↑i ↑j * tz r s L ↑k ↑m * iw L (↑k + ↑m + ↑L - ↑r - ↑s))) * (nu p i * nu q j * nu r k * nu s m)
  simp only [sum_mul] at this
  --> this : … = ∑ i_1 ∈ range nL, ww p q r s K i_1 * (tz p q i_1 ↑i ↑j * tz r s i_1 ↑k ↑m * iw i_1 (↑k + ↑m + ↑i_1 - ↑r - ↑s)) * (nu p i * nu q j * nu r k * nu s m)
  refine Eq.trans ?_ (this.trans (rcongr fun L hL => ?_))
  --> ⊢ … = tz p K r (↑i) (↑k + ↑p + ↑K - ↑r - ↑i) * tz s K q (↑m) (↑k + ↑p + ↑K - ↑r - ↑i) * iw K (↑k + ↑p + ↑K - ↑r - ↑i) * (nu p i * nu q j * nu r k * nu s m)
  · by_cases v : r + i ≤ k + p + K ∧ k + p ≤ K + r + i
    --> v : r + i ≤ k + p + K ∧ k + p ≤ K + r + i
    · obtain ⟨μ, h⟩ : ∃ μ : ℕ, (k : ℤ) + p + K - r - i = μ := ⟨k + p + K - r - i, by omega⟩
      rw [rsingle μ (by sizes) fun _ _ _ => Z (by omega), h, tz_cast _ _ _ _ _ rfl rfl, tz_cast _ _ _ _ _ rfl rfl, iw, Int.toNat_natCast, ← nu_sq,
        CG, CG, t3, t3, if_pos (by omega), if_pos (by omega)]; /-> ⊢ tj p K r i μ * nu p i * nu K μ * nu r k * (tj s K q m μ * nu s m * nu K μ * nu q j) = tj p K r i μ * tj s K q m μ * (nu K μ * nu K μ) * (nu p i * nu q j * nu r k * nu s m) -/ ring
    --> v : ¬(r + i ≤ k + p + K ∧ k + p ≤ K + r + i)
    · rw [rzero fun _ _ => Z (by omega), tz_zero (by omega)]; /-> ⊢ 0 = 0 * … * iw K (↑k + ↑p + ↑K - ↑r - ↑i) * (nu p i * nu q j * nu r k * nu s m) -/ simp
  --> L : ℕ;  hL : L < nL
  --> ⊢ ww p q r s K L * (tz p q L ↑i ↑j * tz r s L ↑k ↑m * iw L (↑k + ↑m + ↑L - ↑r - ↑s)) * (nu p i * nu q j * nu r k * nu s m) = …
  · by_cases v : r + s ≤ k + m + L ∧ k + m ≤ L + r + s
    --> v : r + s ≤ k + m + L ∧ k + m ≤ L + r + s
    · obtain ⟨μ, h⟩ : ∃ μ : ℕ, (k : ℤ) + m + L - r - s = μ := ⟨k + m + L - r - s, by omega⟩
      rw [rsingle μ (by sizes) fun _ _ _ => Z (by omega), h, tz_cast _ _ _ _ _ rfl rfl, tz_cast _ _ _ _ _ rfl rfl, iw, Int.toNat_natCast, ← nu_sq,
        CG, CG, t3, t3, if_pos (by omega), if_pos (by omega)]; /-> ⊢ ww p q r s K L * (tj p q L i j * tj r s L k m * (nu L μ * nu L μ)) * (nu p i * nu q j * nu r k * nu s m) = ww p q r s K L * (tj p q L i j * nu p i * nu q j * nu L μ * (tj r s L k m * nu r k * nu s m * nu L μ)) -/ ring
    --> v : ¬(r + s ≤ k + m + L ∧ k + m ≤ L + r + s)
    · rw [rzero fun _ _ => Z (by omega), tz_zero (by omega)]; /-> ⊢ ww p q r s K L * (0 * tz r s L ↑k ↑m * iw L (↑k + ↑m + ↑L - ↑r - ↑s)) * (nu p i * nu q j * nu r k * nu s m) = ww p q r s K L * 0 -/ simp
end

/-! ## The pair inequality for coefficients, from its blocks of fixed angular momentum -/

theorem fold_sum (n : ℕ) (K : ℕ → ℕ → ℝ) (x : ℕ → ℝ) :
    ∑ i ∈ range n, ∑ j ∈ range (i + 1), x i * (if j < i then K i j + K j i else if j = i then K i i else 0) * x j =
    ∑ i ∈ range n, ∑ j ∈ range n, x i * K i j * x j := by
  induction n with
  --> ⊢ ∑ i ∈ range 0, … = ∑ i ∈ range 0, ∑ j ∈ range 0, x i * K i j * x j
  | zero => simp
  | succ n ih =>
    --> ih : ∑ i ∈ range n, ∑ j ∈ range (i + 1), (x i * if j < i then K i j + K j i else if j = i then K i i else 0) * x j = ∑ i ∈ range n, ∑ j ∈ range n, x i * K i j * x j
    --> ⊢ ∑ i ∈ range (n + 1), … = ∑ i ∈ range (n + 1), ∑ j ∈ range (n + 1), x i * K i j * x j
    rw [sum_range_succ, ih, sum_range_succ _ n, rcongr (n := n) (f := fun j => x n * (if j < n then _ else _) * x j)
      (g := fun j => x n * K n j * x j + x j * K j n * x n) fun j hj => by rw [if_pos hj]; /-> j : ℕ;  hj : j < n  ⊢ x n * (K n j + K j n) * x j = x n * K n j * x j + x j * K j n * x n -/ ring]
    --> ⊢ ∑ i ∈ range n, ∑ j ∈ range n, x i * K i j * x j + (∑ i ∈ range n, (x n * K n i * x i + x i * K i n * x n) + (x n * if n < n then K n n + K n n else if n = n then K n n else 0) * x n) = …
    simp [sum_range_succ, sum_add_distrib]; /-> ⊢ … + (∑ x_1 ∈ range n, x n * K n x_1 * x x_1 + ∑ x_1 ∈ range n, x x_1 * K x_1 n * x n + x n * K n n * x n) = ∑ i ∈ range n, ∑ j ∈ range n, x i * K i j * x j + ∑ x_1 ∈ range n, x n * K n x_1 * x x_1 + (∑ x_1 ∈ range n, x x_1 * K x_1 n * x n + x n * K n n * x n) -/ ring

abbrev Sh := ℕ → ℕ → ℝ
/-- A pair operator, given by its multipoles. -/
abbrev Multi := ℕ → ℕ → ℕ → ℕ → ℕ → ℝ
def ZL (Z : Multi) (L p q r s : ℕ) : ℝ := ∑ K ∈ range nL, ww (sl p) (sl q) (sl r) (sl s) K L * Z K r p q s
def dotS : Sh →ₗ[ℝ] Sh →ₗ[ℝ] ℝ := .mk₂ ℝ (fun x y => ∑ p ∈ range ns, ∑ q ∈ range ns, x p q * y p q)
  (by simp [add_mul, sum_add_distrib]) (by simp [mul_sum, mul_assoc]) (by simp [mul_add, sum_add_distrib]) (by simp [mul_sum, mul_left_comm])
theorem dotS_apply (x y : Sh) : dotS x y = ∑ p ∈ range ns, ∑ q ∈ range ns, x p q * y p q := rfl
def BL (Z : Multi) (L : ℕ) : Sh →ₗ[ℝ] Sh →ₗ[ℝ] ℝ := dotS.compl₂ (.pi fun p => .pi fun q => dotS.flip (ZL Z L p q))
theorem BL_apply (Z : Multi) (L : ℕ) (x y : Sh) : BL Z L x y = dotS x fun p q => dotS y (ZL Z L p q) := rfl
def EvenZ (Z : Multi) : Prop := ∀ K r p q s, (sl p + sl q + sl r + sl s) % 2 ≠ 0 → Z K r p q s = 0
def ZZ (c : ℝ) : Multi := fun K r p q s => if (sl p + sl q + sl r + sl s) % 2 = 0 then zK c K r p q s else 0
theorem ZZ_even (c : ℝ) : EvenZ (ZZ c) := fun _ _ _ _ _ h => if_neg h
theorem gaunt_ne {a b c : ℕ} (h : gaunt a b c ≠ 0) : (a + b + c) % 2 = 0 ∧ a ≤ b + c ∧ b ≤ a + c ∧ c ≤ a + b :=
  wick_ne fun k => h (by simp [gaunt, k])
theorem dens_odd {K q s : ℕ} (h : (sl s + K + sl q) % 2 ≠ 0) (i : ℕ) : Numerics.dens K q s i = 0 :=
  mul_eq_zero_of_left (not_not.1 fun k => h (gaunt_ne k).1) _
theorem zSD_even : EvenZ zSD := fun K r p q s h => by
  --> ⊢ zSD K r p q s = 0
  by_cases k : (sl p + K + sl r) % 2 = 0
  --> k : (sl p + K + sl r) % 2 = 0
  · simp [zSD, densS, dens_odd (show (sl s + K + sl q) % 2 ≠ 0 by omega)]
  --> k : ¬(sl p + K + sl r) % 2 = 0
  · simp [zSD, dens_odd k]
theorem sqM_eq (c : ℝ) (g i j : ℕ) : sqM c g i j = sqD 0 g i j + c * sqD 1 g i j := by
  simp only [sqM]; split_ifs with h
  --> h : blockOf 0 (place 0 g i + j) = g ∧ rowOf 0 (place 0 g i + j) = i ∧ colOf 0 (place 0 g i + j) = j
  --> ⊢ sqT (place 0 g i + j) 0 + c * sqT (place 0 g i + j) 1 = sqD 0 g i j + c * sqD 1 g i j
  · simp only [sqT, h.1, h.2.1, h.2.2]
  --> h : ¬(blockOf 0 (place 0 g i + j) = g ∧ rowOf 0 (place 0 g i + j) = i ∧ colOf 0 (place 0 g i + j) = j)
  --> ⊢ sqD 0 g i j + c * sqD 1 g i j = sqD 0 g i j + c * sqD 1 g i j
  · rfl
theorem zS_eq (K r p q s : ℕ) : zS K r p q s = zSD K r p q s := by
  simp only [zS]; split_ifs with h
  --> ⊢ zST (place 1 (2 * K + K % 2) (gpos K r p) + gpos K q s) = zSD K r p q s
  · simp only [zST, h.1, h.2.1, h.2.2.1, h.2.2.2.1, h.2.2.2.2]
  --> ⊢ zSD K r p q s = zSD K r p q s
  · rfl
theorem ZZ_affine (c : ℝ) : ZZ c = ZZ 0 + c • (ZZ 1 - ZZ 0) := by
  ext K r p q s; simp only [Pi.add_apply, Pi.smul_apply, Pi.sub_apply, ZZ, zK, sqM_eq, smul_eq_mul]; /-> K r p q s : ℕ  ⊢ (long) -/ split_ifs <;> ring
theorem BL_affine (c : ℝ) (L : ℕ) (x y : Sh) : BL (ZZ c) L x y = (1 - c) * BL (ZZ 0) L x y + c * BL (ZZ 1) L x y := by
  rw [ZZ_affine c]; simp only [BL_apply, dotS_apply, ZL, mul_sum, ← sum_add_distrib]
  iterate 5 refine rcongr fun _ _ => ?_
  --> x✝⁸ : x✝⁹ < ns;  x✝⁶ : x✝⁷ < ns;  x✝⁴ : x✝⁵ < ns;  x✝² : x✝³ < ns;  x✝ : x✝¹ < nL
  --> ⊢ x x✝⁹ x✝⁷ * (y x✝⁵ x✝³ * (ww (sl x✝⁹) (sl x✝⁷) (sl x✝⁵) (sl x✝³) x✝¹ L * (ZZ 0 + c • (ZZ 1 - ZZ 0)) x✝¹ x✝⁵ x✝⁹ x✝⁷ x✝³)) = (1 - c) * (x x✝⁹ x✝⁷ * (y x✝⁵ x✝³ * (ww (sl x✝⁹) (sl x✝⁷) (sl x✝⁵) (sl x✝³) x✝¹ L * ZZ 0 x✝¹ x✝⁵ x✝⁹ x✝⁷ x✝³))) + c * (x x✝⁹ x✝⁷ * (y x✝⁵ x✝³ * (ww (sl x✝⁹) (sl x✝⁷) (sl x✝⁵) (sl x✝³) x✝¹ L * ZZ 1 x✝¹ x✝⁵ x✝⁹ x✝⁷ x✝³)))
  simp; /-> ⊢ x x✝⁹ x✝⁷ * (y x✝⁵ x✝³ * (… * (ZZ 0 x✝¹ x✝⁵ x✝⁹ x✝⁷ x✝³ + c * (ZZ 1 x✝¹ x✝⁵ x✝⁹ x✝⁷ x✝³ - ZZ 0 x✝¹ x✝⁵ x✝⁹ x✝⁷ x✝³)))) = … -/ ring

def unit2 (p q : ℕ) : Sh := fun a b => if a = p ∧ b = q then 1 else 0
theorem dotS_unit {p q : ℕ} (hp : p < ns) (hq : q < ns) (y : Sh) : dotS (unit2 p q) y = y p q := by
  simp [dotS_apply, unit2, ite_and, hp, hq]
def Em (b i : ℕ) : Sh := unit2 (pfst b i) (psnd b i) + swapSign b (pfst b i) (psnd b i) • unit2 (psnd b i) (pfst b i)
def flipS (L : ℕ) : Sh →ₗ[ℝ] Sh where
  toFun x p q := sgn (sl p + sl q + L) * x q p
  map_add' x y := by ext; /-> ⊢ sgn (sl x✝¹ + sl x✝ + L) * (x + y) x✝ x✝¹ = ((fun p q => sgn (sl p + sl q + L) * x q p) + fun p q => sgn (sl p + sl q + L) * y q p) x✝¹ x✝ -/ simp [mul_add]
  map_smul' c x := by ext; simp; /-> ⊢ sgn (sl x✝¹ + sl x✝ + L) * (c * x x✝ x✝¹) = c * (sgn (sl x✝¹ + sl x✝ + L) * x x✝ x✝¹) -/ ring
theorem flipS_apply (L : ℕ) (x : Sh) (p q : ℕ) : flipS L x p q = sgn (sl p + sl q + L) * x q p := rfl
def normS (L : ℕ) : Sh →ₗ[ℝ] Sh where
  toFun x p q := normC (sl p) (sl q) L * x p q
  map_add' x y := by ext; /-> ⊢ normC (sl x✝¹) (sl x✝) L * (x + y) x✝¹ x✝ = ((fun p q => normC (sl p) (sl q) L * x p q) + fun p q => normC (sl p) (sl q) L * y p q) x✝¹ x✝ -/ simp [mul_add]
  map_smul' c x := by ext; simp; /-> ⊢ normC (sl x✝¹) (sl x✝) L * (c * x x✝¹ x✝) = c * (normC (sl x✝¹) (sl x✝) L * x x✝¹ x✝) -/ ring
theorem normS_apply (L : ℕ) (x : Sh) (p q : ℕ) : normS L x p q = normC (sl p) (sl q) L * x p q := rfl
def partS (b : ℕ) (x : Sh) : Sh := fun p q => if (sl p + sl q) % 2 = b / 2 % 2 then (x p q + swapSign b p q * x q p) / 2 else 0
def Par (n : ℕ) (x : Sh) : Prop := ∀ p q, (sl p + sl q) % 2 ≠ n → x p q = 0
theorem BL_par {Z : Multi} (hZ : EvenZ Z) (L : ℕ) {n m : ℕ} {x y : Sh} (hx : Par n x) (hy : Par m y) (h : n ≠ m) : BL Z L x y = 0 := by
  rw [BL_apply, dotS_apply]; refine rzero fun p _ => rzero fun q _ => ?_
  --> p : ℕ;  x✝¹ : p < ns;  q : ℕ;  x✝ : q < ns  ⊢ x p q * (dotS y) (ZL Z L p q) = 0
  by_cases a : (sl p + sl q) % 2 = n; swap; /-> a : ¬(sl p + sl q) % 2 = n -/ simp [hx p q a]
  --> a : (sl p + sl q) % 2 = n
  refine mul_eq_zero_of_right _ (rzero fun r _ => rzero fun s _ => ?_)
  --> r : ℕ;  x✝¹ : r < ns;  s : ℕ;  x✝ : s < ns  ⊢ y r s * ZL Z L p q r s = 0
  by_cases b : (sl r + sl s) % 2 = m; swap; /-> b : ¬(sl r + sl s) % 2 = m -/ simp [hy r s b]
  --> b : (sl r + sl s) % 2 = m
  simp [ZL, fun K => hZ K r p q s (by omega)]
theorem swapSign_comm (b p q : ℕ) : swapSign b q p = swapSign b p q := sgn_congr (by omega)
theorem swapSign_sq (b p q : ℕ) : swapSign b p q * swapSign b p q = 1 := sgn_sq _

abbrev Ix := ℕ × ℕ
def II : Finset Ix := range ns ×ˢ range MM
theorem sum_II {M : Type*} [AddCommMonoid M] (f : Ix → M) : ∑ p ∈ II, f p = ∑ a ∈ range ns, ∑ m ∈ range MM, f (a, m) := sum_product _ _ _
theorem mem_II {p : Ix} : p ∈ II ↔ p.1 < ns ∧ p.2 < MM := by simp [II]
abbrev Four := Ix → Ix → Ix → Ix → ℝ
def cg (K μ : ℕ) (r p : Ix) : ℝ := CG (sl p.1) K (sl r.1) p.2 μ r.2
def cp (L μ : ℕ) (p q : Ix) : ℝ := CG (sl p.1) (sl q.1) L p.2 q.2 μ
def TT (Z : Multi) : Four := fun p q r s => ∑ K ∈ range nL, Z K r.1 p.1 q.1 s.1 * ∑ μ ∈ range MM, cg K μ r p * cg K μ q s
/-- The expectation of a pair operator, for the pair density matrix `Γ`. -/
def PH (Γ : Four) : Multi →ₗ[ℝ] ℝ where
  toFun Z := ∑ p ∈ II, ∑ q ∈ II, ∑ r ∈ II, ∑ s ∈ II, TT Z p q r s * Γ p q r s
  map_add' _ _ := by simp only [TT, Pi.add_apply, add_mul, sum_add_distrib]
  map_smul' _ _ := by simp only [TT, Pi.smul_apply, smul_eq_mul, mul_assoc, ← mul_sum, RingHom.id_apply]
theorem PH_apply (Γ : Four) (Z : Multi) : PH Γ Z = ∑ p ∈ II, ∑ q ∈ II, ∑ r ∈ II, ∑ s ∈ II, TT Z p q r s * Γ p q r s := rfl
def hat (c : Ix → Ix → ℝ) (L μ : ℕ) : Sh := fun a b =>
  if a < ns ∧ b < ns then ∑ i ∈ range MM, ∑ j ∈ range MM, cp L μ (a, i) (b, j) * c (a, i) (b, j) else 0
theorem dot_hat (c : Ix → Ix → ℝ) (L μ : ℕ) (y : Sh) : dotS (hat c L μ) y = ∑ p ∈ II, ∑ q ∈ II, cp L μ p q * c p q * y p.1 q.1 := by
  simp only [dotS_apply, sum_II]
  --> ⊢ ∑ p ∈ range ns, ∑ q ∈ range ns, hat c L μ p q * y p q = ∑ x ∈ range ns, ∑ x_1 ∈ range MM, ∑ x_2 ∈ range ns, ∑ x_3 ∈ range MM, cp L μ (x, x_1) (x_2, x_3) * c (x, x_1) (x_2, x_3) * y x x_2
  refine rcongr fun a ha => (rcongr fun b hb => ?_).trans sum_comm
  --> a : ℕ;  ha : a < ns;  b : ℕ;  hb : b < ns
  --> ⊢ hat c L μ a b * y a b = ∑ y_1 ∈ range MM, ∑ x ∈ range MM, cp L μ (a, y_1) (b, x) * c (a, y_1) (b, x) * y a b
  simp only [hat, ha, hb, and_self, if_true, sum_mul]
theorem hat_flip (c : Ix → Ix → ℝ) (L μ : ℕ) : hat (fun p q => c q p) L μ = flipS L (hat c L μ) := by
  ext a b; simp only [flipS_apply, hat, and_comm (a := b < ns)]; split_ifs; swap; /-> a b : ℕ;  h✝ : ¬(a < ns ∧ b < ns)  ⊢ 0 = sgn (sl a + sl b + L) * 0 -/ simp
  --> a b : ℕ;  h✝ : a < ns ∧ b < ns
  --> ⊢ ∑ x ∈ range MM, ∑ x_1 ∈ range MM, cp L μ (a, x) (b, x_1) * c (b, x_1) (a, x) = sgn (sl a + sl b + L) * ∑ i ∈ range MM, ∑ j ∈ range MM, cp L μ (b, i) (a, j) * c (b, i) (a, j)
  rw [sum_comm]; simp only [mul_sum]
  --> ⊢ ∑ y ∈ range MM, ∑ x ∈ range MM, cp L μ (a, x) (b, y) * c (b, y) (a, x) = ∑ x ∈ range MM, ∑ i ∈ range MM, sgn (sl a + sl b + L) * (cp L μ (b, x) (a, i) * c (b, x) (a, i))
  refine rcongr fun i _ => rcongr fun j _ => ?_
  --> i : ℕ;  x✝¹ : i < MM;  j : ℕ;  x✝ : j < MM
  --> ⊢ cp L μ (a, j) (b, i) * c (b, i) (a, j) = sgn (sl a + sl b + L) * (cp L μ (b, i) (a, j) * c (b, i) (a, j))
  simp only [cp]; /-> ⊢ CG (sl a) (sl b) L j i μ * c (b, i) (a, j) = sgn (sl a + sl b + L) * (CG (sl b) (sl a) L i j μ * c (b, i) (a, j)) -/ rw [CG_swap (sl b), add_comm (sl b), mul_assoc]
def outer (c d : Ix → Ix → ℝ) : Four := fun p q r s => c p q * d r s
/-- The interaction of the smeared charges and spins. -/
def KK (Γ : Four) : ℝ := PH Γ (ZZ (-1)) - 2 * PH (fun p q r s => Γ p q s r) (ZZ 1 - ZZ 0)

section
variable [Fact Facts]
theorem sl_lt {a : ℕ} (h : a < ns) : sl a < nl := (fact_shells a h).1

theorem block_matrix {b : ℕ} (hb : b < 4 * nL) (x : ℕ → ℝ) : ∃ y : ℕ → ℝ,
    ∑ i ∈ range (psize b), ∑ j ∈ range (psize b), x i * blockK b i j * x j ≤
    2 * ∑ i ∈ range (psize b), y i * x i - ∑ i ∈ range (psize b), ∑ j ∈ range (psize b), y i * blockS b i j * y j := by
  have sh (x) : short x = x := by simp [short]
  have lay := fact_layout b hb
  --> lay : ∀ i < psize b, ∀ j < psize b, blockOf 2 (place 2 b i + j) = b ∧ rowOf 2 (place 2 b i + j) = i ∧ colOf 2 (place 2 b i + j) = j
  have hS (i) (hi : i < psize b) (j) (hj : j < psize b) : matS (place 2 b i + j) = blockS b i j := by
    obtain ⟨a, b, c⟩ := lay i hi j hj; /-> hb : b✝ < 4 * nL;  lay : ∀ i < psize b✝, ∀ j < psize b✝, blockOf 2 (place 2 b✝ i + j) = b✝ ∧ rowOf 2 (place 2 b✝ i + j) = i ∧ colOf 2 (place 2 b✝ i + j) = j;  hi : i < psize b✝;  hj : j < psize b✝;  a : blockOf 2 (place 2 b✝ i + j) = b✝;  b : rowOf 2 (place 2 b✝ i + j) = i;  c : colOf 2 (place 2 b✝ i + j) = j  ⊢ matS (place 2 b✝ i + j) = blockS b✝ i j -/ rw [matS, a, b, c, sh]
  have hM (i) (hi : i < psize b) (j) (hj : j < psize b) : pairM b i j = blockS b i j -
      ∑ k ∈ range (psize b), blockS b i k * ∑ m ∈ range (k + 1), foldK b k m * blockS b j m - if i = j then 1 / huge else 0 := by
    simp only [pairM]; rw [hS i hi j hj]; congr 2
    --> ⊢ ∑ k ∈ range (psize b), matS (place 2 b i + k) * matSK (place 2 b j + k) = …
    refine rcongr fun k hk => ?_
    --> k : ℕ;  hk : k < psize b
    --> ⊢ matS (place 2 b i + k) * matSK (place 2 b j + k) = blockS b i k * ∑ m ∈ range (k + 1), foldK b k m * blockS b j m
    obtain ⟨e1, e2, e3⟩ := lay j hj k hk
    --> e1 : blockOf 2 (place 2 b j + k) = b;  e2 : rowOf 2 (place 2 b j + k) = j
    --> e3 : colOf 2 (place 2 b j + k) = k
    simp only [matSK, sh]; rw [hS i hi k hk, e1, e2, e3]; congr 1
    --> ⊢ ∑ k_1 ∈ range (k + 1), matK (place 2 b k + k_1) * matS (place 2 b j + k_1) = …
    refine rcongr fun m hm => ?_
    --> m : ℕ;  hm : m < k + 1
    --> ⊢ matK (place 2 b k + m) * matS (place 2 b j + m) = foldK b k m * blockS b j m
    obtain ⟨e1, e2, e3⟩ := lay k hk m (by omega)
    --> e1 : blockOf 2 (place 2 b k + m) = b;  e2 : rowOf 2 (place 2 b k + m) = k
    --> e3 : colOf 2 (place 2 b k + m) = m
    rw [hS j hj m (by omega), matK, e1, e2, e3]
  have P := fact_pairPSD b hb
  --> P : psd (psize b) fun i j => pairM b i j
  generalize psize b = n at hM P
  --> n : ℕ
  --> hM : ∀ i < n, ∀ j < n, pairM b i j = blockS b i j - ∑ k ∈ range n, … - if i = j then 1 / huge else 0
  --> P : psd n fun i j => pairM b i j
  --> ⊢ ∃ y, ∑ i ∈ range n, ∑ j ∈ range n, x i * blockK b i j * x j ≤ 2 * ∑ i ∈ range n, y i * x i - ∑ i ∈ range n, ∑ j ∈ range n, y i * blockS b i j * y j
  have key (y x : ℕ → ℝ) (h : ∀ j < n, x j = ∑ i ∈ range n, y i * blockS b i j) :
      ∑ i ∈ range n, ∑ j ∈ range n, y i * blockS b i j * y j = ∑ i ∈ range n, y i * x i ∧
      ∑ i ∈ range n, ∑ j ∈ range n, x i * blockK b i j * x j + ∑ i ∈ range n, y i * (1 / huge) * y i ≤ ∑ i ∈ range n, y i * x i := by
    have e : ∑ i ∈ range n, ∑ j ∈ range n, y i * blockS b i j * y j = ∑ i ∈ range n, y i * x i :=
      sum_comm.trans (rcongr fun j hj => by rw [h j hj, ← sum_mul, mul_comm])
    refine ⟨e, ?_⟩
    --> ⊢ ∑ i ∈ range n, ∑ j ∈ range n, x i * blockK b i j * x j + ∑ i ∈ range n, y i * (1 / huge) * y i ≤ ∑ i ∈ range n, y i * x i
    have := P y
    rw [rcongr fun i hi => rcongr fun j hj => by beta_reduce; rw [hM i hi j hj]] at this
    simp only [mul_sub, sub_mul, sum_sub_distrib, e] at this
    --> this : 0 ≤ ∑ i ∈ range n, y i * x i - ∑ x ∈ range n, ∑ x_1 ∈ range n, (y x * ∑ k ∈ range n, blockS b x k * ∑ m ∈ range (k + 1), foldK b k m * blockS b x_1 m) * y x_1 - ∑ x ∈ range n, ∑ x_1 ∈ range n, (y x * if x = x_1 then 1 / huge else 0) * y x_1
    rw [sub_sub, sub_nonneg] at this
    --> this : … + … ≤ ∑ i ∈ range n, y i * x i
    refine le_trans (le_of_eq ?_) this; congr 1
    --> ⊢ … = ∑ x ∈ range n, ∑ x_1 ∈ range n, (y x * ∑ k ∈ range n, blockS b x k * ∑ m ∈ range (k + 1), foldK b k m * blockS b x_1 m) * y x_1
    · rw [← fold_sum]; simp only [mul_sum, sum_mul]
      --> ⊢ ∑ i ∈ range n, ∑ j ∈ range (i + 1), (x i * if j < i then blockK b i j + blockK b j i else if j = i then blockK b i i else 0) * x j = ∑ x ∈ range n, ∑ x_1 ∈ range n, ∑ x_2 ∈ range n, ∑ i ∈ range (x_2 + 1), y x * (blockS b x x_2 * (foldK b x_2 i * blockS b x_1 i)) * y x_1
      refine (rcongr fun k hk => (rcongr fun m hm => ?_).trans pull3.symm).trans pull3.symm
      --> k : ℕ;  hk : k < n;  m : ℕ;  hm : m < k + 1
      --> ⊢ (x k * if m < k then blockK b k m + blockK b m k else if m = k then blockK b k k else 0) * x m = ∑ a ∈ range n, ∑ b_1 ∈ range n, y a * (blockS b a k * (foldK b k m * blockS b b_1 m)) * y b_1
      rw [h k hk, h m (by omega), sum_mul, sum_mul_sum]; simp only [foldK, sh]
      --> ⊢ ∑ i ∈ range n, ∑ j ∈ range n, (y i * blockS b i k * …) * (y j * blockS b j m) = ∑ x ∈ range n, ∑ x_1 ∈ range n, y x * (blockS b x k * ((if m < k then blockK b k m + blockK b m k else if m = k then blockK b k k else 0) * blockS b x_1 m)) * y x_1
      exact rcongr fun _ _ => rcongr fun _ _ => by ring
    --> ⊢ … = ∑ x ∈ range n, ∑ x_1 ∈ range n, (y x * if x = x_1 then 1 / huge else 0) * y x_1
    · exact rcongr fun i hi => by simp [hi]
  let ext (y : Fin n → ℝ) (i : ℕ) : ℝ := if h : i < n then y ⟨i, h⟩ else 0
  let F := Matrix.vecMulLinear (Matrix.of fun i j : Fin n => blockS b i j)
  have hF (y j) (hj : j < n) : F y ⟨j, hj⟩ = ∑ i ∈ range n, ext y i * blockS b i j := by
    simp [F, ext, sum_range, Matrix.vecMul, dotProduct]
  have inj : Function.Injective F := (injective_iff_map_eq_zero F).2 fun y hy => by
    --> y : Fin n → ℝ;  hy : F y = 0  ⊢ y = 0
    have := (key (ext y) 0 fun j hj => by rw [← hF y j hj, hy]; rfl).2
    --> this : ∑ i ∈ range n, ∑ j ∈ range n, 0 i * blockK b i j * 0 j + ∑ i ∈ range n, ext y i * (1 / huge) * ext y i ≤ ∑ i ∈ range n, ext y i * 0 i
    have p : 0 < 1 / huge := by unfold huge; /-> ⊢ 0 < 1 / 2 ^ 262 -/ positivity
    simp only [Pi.zero_apply, mul_zero, sum_const_zero, zero_add, mul_right_comm _ (1 / huge), ← sum_mul] at this
    --> this : (∑ i ∈ range n, ext y i * ext y i) * (1 / huge) ≤ 0
    have z := (sum_mul_self_eq_zero_iff _ _).1 (le_antisymm (nonpos_of_mul_nonpos_left this p) (sum_nonneg fun _ _ => mul_self_nonneg _))
    --> z : ∀ i ∈ range n, ext y i = 0
    ext i; /-> i : Fin n  ⊢ y i = 0 i -/ simpa [ext] using z i (by simp)
  obtain ⟨y, hy⟩ := LinearMap.surjective_of_injective inj fun j => x j
  --> y : Fin n → ℝ;  hy : F y = fun j => x ↑j
  obtain ⟨e, l⟩ := key (ext y) x fun j hj => by rw [← hF y j hj, hy]
  --> e : ∑ i ∈ range n, ∑ j ∈ range n, ext y i * blockS b i j * ext y j = ∑ i ∈ range n, ext y i * x i
  --> l : ∑ i ∈ range n, ∑ j ∈ range n, x i * blockK b i j * x j + ∑ i ∈ range n, ext y i * (1 / huge) * ext y i ≤ ∑ i ∈ range n, ext y i * x i
  refine ⟨ext y, ?_⟩
  --> ⊢ … ≤ 2 * ∑ i ∈ range n, ext y i * x i - ∑ i ∈ range n, ∑ j ∈ range n, ext y i * blockS b i j * ext y j
  have : 0 ≤ ∑ i ∈ range n, ext y i * (1 / huge) * ext y i :=
    sum_nonneg fun i _ => by rw [mul_right_comm]; /-> i : ℕ;  x✝ : i ∈ range n  ⊢ 0 ≤ ext y i * ext y i * (1 / huge) -/ exact mul_nonneg (mul_self_nonneg _) (by unfold huge; /-> ⊢ 0 ≤ 1 / 2 ^ 262 -/ positivity)
  linarith

theorem ZL_eq (Z : Multi) (L : ℕ) {p r : ℕ} (hp : p < ns) (hr : r < ns) (q s : ℕ) : ZL Z L p q r s =
    (∑ K ∈ range (min (sl p + sl r) (sl s + sl q) + 1),
      if off (sl p) K (sl r) + off (sl s) K (sl q) = 0 then six (sl p) (sl q) (sl r) (sl s) K L * Z K r p q s else 0) / Uw := by
  have := sl_lt hp; have := sl_lt hr
  --> this✝ : sl p < nl;  this : sl r < nl
  rw [ZL, rshrink (min (sl p + sl r) (sl s + sl q) + 1) (by sizes) fun K hK => by rw [ww, if_neg (by unfold off; omega), zero_mul], sum_div]
  --> ⊢ ∑ i ∈ …, ww (sl p) (sl q) (sl r) (sl s) i L * Z i r p q s = ∑ i ∈ range (min (sl p + sl r) (sl s + sl q) + 1), (if off (sl p) i (sl r) + off (sl s) i (sl q) = 0 then six (sl p) (sl q) (sl r) (sl s) i L * Z i r p q s else 0) / Uw
  exact rcongr fun K _ => by rw [ww]; /-> K : ℕ;  x✝ : K < min (sl p + sl r) (sl s + sl q) + 1  ⊢ (if off (sl p) K (sl r) + off (sl s) K (sl q) = 0 then six (sl p) (sl q) (sl r) (sl s) K L / Uw else 0) * Z K r p q s = (if off (sl p) K (sl r) + off (sl s) K (sl q) = 0 then six (sl p) (sl q) (sl r) (sl s) K L * Z K r p q s else 0) / Uw -/ split_ifs <;> ring
theorem ZL_K (c : ℝ) (L : ℕ) {p q r s : ℕ} (hp : p < ns) (hr : r < ns) (h : (sl p + sl q + sl r + sl s) % 2 = 0) :
    ZL (ZZ c) L p q r s = pairK c L p q r s / Uw := by
  rw [ZL_eq _ _ hp hr]; simp only [ZZ, h, if_true]; /-> ⊢ (∑ x ∈ range (min (sl p + sl r) (sl s + sl q) + 1), if off (sl p) x (sl r) + off (sl s) x (sl q) = 0 then six (sl p) (sl q) (sl r) (sl s) x L * zK c x r p q s else 0) / Uw = pairK c L p q r s / Uw -/ rfl
theorem ZL_S (L : ℕ) {p q r s : ℕ} (hp : p < ns) (hr : r < ns) : ZL zSD L p q r s = pairS L p q r s / Uw := by
  rw [ZL_eq _ _ hp hr, pairS]; congr 1
  --> ⊢ (∑ K ∈ range (min (sl p + sl r) (sl s + sl q) + 1), if off (sl p) K (sl r) + off (sl s) K (sl q) = 0 then six (sl p) (sl q) (sl r) (sl s) K L * zSD K r p q s else 0) = ∑ K ∈ range (min (sl p + sl r) (sl s + sl q) + 1), if (sl p + K + sl r) % 2 = 0 ∧ off (sl p) K (sl r) + off (sl s) K (sl q) = 0 then six (sl p) (sl q) (sl r) (sl s) K L * zS K r p q s else 0
  refine rcongr fun K _ => ?_
  --> K : ℕ;  x✝ : K < min (sl p + sl r) (sl s + sl q) + 1  ⊢ (if … then … else 0) = …
  by_cases k : (sl p + K + sl r) % 2 = 0
  --> k : (sl p + K + sl r) % 2 = 0
  · simp only [k, true_and, zS_eq]
  --> k : ¬(sl p + K + sl r) % 2 = 0
  · simp only [k, false_and]; /-> ⊢ … = if False then … else 0 -/ simp [zSD, dens_odd k]

theorem block_form {b : ℕ} (hb : b < 4 * nL) (x : Sh) (hx : ∀ p q, x p q ≠ 0 → p < ns ∧ q < ns ∧ off (sl p) (sl q) (b / 4) = 0) :
    ∃ y : Sh, Par (b / 2 % 2) (normS (b / 4) y) ∧ dotS y (flipS (b / 4) x) = sgn b * dotS y x ∧
      BL (ZZ (-1 - 2 * sgn b)) (b / 4) (partS b x) (partS b x) ≤ 2 * dotS y x - BL zSD (b / 4) (normS (b / 4) y) (normS (b / 4) y) := by
  have F := fact_pairs b hb
  --> F : ∀ i < psize b, pfst b i < ns ∧ psnd b i < ns ∧ (sl (pfst b i) + sl (psnd b i)) % 2 = b / 2 % 2 ∧ 0 < pscale b i
  have dE (i) (hi : i < psize b) (y : Sh) : dotS (Em b i) y = y (pfst b i) (psnd b i) + swapSign b (pfst b i) (psnd b i) * y (psnd b i) (pfst b i) := by
    simp [Em, dotS_unit, (F i hi).1, (F i hi).2.1]
  obtain ⟨y, hy⟩ := block_matrix hb fun i => dotS (Em b i) x / pscale b i
  --> y : ℕ → ℝ
  --> hy : ∑ i ∈ range (psize b), ∑ j ∈ range (psize b), (dotS (Em b i)) x / pscale b i * blockK b i j * ((dotS (Em b j)) x / pscale b j) ≤ 2 * ∑ i ∈ range (psize b), y i * ((dotS (Em b i)) x / pscale b i) - ∑ i ∈ range (psize b), ∑ j ∈ range (psize b), y i * blockS b i j * y j
  have eN : normS (b / 4) (∑ i ∈ range (psize b), (y i / pscale b i) • Em b i) = ∑ i ∈ range (psize b), (y i * pscale b i) • Em b i := by
    rw [map_sum]; refine rcongr fun i hi => ?_
    --> i : ℕ;  hi : i < psize b
    --> ⊢ (normS (b / 4)) ((y i / pscale b i) • Em b i) = (y i * pscale b i) • Em b i
    obtain ⟨h1, h2, -, h3⟩ := F i hi
    --> h1 : pfst b i < ns;  h2 : psnd b i < ns;  h3 : 0 < pscale b i
    have u (p q) : normS (b / 4) (unit2 p q) = normC (sl p) (sl q) (b / 4) • unit2 p q := by
      ext; simp only [normS_apply, Pi.smul_apply, unit2]; /-> ⊢ (normC (sl x✝¹) (sl x✝) (b / 4) * if x✝¹ = p ∧ x✝ = q then 1 else 0) = normC (sl p) (sl q) (b / 4) • if x✝¹ = p ∧ x✝ = q then 1 else 0 -/ split_ifs with h <;> simp [h]
    have e : normC (sl (pfst b i)) (sl (psnd b i)) (b / 4) = pscale b i ^ 2 := (Real.sq_sqrt (Real.sqrt_pos.1 h3).le).symm
    simp only [Em, map_add, map_smul, u, normC_swap (sl_lt h1) (sl_lt h2) (show b / 4 < nL by omega), e]
    --> ⊢ (y i / pscale b i) • (pscale b i ^ 2 • unit2 (pfst b i) (psnd b i) + swapSign b (pfst b i) (psnd b i) • pscale b i ^ 2 • unit2 (psnd b i) (pfst b i)) = (y i * pscale b i) • (unit2 (pfst b i) (psnd b i) + swapSign b (pfst b i) (psnd b i) • unit2 (psnd b i) (pfst b i))
    match_scalars <;> field_simp
  have eX : partS b x = ∑ i ∈ range (psize b), (dotS (Em b i) x / pscale b i * pweight b i) • Em b i := by
    ext p q; simp only [Finset.sum_apply, Pi.smul_apply, smul_eq_mul]
    --> p q : ℕ
    --> ⊢ partS b x p q = ∑ x_1 ∈ range (psize b), (dotS (Em b x_1)) x / pscale b x_1 * pweight b x_1 * Em b x_1 p q
    trans partS b x p q * (∑ i ∈ range (psize b), if (pfst b i = p ∧ psnd b i = q) ∨ (pfst b i = q ∧ psnd b i = p) then 1 else 0 : ℕ)
    --> ⊢ partS b x p q = partS b x p q * ↑(∑ i ∈ range (psize b), if pfst b i = p ∧ psnd b i = q ∨ pfst b i = q ∧ psnd b i = p then 1 else 0)
    · by_cases z : partS b x p q = 0
      --> z : partS b x p q = 0
      · simp [z]
      --> z : ¬partS b x p q = 0
      have v : p < ns ∧ q < ns ∧ off (sl p) (sl q) (b / 4) = 0 := by
        by_cases z1 : x p q = 0
        --> z1 : x p q = 0
        · have := hx q p fun z2 => z (by simp [partS, z1, z2]); rw [off_iff] at this ⊢; /-> this : q < ns ∧ p < ns ∧ sl q ≤ sl p + b / 4 ∧ sl p ≤ sl q + b / 4 ∧ b / 4 ≤ sl q + sl p  ⊢ p < ns ∧ q < ns ∧ sl p ≤ sl q + b / 4 ∧ sl q ≤ sl p + b / 4 ∧ b / 4 ≤ sl p + sl q -/ omega
        --> z1 : ¬x p q = 0
        · exact hx p q z1
      rcases fact_count b hb p v.1 q v.2.1 with h | h | ⟨rfl, h⟩ | h
      --> h : off (sl p) (sl q) (b / 4) ≠ 0
      · omega
      --> h : (sl p + sl q) % 2 ≠ b / 2 % 2
      · exact (z (if_neg h)).elim
      --> h : (b / 4 + b) % 2 = 1;  z : ¬partS b x p p = 0;  v : p < ns ∧ p < ns ∧ off (sl p) (sl p) (b / 4) = 0
      --> ⊢ partS b x p p = partS b x p p * ↑(∑ i ∈ range (psize b), if pfst b i = p ∧ psnd b i = p ∨ pfst b i = p ∧ psnd b i = p then 1 else 0)
      · exact (z (by simp [partS, show swapSign b p p = -1 from if_neg (by omega)])).elim
      --> h : (∑ i ∈ range (psize b), if pfst b i = p ∧ psnd b i = q ∨ pfst b i = q ∧ psnd b i = p then 1 else 0) = 1
      · rw [h]; /-> ⊢ partS b x p q = partS b x p q * ↑1 -/ simp
    --> ⊢ partS b x p q * ↑(∑ i ∈ range (psize b), if pfst b i = p ∧ psnd b i = q ∨ pfst b i = q ∧ psnd b i = p then 1 else 0) = …
    rw [Nat.cast_sum, mul_sum]; refine rcongr fun i hi => ?_
    --> i : ℕ;  hi : i < psize b
    --> ⊢ partS b x p q * ↑(if … then 1 else 0) = (dotS (Em b i)) x / pscale b i * pweight b i * Em b i p q
    obtain ⟨-, -, h2, h3⟩ := F i hi
    --> h2 : (sl (pfst b i) + sl (psnd b i)) % 2 = b / 2 % 2;  h3 : 0 < pscale b i
    rw [dE i hi, pweight]; simp only [Em, Pi.add_apply, Pi.smul_apply, unit2, partS]
    --> ⊢ (if (sl p + sl q) % 2 = b / 2 % 2 then (x p q + swapSign b p q * x q p) / 2 else 0) * … = (x (pfst b i) (psnd b i) + swapSign b (pfst b i) (psnd b i) * x (psnd b i) (pfst b i)) / pscale b i * (pscale b i / if pfst b i = psnd b i then 4 else 2) * ((if p = pfst b i ∧ q = psnd b i then 1 else 0) + swapSign b (pfst b i) (psnd b i) • if p = psnd b i ∧ q = pfst b i then 1 else 0)
    generalize pfst b i = r at *; generalize psnd b i = s at *
    --> r s : ℕ;  h2 : (sl r + sl s) % 2 = b / 2 % 2
    --> ⊢ … * ↑(if r = p ∧ s = q ∨ r = q ∧ s = p then 1 else 0) = (x r s + swapSign b r s * x s r) / pscale b i * (pscale b i / if r = s then 4 else 2) * ((if p = r ∧ q = s then 1 else 0) + swapSign b r s • if p = s ∧ q = r then 1 else 0)
    have sq := swapSign_sq b r s
    --> sq : swapSign b r s * swapSign b r s = 1
    by_cases a : p = r ∧ q = s
    --> a : p = r ∧ q = s
    · obtain ⟨rfl, rfl⟩ := a; rw [if_pos h2]
      --> h2 : (sl p + sl q) % 2 = b / 2 % 2;  sq : swapSign b p q * swapSign b p q = 1
      --> ⊢ … * ↑(if p = p ∧ q = q ∨ p = q ∧ q = p then 1 else 0) = (x p q + swapSign b p q * x q p) / pscale b i * (pscale b i / if p = q then 4 else 2) * ((if p = p ∧ q = q then 1 else 0) + swapSign b p q • if p = q ∧ q = p then 1 else 0)
      by_cases e : p = q
      --> e : p = q
      · subst e; simp; field_simp; /-> h2 : (sl p + sl p) % 2 = b / 2 % 2;  sq : swapSign b p p * swapSign b p p = 1  ⊢ x p p * (1 + swapSign b p p) * 4 = x p p * (1 + swapSign b p p) ^ 2 * 2 -/ linear_combination (-2 * x p p) * sq
      --> e : ¬p = q
      · simp [e]; /-> ⊢ (x p q + swapSign b p q * x q p) / 2 = (x p q + swapSign b p q * x q p) / pscale b i * (pscale b i / 2) -/ field_simp
    --> a : ¬(p = r ∧ q = s)
    by_cases c : p = s ∧ q = r
    --> c : p = s ∧ q = r
    · obtain ⟨rfl, rfl⟩ := c; rw [if_pos (by omega), swapSign_comm b q p]
      --> h2 : (sl q + sl p) % 2 = b / 2 % 2;  sq : swapSign b q p * swapSign b q p = 1;  a : ¬(p = q ∧ q = p)
      --> ⊢ (x p q + swapSign b q p * x q p) / 2 * ↑(if q = p ∧ p = q ∨ q = q ∧ p = p then 1 else 0) = (x q p + swapSign b q p * x p q) / pscale b i * (pscale b i / if q = p then 4 else 2) * ((if p = q ∧ q = p then 1 else 0) + swapSign b q p • if p = p ∧ q = q then 1 else 0)
      simp [show q ≠ p by omega]; field_simp; /-> ⊢ x p q + swapSign b q p * x q p = swapSign b q p * (x q p + x p q * swapSign b q p) -/ linear_combination (-x p q) * sq
    --> c : ¬(p = s ∧ q = r)
    · rw [if_neg a, if_neg c, if_neg (c := _ ∨ _) (by omega)]; /-> ⊢ … * ↑0 = … * (0 + swapSign b r s • 0) -/ simp
  have ex (Z) (c : ℕ → ℝ) : BL Z (b / 4) (∑ i ∈ range (psize b), c i • Em b i) (∑ i ∈ range (psize b), c i • Em b i) =
      ∑ i ∈ range (psize b), ∑ j ∈ range (psize b), c i * (c j * BL Z (b / 4) (Em b i) (Em b j)) := by
    rw [LinearMap.map_sum₂]; /-> ⊢ ∑ i ∈ range (psize b), ((BL Z (b / 4)) (c i • Em b i)) … = … -/ simp [mul_left_comm]
  refine ⟨∑ i ∈ range (psize b), (y i / pscale b i) • Em b i, fun p q h => ?_, ?_, ?_⟩
  --> p q : ℕ;  h : (sl p + sl q) % 2 ≠ b / 2 % 2
  --> ⊢ (normS (b / 4)) (∑ i ∈ range (psize b), (y i / pscale b i) • Em b i) p q = 0
  · rw [eN]; simp only [Finset.sum_apply]; refine rzero fun i hi => ?_
    --> i : ℕ;  hi : i < psize b  ⊢ ((y i * pscale b i) • Em b i) p q = 0
    have := (F i hi).2.2.1
    --> this : (sl (pfst b i) + sl (psnd b i)) % 2 = b / 2 % 2
    simp only [Em, Pi.add_apply, Pi.smul_apply, unit2]
    --> ⊢ (y i * pscale b i) • ((if p = pfst b i ∧ q = psnd b i then 1 else 0) + swapSign b (pfst b i) (psnd b i) • if p = psnd b i ∧ q = pfst b i then 1 else 0) = 0
    rw [if_neg (by rintro ⟨rfl, rfl⟩; omega), if_neg (by rintro ⟨rfl, rfl⟩; omega)]; /-> ⊢ (y i * pscale b i) • (0 + swapSign b (pfst b i) (psnd b i) • 0) = 0 -/ simp
  --> ⊢ (dotS (∑ i ∈ range (psize b), (y i / pscale b i) • Em b i)) ((flipS (b / 4)) x) = sgn b * (dotS (∑ i ∈ range (psize b), (y i / pscale b i) • Em b i)) x
  · simp only [LinearMap.map_sum₂, LinearMap.map_smul₂, mul_sum]; refine rcongr fun i hi => ?_
    --> i : ℕ;  hi : i < psize b
    --> ⊢ (y i / pscale b i) • (dotS (Em b i)) ((flipS (b / 4)) x) = sgn b * (y i / pscale b i) • (dotS (Em b i)) x
    simp only [dE i hi, flipS_apply, swapSign, add_comm (sl (psnd b i)), sgn_add _ b, smul_eq_mul]
    --> ⊢ y i / pscale b i * (sgn (sl (pfst b i) + sl (psnd b i) + b / 4) * x (psnd b i) (pfst b i) + sgn (sl (pfst b i) + sl (psnd b i) + b / 4) * sgn b * (sgn (sl (pfst b i) + sl (psnd b i) + b / 4) * x (pfst b i) (psnd b i))) = sgn b * (y i / pscale b i * (x (pfst b i) (psnd b i) + sgn (sl (pfst b i) + sl (psnd b i) + b / 4) * sgn b * x (psnd b i) (pfst b i)))
    unfold sgn; /-> ⊢ y i / pscale b i * ((if … % 2 = 0 then 1 else -1) * x (psnd b i) (pfst b i) + ((if … % 2 = 0 then 1 else -1) * if b % 2 = 0 then 1 else -1) * ((if … % 2 = 0 then 1 else -1) * x (pfst b i) (psnd b i))) = (if b % 2 = 0 then 1 else -1) * (y i / pscale b i * (x (pfst b i) (psnd b i) + ((if … % 2 = 0 then 1 else -1) * if b % 2 = 0 then 1 else -1) * x (psnd b i) (pfst b i))) -/ split_ifs <;> ring
  --> ⊢ … ≤ 2 * (dotS (∑ i ∈ range (psize b), (y i / pscale b i) • Em b i)) x - ((BL zSD (b / 4)) ((normS (b / 4)) (∑ i ∈ range (psize b), (y i / pscale b i) • Em b i))) ((normS (b / 4)) (∑ i ∈ range (psize b), (y i / pscale b i) • Em b i))
  · rw [eN, eX, ex, ex]; simp only [LinearMap.map_sum₂, LinearMap.map_smul₂]
    --> ⊢ ∑ i ∈ range (psize b), ∑ j ∈ range (psize b), (dotS (Em b i)) x / pscale b i * pweight b i * ((dotS (Em b j)) x / pscale b j * pweight b j * ((BL (ZZ (-1 - 2 * sgn b)) (b / 4)) (Em b i)) (Em b j)) ≤ 2 * ∑ x_1 ∈ range (psize b), (y x_1 / pscale b x_1) • (dotS (Em b x_1)) x - ∑ i ∈ range (psize b), ∑ j ∈ range (psize b), y i * pscale b i * (y j * pscale b j * ((BL zSD (b / 4)) (Em b i)) (Em b j))
    refine le_trans (le_of_eq (rcongr fun i hi => rcongr fun j hj => ?_)) (hy.trans_eq ?_)
    --> i : ℕ;  hi : i < psize b;  j : ℕ;  hj : j < psize b
    --> ⊢ … = (dotS (Em b i)) x / pscale b i * blockK b i j * ((dotS (Em b j)) x / pscale b j)
    · obtain ⟨a1, a2, a3, -⟩ := F i hi; obtain ⟨b1, b2, b3, -⟩ := F j hj
      --> a1 : pfst b i < ns;  a2 : psnd b i < ns;  a3 : (sl (pfst b i) + sl (psnd b i)) % 2 = b / 2 % 2
      --> b1 : pfst b j < ns;  b2 : psnd b j < ns;  b3 : (sl (pfst b j) + sl (psnd b j)) % 2 = b / 2 % 2
      generalize dotS (Em b i) x = u; generalize dotS (Em b j) x = v
      --> u v : ℝ
      --> ⊢ u / pscale b i * pweight b i * (v / pscale b j * pweight b j * …) = u / pscale b i * blockK b i j * (v / pscale b j)
      simp only [BL_apply, dE i hi, dE j hj, blockK]
      rw [ZL_K _ _ a1 b1 (by omega), ZL_K _ _ a1 b2 (by omega), ZL_K _ _ a2 b1 (by omega), ZL_K _ _ a2 b2 (by omega)]; ring
    --> ⊢ 2 * ∑ i ∈ range (psize b), y i * ((dotS (Em b i)) x / pscale b i) - ∑ i ∈ range (psize b), ∑ j ∈ range (psize b), y i * blockS b i j * y j = …
    · congrm 2 * ?_ - ?_
      --> ⊢ ∑ i ∈ range (psize b), y i * ((dotS (Em b i)) x / pscale b i) = ∑ x_1 ∈ range (psize b), (y x_1 / pscale b x_1) • (dotS (Em b x_1)) x
      · exact rcongr fun i _ => by rw [smul_eq_mul]; /-> i : ℕ;  x✝ : i < psize b  ⊢ y i * ((dotS (Em b i)) x / pscale b i) = y i / pscale b i * (dotS (Em b i)) x -/ ring
      --> ⊢ ∑ i ∈ range (psize b), ∑ j ∈ range (psize b), y i * blockS b i j * y j = ∑ i ∈ range (psize b), ∑ j ∈ range (psize b), y i * pscale b i * (y j * pscale b j * ((BL zSD (b / 4)) (Em b i)) (Em b j))
      refine rcongr fun i hi => rcongr fun j hj => ?_
      --> i : ℕ;  hi : i < psize b;  j : ℕ;  hj : j < psize b
      --> ⊢ y i * blockS b i j * y j = y i * pscale b i * (y j * pscale b j * ((BL zSD (b / 4)) (Em b i)) (Em b j))
      obtain ⟨a1, a2, -⟩ := F i hi; obtain ⟨b1, b2, -⟩ := F j hj
      --> a1 : pfst b i < ns;  a2 : psnd b i < ns;  b1 : pfst b j < ns;  b2 : psnd b j < ns
      simp only [BL_apply, dE i hi, dE j hj, blockS]
      rw [ZL_S _ a1 b1, ZL_S _ a1 b2, ZL_S _ a2 b1, ZL_S _ a2 b2]; ring

theorem shell_form {L : ℕ} (hL : L < nL) (x : Sh) (hx : ∀ p q, x p q ≠ 0 → p < ns ∧ q < ns ∧ off (sl p) (sl q) L = 0) :
    ∃ y z : Sh, (x = 0 → y = 0 ∧ z = 0) ∧
      BL (ZZ (-1)) L x x - 2 * (BL (ZZ 1) L x (flipS L x) - BL (ZZ 0) L x (flipS L x)) +
      (BL (ZZ (-1)) L (flipS L x) (flipS L x) - 2 * (BL (ZZ 1) L (flipS L x) x - BL (ZZ 0) L (flipS L x) x)) ≤
      2 * dotS y x - BL zSD L (normS L y) (normS L y) + (2 * dotS z (flipS L x) - BL zSD L (normS L z) (normS L z)) := by
  by_cases z : x = 0
  --> z : x = 0
  · exact ⟨0, 0, by simp, by simp [z]⟩
  --> z : ¬x = 0
  have key (t) (ht : t < 4) := block_form (b := 4 * L + t) (by omega) x (by rwa [show (4 * L + t) / 4 = L by omega])
  --> key : ∀ t < 4, ∃ y, Par ((4 * L + t) / 2 % 2) ((normS ((4 * L + t) / 4)) y) ∧ (dotS y) ((flipS ((4 * L + t) / 4)) x) = sgn (4 * L + t) * (dotS y) x ∧ ((BL (ZZ (-1 - 2 * sgn (4 * L + t))) ((4 * L + t) / 4)) (partS (4 * L + t) x)) (partS (4 * L + t) x) ≤ 2 * (dotS y) x - ((BL zSD ((4 * L + t) / 4)) ((normS ((4 * L + t) / 4)) y)) ((normS ((4 * L + t) / 4)) y)
  have key' (t) (ht : t < 4) : ∃ y : Sh, Par (t / 2) (normS L y) ∧ dotS y (flipS L x) = sgn t * dotS y x ∧
      BL (ZZ (-1 - 2 * sgn t)) L (partS (4 * L + t) x) (partS (4 * L + t) x) ≤ 2 * dotS y x - BL zSD L (normS L y) (normS L y) := by
    have := key t ht
    --> this : ∃ y, Par ((4 * L + t) / 2 % 2) ((normS ((4 * L + t) / 4)) y) ∧ (dotS y) ((flipS ((4 * L + t) / 4)) x) = sgn (4 * L + t) * (dotS y) x ∧ ((BL (ZZ (-1 - 2 * sgn (4 * L + t))) ((4 * L + t) / 4)) (partS (4 * L + t) x)) (partS (4 * L + t) x) ≤ 2 * (dotS y) x - ((BL zSD ((4 * L + t) / 4)) ((normS ((4 * L + t) / 4)) y)) ((normS ((4 * L + t) / 4)) y)
    rwa [show (4 * L + t) / 4 = L by omega, show (4 * L + t) / 2 % 2 = t / 2 by omega, sgn_congr (b := t) (by omega)] at this
  obtain ⟨y0, p0, d0, l0⟩ := key' 0 (by omega); obtain ⟨y1, p1, d1, l1⟩ := key' 1 (by omega)
  --> y0 : Sh;  p0 : Par (0 / 2) ((normS L) y0);  d0 : (dotS y0) ((flipS L) x) = sgn 0 * (dotS y0) x
  --> l0 : ((BL (ZZ (-1 - 2 * sgn 0)) L) (partS (4 * L + 0) x)) (partS (4 * L + 0) x) ≤ 2 * (dotS y0) x - ((BL zSD L) ((normS L) y0)) ((normS L) y0)
  --> y1 : Sh;  p1 : Par (1 / 2) ((normS L) y1);  d1 : (dotS y1) ((flipS L) x) = sgn 1 * (dotS y1) x
  --> l1 : ((BL (ZZ (-1 - 2 * sgn 1)) L) (partS (4 * L + 1) x)) (partS (4 * L + 1) x) ≤ 2 * (dotS y1) x - ((BL zSD L) ((normS L) y1)) ((normS L) y1)
  obtain ⟨y2, p2, d2, l2⟩ := key' 2 (by omega); obtain ⟨y3, p3, d3, l3⟩ := key' 3 (by omega)
  --> y2 : Sh;  p2 : Par (2 / 2) ((normS L) y2);  d2 : (dotS y2) ((flipS L) x) = sgn 2 * (dotS y2) x
  --> l2 : ((BL (ZZ (-1 - 2 * sgn 2)) L) (partS (4 * L + 2) x)) (partS (4 * L + 2) x) ≤ 2 * (dotS y2) x - ((BL zSD L) ((normS L) y2)) ((normS L) y2)
  --> y3 : Sh;  p3 : Par (3 / 2) ((normS L) y3);  d3 : (dotS y3) ((flipS L) x) = sgn 3 * (dotS y3) x
  --> l3 : ((BL (ZZ (-1 - 2 * sgn 3)) L) (partS (4 * L + 3) x)) (partS (4 * L + 3) x) ≤ 2 * (dotS y3) x - ((BL zSD L) ((normS L) y3)) ((normS L) y3)
  have e (t) (ht : t < 4) (p q) : partS (4 * L + t) x p q = if (sl p + sl q) % 2 = t / 2 then (x p q + sgn t * flipS L x p q) / 2 else 0 := by
    rw [partS, show (4 * L + t) / 2 % 2 = t / 2 by omega, flipS_apply, ← mul_assoc, ← sgn_add, swapSign, sgn_congr (b := t + (sl p + sl q + L)) (by omega)]
  have P (t) (ht : t < 4) : Par (t / 2) (partS (4 * L + t) x) := fun p q h => by rw [e t ht, if_neg h]
  have q0 := P 0 (by omega); have q1 := P 1 (by omega); have q2 := P 2 (by omega); have q3 := P 3 (by omega)
  --> q0 : Par (0 / 2) (partS (4 * L + 0) x);  q1 : Par (1 / 2) (partS (4 * L + 1) x)
  --> q2 : Par (2 / 2) (partS (4 * L + 2) x);  q3 : Par (3 / 2) (partS (4 * L + 3) x)
  have s : x = partS (4 * L + 0) x + partS (4 * L + 1) x + (partS (4 * L + 2) x + partS (4 * L + 3) x) ∧
      flipS L x = partS (4 * L + 0) x - partS (4 * L + 1) x + (partS (4 * L + 2) x - partS (4 * L + 3) x) := by
    constructor <;> ext p q <;> simp only [Pi.add_apply, Pi.sub_apply, e 0 (by omega), e 1 (by omega), e 2 (by omega), e 3 (by omega)] <;>
      rcases Nat.mod_two_eq_zero_or_one (sl p + sl q) with h | h <;> simp [h, sgn] <;> ring
  refine ⟨y0 + y1 + (y2 + y3), y0 - y1 + (y2 - y3), fun h => (z h).elim, ?_⟩
  --> ⊢ … ≤ 2 * (dotS (y0 + y1 + (y2 + y3))) x - ((BL zSD L) ((normS L) (y0 + y1 + (y2 + y3)))) ((normS L) (y0 + y1 + (y2 + y3))) + (2 * (dotS (y0 - y1 + (y2 - y3))) ((flipS L) x) - ((BL zSD L) ((normS L) (y0 - y1 + (y2 - y3)))) ((normS L) (y0 - y1 + (y2 - y3))))
  generalize partS (4 * L + 0) x = x0 at *; generalize partS (4 * L + 1) x = x1 at *
  --> x0 : Sh
  --> l0 : ((BL (ZZ (-1 - 2 * sgn 0)) L) x0) x0 ≤ 2 * (dotS y0) x - ((BL zSD L) ((normS L) y0)) ((normS L) y0)
  --> q0 : Par (0 / 2) x0;  x1 : Sh
  --> l1 : ((BL (ZZ (-1 - 2 * sgn 1)) L) x1) x1 ≤ 2 * (dotS y1) x - ((BL zSD L) ((normS L) y1)) ((normS L) y1)
  --> q1 : Par (1 / 2) x1;  s : x = x0 + x1 + … ∧ (flipS L) x = x0 - x1 + …
  generalize partS (4 * L + 2) x = x2 at *; generalize partS (4 * L + 3) x = x3 at *
  --> x2 : Sh
  --> l2 : ((BL (ZZ (-1 - 2 * sgn 2)) L) x2) x2 ≤ 2 * (dotS y2) x - ((BL zSD L) ((normS L) y2)) ((normS L) y2)
  --> q2 : Par (2 / 2) x2;  x3 : Sh
  --> l3 : ((BL (ZZ (-1 - 2 * sgn 3)) L) x3) x3 ≤ 2 * (dotS y3) x - ((BL zSD L) ((normS L) y3)) ((normS L) y3)
  --> q3 : Par (3 / 2) x3;  s : x = x0 + x1 + (x2 + x3) ∧ (flipS L) x = x0 - x1 + (x2 - x3)
  conv_lhs => rw [s.2, s.1]
  --> ⊢ ((BL (ZZ (-1)) L) (x0 + x1 + (x2 + x3))) (x0 + x1 + (x2 + x3)) - 2 * (((BL (ZZ 1) L) (x0 + x1 + (x2 + x3))) (x0 - x1 + (x2 - x3)) - ((BL (ZZ 0) L) (x0 + x1 + (x2 + x3))) (x0 - x1 + (x2 - x3))) + (((BL (ZZ (-1)) L) (x0 - x1 + (x2 - x3))) (x0 - x1 + (x2 - x3)) - 2 * (((BL (ZZ 1) L) (x0 - x1 + (x2 - x3))) (x0 + x1 + (x2 + x3)) - ((BL (ZZ 0) L) (x0 - x1 + (x2 - x3))) (x0 + x1 + (x2 + x3)))) ≤ …
  have O {Z} (hZ : EvenZ Z) {x y} (hx : Par 0 x) (hy : Par 1 y) : BL Z L x y = 0 ∧ BL Z L y x = 0 :=
    ⟨BL_par hZ L hx hy (by simp), BL_par hZ L hy hx (by simp)⟩
  rw [BL_affine] at l0 l1 l2 l3; simp only [BL_affine (-1)]
  --> l0 : (1 - (-1 - 2 * sgn 0)) * ((BL (ZZ 0) L) x0) x0 + (-1 - 2 * sgn 0) * ((BL (ZZ 1) L) x0) x0 ≤ …
  --> l1 : (1 - (-1 - 2 * sgn 1)) * ((BL (ZZ 0) L) x1) x1 + (-1 - 2 * sgn 1) * ((BL (ZZ 1) L) x1) x1 ≤ …
  --> l2 : (1 - (-1 - 2 * sgn 2)) * ((BL (ZZ 0) L) x2) x2 + (-1 - 2 * sgn 2) * ((BL (ZZ 1) L) x2) x2 ≤ …
  --> l3 : (1 - (-1 - 2 * sgn 3)) * ((BL (ZZ 0) L) x3) x3 + (-1 - 2 * sgn 3) * ((BL (ZZ 1) L) x3) x3 ≤ …
  --> ⊢ (long)
  simp only [map_add, map_sub, LinearMap.add_apply, LinearMap.sub_apply, O (ZZ_even _) q0 q2, O (ZZ_even _) q0 q3, O (ZZ_even _) q1 q2, O (ZZ_even _) q1 q3,
    O zSD_even p0 p2, O zSD_even p0 p3, O zSD_even p1 p2, O zSD_even p1 p3]
  norm_num [sgn] at l0 l1 l2 l3 d0 d1 d2 d3
  --> l0 : 4 * ((BL (ZZ 0) L) x0) x0 ≤ … + 3 * ((BL (ZZ 1) L) x0) x0
  --> l1 : ((BL (ZZ 1) L) x1) x1 ≤ 2 * (dotS y1) x - ((BL zSD L) ((normS L) y1)) ((normS L) y1)
  --> l2 : 4 * ((BL (ZZ 0) L) x2) x2 ≤ … + 3 * ((BL (ZZ 1) L) x2) x2
  --> l3 : ((BL (ZZ 1) L) x3) x3 ≤ 2 * (dotS y3) x - ((BL zSD L) ((normS L) y3)) ((normS L) y3)
  --> d0 : (dotS y0) ((flipS L) x) = (dotS y0) x;  d1 : (dotS y1) ((flipS L) x) = -(dotS y1) x
  --> d2 : (dotS y2) ((flipS L) x) = (dotS y2) x;  d3 : (dotS y3) ((flipS L) x) = -(dotS y3) x  ⊢ (long)
  linarith

theorem PH_outer {Z : Multi} (hZ : EvenZ Z) (c d : Ix → Ix → ℝ) :
    PH (outer c d) Z = ∑ L ∈ range nL, ∑ μ ∈ range MM, BL Z L (hat c L μ) (hat d L μ) := by
  trans ∑ p ∈ II, ∑ q ∈ II, ∑ r ∈ II, ∑ s ∈ II, ∑ L ∈ range nL, ∑ μ ∈ range MM, cp L μ p q * c p q * (cp L μ r s * d r s * ZL Z L p.1 q.1 r.1 s.1)
  --> ⊢ (PH (outer c d)) Z = ∑ p ∈ II, ∑ q ∈ II, ∑ r ∈ II, ∑ s ∈ II, ∑ L ∈ range nL, ∑ μ ∈ range MM, cp L μ p q * c p q * (cp L μ r s * d r s * ZL Z L p.1 q.1 r.1 s.1)
  · rw [PH_apply]
    --> ⊢ ∑ p ∈ II, ∑ q ∈ II, ∑ r ∈ II, ∑ s ∈ II, TT Z p q r s * outer c d p q r s = …
    refine sum_congr rfl fun p hp => sum_congr rfl fun q hq => sum_congr rfl fun r hr => sum_congr rfl fun s hs => ?_
    --> p : Ix;  hp : p ∈ II;  q : Ix;  hq : q ∈ II;  r : Ix;  hr : r ∈ II;  s : Ix;  hs : s ∈ II
    --> ⊢ TT Z p q r s * outer c d p q r s = …
    by_cases e : (sl p.1 + sl q.1 + sl r.1 + sl s.1) % 2 = 0
    swap
    --> e : ¬(sl p.1 + sl q.1 + sl r.1 + sl s.1) % 2 = 0
    · simp [TT, ZL, fun K => hZ K _ _ _ _ e]
    --> e : (sl p.1 + sl q.1 + sl r.1 + sl s.1) % 2 = 0
    simp only [TT, cg]
    --> ⊢ (∑ K ∈ range nL, Z K r.1 p.1 q.1 s.1 * ∑ μ ∈ range MM, CG (sl p.1) K (sl r.1) p.2 μ r.2 * CG (sl s.1) K (sl q.1) s.2 μ q.2) * outer c d p q r s = …
    rw [rcongr fun K hK => by rw [recouple (sl_lt (mem_II.1 hp).1) (sl_lt (mem_II.1 hq).1) (sl_lt (mem_II.1 hr).1) (sl_lt (mem_II.1 hs).1) hK e]]
    --> ⊢ (∑ i ∈ range nL, Z i r.1 p.1 q.1 s.1 * ∑ L ∈ range nL, ww (sl p.1) (sl q.1) (sl r.1) (sl s.1) i L * ∑ μ ∈ range MM, CG (sl p.1) (sl q.1) L p.2 q.2 μ * CG (sl r.1) (sl s.1) L r.2 s.2 μ) * outer c d p q r s = …
    simp only [ZL, mul_sum, sum_mul, outer, cp]
    --> ⊢ ∑ x ∈ range nL, ∑ x_1 ∈ range nL, ∑ i ∈ range MM, Z x r.1 p.1 q.1 s.1 * (ww (sl p.1) (sl q.1) (sl r.1) (sl s.1) x x_1 * (CG (sl p.1) (sl q.1) x_1 p.2 q.2 i * CG (sl r.1) (sl s.1) x_1 r.2 s.2 i)) * (c p q * d r s) = ∑ x ∈ range nL, ∑ μ ∈ range MM, ∑ i ∈ range nL, CG (sl p.1) (sl q.1) x p.2 q.2 μ * c p q * (CG (sl r.1) (sl s.1) x r.2 s.2 μ * d r s * (ww (sl p.1) (sl q.1) (sl r.1) (sl s.1) i x * Z i r.1 p.1 q.1 s.1))
    exact pull3.symm.trans (rcongr fun _ _ => rcongr fun _ _ => rcongr fun _ _ => by ring)
  --> ⊢ ∑ p ∈ II, ∑ q ∈ II, ∑ r ∈ II, ∑ s ∈ II, ∑ L ∈ range nL, ∑ μ ∈ range MM, cp L μ p q * c p q * (cp L μ r s * d r s * ZL Z L p.1 q.1 r.1 s.1) = …
  · refine pull5.trans (rcongr fun L _ => pull5.trans (rcongr fun μ _ => ?_))
    --> L : ℕ;  x✝¹ : L < nL;  μ : ℕ;  x✝ : μ < MM
    --> ⊢ ∑ a ∈ II, ∑ b ∈ II, ∑ c_1 ∈ II, ∑ d_1 ∈ II, cp L μ a b * c a b * (cp L μ c_1 d_1 * d c_1 d_1 * ZL Z L a.1 b.1 c_1.1 d_1.1) = ((BL Z L) (hat c L μ)) (hat d L μ)
    simp only [BL_apply, dot_hat, mul_sum]

theorem synthesis (y : ℕ → ℕ → Sh) (hy : ∀ L < nL, ∀ μ, 2 * L < μ → y L μ = 0) (c : Ix → Ix → ℝ) : ∃ d : Ix → Ix → ℝ,
    2 * ∑ p ∈ II, ∑ q ∈ II, d p q * c p q - PH (outer d d) zSD =
    ∑ L ∈ range nL, ∑ μ ∈ range MM, (2 * dotS (y L μ) (hat c L μ) - BL zSD L (normS L (y L μ)) (normS L (y L μ))) := by
  refine ⟨fun p q => ∑ L ∈ range nL, ∑ μ ∈ range MM, cp L μ p q * y L μ p.1 q.1, ?_⟩
  --> ⊢ 2 * ∑ p ∈ II, ∑ q ∈ II, (fun p q => ∑ L ∈ range nL, ∑ μ ∈ range MM, cp L μ p q * y L μ p.1 q.1) p q * c p q - (PH (outer (fun p q => ∑ L ∈ range nL, ∑ μ ∈ range MM, cp L μ p q * y L μ p.1 q.1) fun p q => ∑ L ∈ range nL, ∑ μ ∈ range MM, cp L μ p q * y L μ p.1 q.1)) zSD = …
  simp only [sum_sub_distrib, ← mul_sum, PH_outer zSD_even]
  --> ⊢ 2 * ∑ x ∈ II, ∑ x_1 ∈ II, (∑ L ∈ range nL, ∑ μ ∈ range MM, cp L μ x x_1 * y L μ x.1 x_1.1) * c x x_1 - ∑ L ∈ range nL, ∑ μ ∈ range MM, ((BL zSD L) (hat … L μ)) (hat … L μ) = 2 * ∑ i ∈ range nL, ∑ i_1 ∈ range MM, (dotS (y i i_1)) (hat c i i_1) - ∑ x ∈ range nL, ∑ x_1 ∈ range MM, ((BL zSD x) ((normS x) (y x x_1))) ((normS x) (y x x_1))
  congrm 2 * ?_ - ?_
  --> ⊢ ∑ x ∈ II, ∑ x_1 ∈ II, (∑ L ∈ range nL, ∑ μ ∈ range MM, cp L μ x x_1 * y L μ x.1 x_1.1) * c x x_1 = ∑ i ∈ range nL, ∑ i_1 ∈ range MM, (dotS (y i i_1)) (hat c i i_1)
  · simp only [sum_mul]
    --> ⊢ ∑ x ∈ II, ∑ x_1 ∈ II, ∑ x_2 ∈ range nL, ∑ i ∈ range MM, cp x_2 i x x_1 * y x_2 i x.1 x_1.1 * c x x_1 = …
    refine pull3.trans (rcongr fun L _ => pull3.trans (rcongr fun μ _ => ?_))
    --> L : ℕ;  x✝¹ : L < nL;  μ : ℕ;  x✝ : μ < MM
    --> ⊢ ∑ a ∈ II, ∑ b ∈ II, cp L μ a b * y L μ a.1 b.1 * c a b = (dotS (y L μ)) (hat c L μ)
    rw [show dotS (y L μ) (hat c L μ) = dotS (hat c L μ) (y L μ) by simp only [dotS_apply, mul_comm], dot_hat]
    --> ⊢ … = ∑ p ∈ II, ∑ q ∈ II, cp L μ p q * c p q * y L μ p.1 q.1
    simp only [mul_right_comm]
  --> ⊢ ∑ L ∈ range nL, ∑ μ ∈ range MM, ((BL zSD L) (hat (fun p q => ∑ L ∈ range nL, ∑ μ ∈ range MM, cp L μ p q * y L μ p.1 q.1) L μ)) (hat (fun p q => ∑ L ∈ range nL, ∑ μ ∈ range MM, cp L μ p q * y L μ p.1 q.1) L μ) = ∑ x ∈ range nL, ∑ x_1 ∈ range MM, ((BL zSD x) ((normS x) (y x x_1))) ((normS x) (y x x_1))
  refine rcongr fun L hL => rcongr fun μ hμ => ?_
  --> L : ℕ;  hL : L < nL;  μ : ℕ;  hμ : μ < MM  ⊢ … = ((BL zSD L) ((normS L) (y L μ))) ((normS L) (y L μ))
  have key (a) (ha : a < ns) (b) (hb : b < ns) :
      hat (fun p q => ∑ L ∈ range nL, ∑ μ ∈ range MM, cp L μ p q * y L μ p.1 q.1) L μ a b = normS L (y L μ) a b := by
    simp only [hat, ha, hb, and_self, if_true, mul_sum, ← mul_assoc, cp]
    --> ⊢ ∑ x ∈ range MM, ∑ j ∈ range MM, ∑ x_1 ∈ range nL, ∑ x_2 ∈ range MM, CG (sl a) (sl b) L x j μ * CG (sl a) (sl b) x_1 x j x_2 * y x_1 x_2 a b = (normS L) (y L μ) a b
    refine (pull3.trans (rcongr fun L' hL' => pull3.trans (rcongr (g := fun ν => (if L = L' ∧ μ = ν ∧ μ ≤ 2 * L then normC (sl a) (sl b) L else 0) * y L' ν a b)
      fun ν _ => by simp only [← sum_mul, orthC (sl_lt ha) (sl_lt hb) hL hL']))).trans ?_
    --> ⊢ ∑ i ∈ range nL, ∑ i_1 ∈ range MM, (if L = i ∧ μ = i_1 ∧ μ ≤ 2 * L then normC (sl a) (sl b) L else 0) * y i i_1 a b = (normS L) (y L μ) a b
    by_cases h : μ ≤ 2 * L
    --> h : μ ≤ 2 * L
    · simp [h, ite_and, hL, hμ, normS_apply]
    --> h : ¬μ ≤ 2 * L
    · simp [h, hy L hL μ (by omega)]
  simp only [BL_apply, dotS_apply]
  --> ⊢ ∑ p ∈ range ns, ∑ q ∈ range ns, hat … L μ p q * ∑ p_1 ∈ range ns, ∑ q_1 ∈ range ns, hat … L μ p_1 q_1 * ZL zSD L p q p_1 q_1 = ∑ p ∈ range ns, ∑ q ∈ range ns, (normS L) (y L μ) p q * ∑ p_1 ∈ range ns, ∑ q_1 ∈ range ns, (normS L) (y L μ) p_1 q_1 * ZL zSD L p q p_1 q_1
  refine rcongr fun a ha => rcongr fun b hb => ?_
  --> a : ℕ;  ha : a < ns;  b : ℕ;  hb : b < ns
  --> ⊢ hat … L μ a b * ∑ p ∈ range ns, ∑ q ∈ range ns, hat … L μ p q * ZL zSD L a b p q = (normS L) (y L μ) a b * ∑ p ∈ range ns, ∑ q ∈ range ns, (normS L) (y L μ) p q * ZL zSD L a b p q
  rw [key a ha b hb]; congr 1
  --> ⊢ ∑ p ∈ range ns, ∑ q ∈ range ns, hat (fun p q => ∑ L ∈ range nL, ∑ μ ∈ range MM, cp L μ p q * y L μ p.1 q.1) L μ p q * ZL zSD L a b p q = ∑ p ∈ range ns, ∑ q ∈ range ns, (normS L) (y L μ) p q * ZL zSD L a b p q
  exact rcongr fun a ha => rcongr fun b hb => by rw [key a ha b hb]

theorem pair_algebra (c : Ix → Ix → ℝ) : ∃ d e : Ix → Ix → ℝ, KK (outer c c) + KK (outer (fun p q => c q p) fun p q => c q p) ≤
    2 * ∑ p ∈ II, ∑ q ∈ II, d p q * c p q - PH (outer d d) zSD + (2 * ∑ p ∈ II, ∑ q ∈ II, e p q * c q p - PH (outer e e) zSD) := by
  have ne {L μ p q} (h : hat c L μ p q ≠ 0) : (p < ns ∧ q < ns ∧ off (sl p) (sl q) L = 0) ∧ μ ≤ 2 * L := by
    by_contra k; refine h (ite_eq_right_iff.2 fun g => rzero fun i _ => rzero fun j _ => mul_eq_zero_of_left ?_ _)
    --> k : ¬((p < ns ∧ q < ns ∧ off (sl p) (sl q) L = 0) ∧ μ ≤ 2 * L);  g : p < ns ∧ q < ns;  i : ℕ
    --> x✝¹ : i < MM;  j : ℕ;  x✝ : j < MM  ⊢ cp L μ (p, i) (q, j) = 0
    by_contra z; have := CG_ne z; rw [off_iff] at k; dsimp only at this; /-> k : ¬((p < ns ∧ q < ns ∧ sl p ≤ sl q + L ∧ sl q ≤ sl p + L ∧ L ≤ sl p + sl q) ∧ μ ≤ 2 * L);  z : ¬cp L μ (p, i) (q, j) = 0;  this : (sl p ≤ sl q + L ∧ sl q ≤ sl p + L ∧ L ≤ sl p + sl q) ∧ i ≤ 2 * sl p ∧ j ≤ 2 * sl q ∧ μ ≤ 2 * L ∧ i + j + L = μ + sl p + sl q  ⊢ False -/ omega
  choose! y z h0 h using fun L (hL : L < nL) μ => shell_form hL (hat c L μ) fun p q h => (ne h).1
  --> y z : ℕ → ℕ → Sh;  h0 : ∀ L < nL, ∀ (μ : ℕ), hat c L μ = 0 → y L μ = 0 ∧ z L μ = 0
  have out (L hL μ) (k : 2 * L < μ) := h0 L hL μ (by ext p q; by_contra z; have := (ne z).2; /-> h0 : ∀ L < nL, ∀ (μ : ℕ), hat c L μ = 0 → y L μ = 0 ∧ z✝ L μ = 0;  L : ℕ;  hL : L < nL;  μ : ℕ;  k : 2 * L < μ;  p q : ℕ;  z : ¬hat c L μ p q = 0 p q;  this : μ ≤ 2 * L  ⊢ False -/ omega)
  --> out : ∀ L < nL, ∀ (μ : ℕ), 2 * L < μ → y L μ = 0 ∧ z L μ = 0
  obtain ⟨d, hd⟩ := synthesis y (fun L hL μ k => (out L hL μ k).1) c
  --> d : Ix → Ix → ℝ
  --> hd : 2 * ∑ p ∈ II, ∑ q ∈ II, d p q * c p q - (PH (outer d d)) zSD = ∑ L ∈ range nL, ∑ μ ∈ range MM, (2 * (dotS (y L μ)) (hat c L μ) - ((BL zSD L) ((normS L) (y L μ))) ((normS L) (y L μ)))
  obtain ⟨e, he⟩ := synthesis z (fun L hL μ k => (out L hL μ k).2) fun p q => c q p
  --> e : Ix → Ix → ℝ
  --> he : 2 * ∑ p ∈ II, ∑ q ∈ II, e p q * c q p - (PH (outer e e)) zSD = ∑ L ∈ range nL, ∑ μ ∈ range MM, (2 * (dotS (z L μ)) (hat (fun p q => c q p) L μ) - ((BL zSD L) ((normS L) (z L μ))) ((normS L) (z L μ)))
  refine ⟨d, e, ?_⟩
  --> ⊢ KK (outer c c) + KK (outer (fun p q => c q p) fun p q => c q p) ≤ 2 * ∑ p ∈ II, ∑ q ∈ II, d p q * c p q - (PH (outer d d)) zSD + (2 * ∑ p ∈ II, ∑ q ∈ II, e p q * c q p - (PH (outer e e)) zSD)
  have K (c) : KK (outer c c) = PH (outer c c) (ZZ (-1)) - 2 * PH (outer c fun p q => c q p) (ZZ 1 - ZZ 0) := rfl
  rw [hd, he, K, K]
  simp only [map_sub, PH_outer (ZZ_even _), mul_sum, ← sum_sub_distrib, ← sum_add_distrib]
  refine sum_le_sum fun L hL => sum_le_sum fun μ _ => ?_
  --> L : ℕ;  hL : L ∈ range nL;  μ : ℕ;  x✝ : μ ∈ range MM  ⊢ (long)
  rw [hat_flip c]; exact h L (mem_range.1 hL) μ
end

/-! ## Operators on single electrons of a many-electron state -/

section slices
variable {X Y : Type*} [NormedAddCommGroup X] [NormedSpace ℝ X] [FiniteDimensional ℝ X] [MeasureSpace X] [BorelSpace X] [(volume : Measure X).IsAddHaarMeasure]
  [NormedAddCommGroup Y] [NormedSpace ℝ Y] [FiniteDimensional ℝ Y] [MeasureSpace Y] [BorelSpace Y] [(volume : Measure Y).IsAddHaarMeasure]

/-- `s x y` puts `y` in place of some coordinates of `x`. -/
structure Slicer (s : X → Y → X) : Prop where
  meas : ∀ x, Measurable (s x)
  norm : ∀ x y, ‖y‖ ≤ ‖s x y‖
  mono : ∀ f g : X → ENNReal, Measurable f → Measurable g → (∀ x, ∫⁻ y, f (s x y) ≤ ∫⁻ y, g (s x y)) → ∫⁻ x, f x ≤ ∫⁻ x, g x
variable {s : X → Y → X}
theorem Slicer.dec {𝕜 : Type*} [RCLike 𝕜] (S : Slicer s) {F : X → 𝕜} (h : Dec F) (x : X) : Dec fun y => F (s x y) :=
  h.comp (S.meas x) 0 le_rfl (by simpa using S.norm x)
def Slicer.cut (S : Slicer s) (u : DF X) (x : X) : DF Y := .mk _ (S.dec u.dec x)
@[simp] theorem Slicer.cut_apply (S : Slicer s) (u : DF X) (x : X) (y : Y) : S.cut u x y = u (s x y) := rfl
/-- Integrating `Φ` over the other coordinates gives `c`. -/
def Lift (s : X → Y → X) (Φ : X → ℝ) (c : ℝ) : Prop := ∃ F, HasInt F c ∧ ∀ x, HasInt (fun y => F (s x y)) (Φ x)
variable {Φ Ψ : X → ℝ} {c d : ℝ}
theorem Lift.add : Lift s Φ c → Lift s Ψ d → Lift s (fun x => Φ x + Ψ x) (c + d)
  | ⟨_, a, b⟩, ⟨_, e, f⟩ => ⟨_, a.add e, fun x => (b x).add (f x)⟩
theorem Lift.sub : Lift s Φ c → Lift s Ψ d → Lift s (fun x => Φ x - Ψ x) (c - d)
  | ⟨_, a, b⟩, ⟨_, e, f⟩ => ⟨_, a.sub e, fun x => (b x).sub (f x)⟩
theorem Lift.cmul (t : ℝ) : Lift s Φ c → Lift s (fun x => t * Φ x) (t * c)
  | ⟨_, a, b⟩ => ⟨_, a.cmul t, fun x => (b x).cmul t⟩
theorem Lift.sum {ι : Type*} (t : Finset ι) {Φ : ι → X → ℝ} {c : ι → ℝ} (h : ∀ i, Lift s (Φ i) (c i)) :
    Lift s (fun x => ∑ i ∈ t, Φ i x) (∑ i ∈ t, c i) := by
  choose F a b using h
  --> F : ι → X → ℝ;  a : ∀ (i : ι), HasInt (F i) (c i)
  --> b : ∀ (i : ι) (x : X), HasInt (fun y => F i (s x y)) (Φ i x)
  exact ⟨_, .sum t fun i _ => a i, fun x => .sum t fun i _ => b i x⟩
theorem Lift.congr (h : Lift s Φ c) (e : ∀ x, Φ x = Ψ x) : Lift s Ψ c := funext e ▸ h
theorem Slicer.nonneg (S : Slicer s) (h : Lift s Φ c) (p : ∀ x, 0 ≤ Φ x) : 0 ≤ c := by
  obtain ⟨F, a, b⟩ := h
  --> F : X → ℝ;  a : HasInt F c;  b : ∀ (x : X), HasInt (fun y => F (s x y)) (Φ x)
  rw [← a.2, integral_eq_lintegral_pos_part_sub_lintegral_neg_part a.1.int, sub_nonneg]
  --> ⊢ (∫⁻ (a : X), ENNReal.ofReal (-F a)).toReal ≤ (∫⁻ (a : X), ENNReal.ofReal (F a)).toReal
  refine ENNReal.toReal_mono a.1.int.lintegral_lt_top.ne (S.mono _ _ a.1.1.neg.ennreal_ofReal a.1.1.ennreal_ofReal fun x => ?_)
  --> x : X  ⊢ ∫⁻ (y : Y), ENNReal.ofReal (-F (s x y)) ≤ ∫⁻ (y : Y), ENNReal.ofReal (F (s x y))
  have := p x
  --> this : 0 ≤ Φ x
  rw [← (b x).2, integral_eq_lintegral_pos_part_sub_lintegral_neg_part (b x).1.int, sub_nonneg] at this
  --> this : (∫⁻ (a : Y), ENNReal.ofReal (-F (s x a))).toReal ≤ (∫⁻ (a : Y), ENNReal.ofReal (F (s x a))).toReal
  exact (ENNReal.toReal_le_toReal (b x).1.int.neg.lintegral_lt_top.ne (b x).1.int.lintegral_lt_top.ne).1 this
theorem Slicer.le (S : Slicer s) (h : Lift s Φ c) (k : Lift s Ψ d) (p : ∀ x, Φ x ≤ Ψ x) : c ≤ d :=
  sub_nonneg.1 (S.nonneg (k.sub h) fun x => sub_nonneg.2 (p x))
theorem Slicer.lift (S : Slicer s) (u v : DF X) : Lift s (fun x => ⟪S.cut u x, S.cut v x⟫_ℝ) ⟪u, v⟫_ℝ :=
  ⟨_, hasInt_inner u v, fun x => hasInt_inner (S.cut u x) (S.cut v x)⟩
end slices

section
open Function
variable {N : ℕ}
instance : (volume : Measure (Fin N → Space)).IsAddHaarMeasure := Measure.pi.isAddHaarMeasure _
instance haarPair : (volume : Measure (Space × Space)).IsAddHaarMeasure := Measure.prod.instIsAddHaarMeasure _ _
abbrev State (N : ℕ) := DF (Fin N → Space)

theorem sl1 (i : Fin N) : Slicer fun (x : Fin N → Space) y => update x i y where
  meas x := measurable_update x
  norm x y := by simpa using norm_le_pi_norm (update x i y) i
  mono f g a b h := lintegral_le_of_lmarginal_le {i} a b (by rw [lmarginal_singleton, lmarginal_singleton]; /-> ⊢ (fun x => ∫⁻ (xᵢ : Space), f (update x i xᵢ)) ≤ fun x => ∫⁻ (xᵢ : Space), g (update x i xᵢ) -/ exact h)
theorem sl2 {i j : Fin N} (h : i ≠ j) : Slicer fun (x : Fin N → Space) (y : Space × Space) => update (update x i y.1) j y.2 := by
  have m (x : Fin N → Space) : Measurable fun y : Space × Space => update (update x i y.1) j y.2 := by fun_prop
  refine ⟨m, fun x y => max_le ?_ ?_, fun f g a b k => lintegral_le_of_lmarginal_le {i, j} a b fun x => ?_⟩
  --> x : Fin N → Space;  y : Space × Space  ⊢ ‖y.1‖ ≤ ‖update (update x i y.1) j y.2‖
  · simpa [h] using norm_le_pi_norm (update (update x i y.1) j y.2) i
  --> x : Fin N → Space;  y : Space × Space  ⊢ ‖y.2‖ ≤ ‖update (update x i y.1) j y.2‖
  · simpa using norm_le_pi_norm (update (update x i y.1) j y.2) j
  --> f g : (Fin N → Space) → ENNReal;  a : Measurable f;  b : Measurable g
  --> k : ∀ (x : Fin N → Space), ∫⁻ (y : Space × Space), f (update (update x i y.1) j y.2) ≤ ∫⁻ (y : Space × Space), g (update (update x i y.1) j y.2)
  --> x : Fin N → Space  ⊢ (∫⋯∫⁻_{i, j}, f) x ≤ (∫⋯∫⁻_{i, j}, g) x
  · rw [lmarginal_insert _ a (by simpa), lmarginal_insert _ b (by simpa), lmarginal_singleton, lmarginal_singleton]
    --> ⊢ ∫⁻ (xᵢ : Space), (fun x => ∫⁻ (xᵢ : Space), f (update x j xᵢ)) (update x i xᵢ) ≤ ∫⁻ (xᵢ : Space), (fun x => ∫⁻ (xᵢ : Space), g (update x j xᵢ)) (update x i xᵢ)
    exact (lintegral_prod _ (a.comp (m x)).aemeasurable).ge.trans ((k x).trans_eq (lintegral_prod _ (b.comp (m x)).aemeasurable))

theorem T_dec (i : Fin N) (f g : DF Space) (u : State N) : Dec fun x : Fin N → Space => f (x i) * ⟪g, (sl1 i).cut u x⟫_ℂ := by
  simp only [inner_eq, Slicer.cut_apply]
  --> ⊢ Dec fun x => f (x i) * ∫ (x_1 : Space), (starRingEnd ℂ) (g x_1) * u (update x i x_1)
  refine ⟨(f.dec.1.comp (measurable_pi_apply i)).mul (StronglyMeasurable.integral_prod_right' (ν := volume)
    ((g.dec.mod.cj.1.comp measurable_snd).mul (u.dec.1.comp (measurable_update' (a := i)))).stronglyMeasurable).measurable, fun n => ?_⟩
  --> n : ℕ  ⊢ ∃ C, ∀ (x : Fin N → Space), ‖(fun x => …) x‖ * (1 + ‖x‖) ^ n ≤ C
  obtain ⟨C, hC⟩ := f.dec.2 n; obtain ⟨D, hD⟩ := u.dec.2 n
  --> C : ℝ;  hC : ∀ (x : Space), ‖f x‖ * (1 + ‖x‖) ^ n ≤ C;  D : ℝ
  --> hD : ∀ (x : Fin N → Space), ‖u x‖ * (1 + ‖x‖) ^ n ≤ D
  refine ⟨∫ y, ‖g y‖ * (C * D), fun x => ?_⟩
  --> x : Fin N → Space  ⊢ … ≤ ∫ (y : Space), ‖g y‖ * (C * D)
  dsimp only; rw [← le_div_iff₀ (by positivity), ← integral_const_mul, ← integral_div]
  --> ⊢ ‖∫ (a : Space), f (x i) * ((starRingEnd ℂ) (g a) * u (update x i a))‖ ≤ ∫ (a : Space), ‖g a‖ * (C * D) / (1 + ‖x‖) ^ n
  refine norm_integral_le_of_norm_le ((g.dec.int.norm.mul_const _).div_const _) (.of_forall fun y => ?_)
  --> y : Space  ⊢ ‖f (x i) * ((starRingEnd ℂ) (g y) * u (update x i y))‖ ≤ ‖g y‖ * (C * D) / (1 + ‖x‖) ^ n
  have : ‖x‖ ≤ ‖x i‖ + ‖update x i y‖ := (pi_norm_le_iff_of_nonneg (by positivity)).2 fun j => by
    --> j : Fin N  ⊢ ‖x j‖ ≤ ‖x i‖ + ‖update x i y‖
    by_cases h : j = i; /-> h : j = i -/ simp [h]
    --> h : ¬j = i
    exact le_add_of_nonneg_of_le (norm_nonneg _) (by simpa [h] using norm_le_pi_norm (update x i y) j)
  rw [le_div_iff₀ (by positivity)]
  --> ⊢ ‖f (x i) * ((starRingEnd ℂ) (g y) * u (update x i y))‖ * (1 + ‖x‖) ^ n ≤ ‖g y‖ * (C * D)
  calc _ ≤ ‖f (x i) * (conj (g y) * u (update x i y))‖ * ((1 + ‖x i‖) * (1 + ‖update x i y‖)) ^ n := by
        gcongr; /-> ⊢ 1 + ‖x‖ ≤ (1 + ‖x i‖) * (1 + ‖update x i y‖) -/ nlinarith [norm_nonneg (x i), norm_nonneg (update x i y)]
    _ = ‖g y‖ * (‖f (x i)‖ * (1 + ‖x i‖) ^ n * (‖u (update x i y)‖ * (1 + ‖update x i y‖) ^ n)) := by simp [mul_pow]; /-> ⊢ ‖f (x i)‖ * (‖g y‖ * ‖u (update x i y)‖) * ((1 + ‖x i‖) ^ n * (1 + ‖update x i y‖) ^ n) = … -/ ring
    _ ≤ _ := mul_le_mul_of_nonneg_left (mul_le_mul (hC _) (hD _) (by positivity) (le_trans (by positivity) (hC 0))) (norm_nonneg _)

/-- `|f⟩⟨g|` on electron `i`. -/
def TP (i : Fin N) (f g : DF Space) : State N →ₗ[ℝ] State N where
  toFun u := .mk _ (T_dec i f g u)
  map_add' u v := by
    --> ⊢ DF.mk (fun x => f (x i) * ⟪g, ⋯.cut (u + v) x⟫_ℂ) ⋯ = DF.mk (fun x => f (x i) * ⟪g, ⋯.cut u x⟫_ℂ) ⋯ + DF.mk (fun x => f (x i) * ⟪g, ⋯.cut v x⟫_ℂ) ⋯
    ext x; /-> x : Fin N → Space  ⊢ (DF.mk … ⋯) x = (… + …) x -/ exact (congrArg _ (inner_add_right g ((sl1 i).cut u x) ((sl1 i).cut v x))).trans (mul_add _ _ _)
  map_smul' c u := by
    --> ⊢ DF.mk (fun x => f (x i) * ⟪g, ⋯.cut (c • u) x⟫_ℂ) ⋯ = (RingHom.id ℝ) c • DF.mk (fun x => f (x i) * ⟪g, ⋯.cut u x⟫_ℂ) ⋯
    ext x; /-> x : Fin N → Space  ⊢ (DF.mk … ⋯) x = ((RingHom.id ℝ) c • …) x -/ exact (congrArg _ (inner_smul_right g ((sl1 i).cut u x) (c : ℂ))).trans (mul_left_comm _ _ _)
theorem TP_apply (i : Fin N) (f g : DF Space) (u : State N) (x) : TP i f g u x = f (x i) * ⟪g, (sl1 i).cut u x⟫_ℂ := rfl
theorem TP_int (i : Fin N) (f g : DF Space) (u : State N) (x) : TP i f g u x = f (x i) * ∫ y, conj (g y) * u (update x i y) := by
  rw [TP_apply, inner_eq]; /-> ⊢ f (x i) * ∫ (x_1 : Space), (starRingEnd ℂ) (g x_1) * (⋯.cut u x) x_1 = … -/ rfl
theorem cut_TP (i : Fin N) (f g : DF Space) (u : State N) (x) : (sl1 i).cut (TP i f g u) x = ⟪g, (sl1 i).cut u x⟫_ℂ • f := by
  ext y; /-> y : Space  ⊢ (⋯.cut ((TP i f g) u) x) y = (⟪g, ⋯.cut u x⟫_ℂ • f) y -/ simp [TP_int, inner_eq, mul_comm]
theorem lift_TP (i : Fin N) (f g : DF Space) (u v : State N) :
    Lift (fun x y => update x i y) (fun x => (⟪(sl1 i).cut u x, f⟫_ℂ * ⟪g, (sl1 i).cut v x⟫_ℂ).re) ⟪u, TP i f g v⟫_ℝ :=
  ((sl1 i).lift u _).congr fun x => by rw [cut_TP, rinner, inner_smul_right, mul_comm]
theorem TP_adj (i : Fin N) (f g : DF Space) (u v : State N) : ⟪TP i f g u, v⟫_ℝ = ⟪u, TP i g f v⟫_ℝ := by
  have (f g) (u v : State N) := (sl1 i).le (lift_TP i f g u v) (lift_TP i g f v u) fun x => by
    --> x : Fin N → Space
    --> ⊢ (⟪⋯.cut u x, f⟫_ℂ * ⟪g, ⋯.cut v x⟫_ℂ).re ≤ (⟪⋯.cut v x, g⟫_ℂ * ⟪f, ⋯.cut u x⟫_ℂ).re
    rw [← Complex.conj_re, map_mul, inner_conj_symm, inner_conj_symm, mul_comm]
  --> this : ∀ (f g : DF Space) (u v : State N), ⟪u, (TP i f g) v⟫_ℝ ≤ ⟪v, (TP i g f) u⟫_ℝ
  rw [real_inner_comm]; /-> ⊢ ⟪v, (TP i f g) u⟫_ℝ = ⟪u, (TP i g f) v⟫_ℝ -/ exact le_antisymm (this _ _ _ _) (this _ _ _ _)
theorem TP_TP (i : Fin N) (f g f' g' : DF Space) (u : State N) : TP i f g (TP i f' g' u) = ⟪g, f'⟫_ℂ • TP i f g' u := by
  ext x; rw [TP_apply, cut_TP, inner_smul_right, DF.smul_apply, TP_apply]; /-> x : Fin N → Space  ⊢ f (x i) * (⟪g', ⋯.cut u x⟫_ℂ * ⟪g, f'⟫_ℂ) = ⟪g, f'⟫_ℂ * (f (x i) * ⟪g', ⋯.cut u x⟫_ℂ) -/ ring
theorem TP_two {i j : Fin N} (h : i ≠ j) (f g f' g' : DF Space) (u : State N) (x) : TP i f g (TP j f' g' u) x =
    f (x i) * f' (x j) * ∫ y : Space × Space, conj (g y.1 * g' y.2) * u (update (update x i y.1) j y.2) := by
  rw [show (∫ y : Space × Space, _) = _ from integral_prod _ ((g.dec.prod g'.dec).mod.cj.dec ((sl2 h).dec u.dec x)).int]
  --> ⊢ ((TP i f g) ((TP j f' g') u)) x = f (x i) * f' (x j) * ∫ (x_1 : Space) (y : Space), (starRingEnd ℂ) (g (x_1, y).1 * g' (x_1, y).2) * u (update (update x i (x_1, y).1) j (x_1, y).2)
  simp only [TP_int, update_of_ne h.symm, ← integral_const_mul, map_mul]
  --> ⊢ ∫ (a : Space) (a_1 : Space), f (x i) * ((starRingEnd ℂ) (g a) * (f' (x j) * ((starRingEnd ℂ) (g' a_1) * u (update (update x i a) j a_1)))) = ∫ (a : Space) (a_1 : Space), f (x i) * f' (x j) * ((starRingEnd ℂ) (g a) * (starRingEnd ℂ) (g' a_1) * u (update (update x i a) j a_1))
  congr 1; ext a; congr 1; ext b; /-> a b : Space  ⊢ f (x i) * ((starRingEnd ℂ) (g a) * (f' (x j) * ((starRingEnd ℂ) (g' b) * u (update (update x i a) j b)))) = f (x i) * f' (x j) * ((starRingEnd ℂ) (g a) * (starRingEnd ℂ) (g' b) * u (update (update x i a) j b)) -/ ring
theorem TP_comm {i j : Fin N} (h : i ≠ j) (f g f' g' : DF Space) (u : State N) : TP i f g (TP j f' g' u) = TP j f' g' (TP i f g u) := by
  ext x; rw [TP_two h, TP_two h.symm, mul_comm (f _)]; congr 1
  --> x : Fin N → Space
  --> ⊢ ∫ (y : Space × Space), (starRingEnd ℂ) (g y.1 * g' y.2) * u (update (update x i y.1) j y.2) = ∫ (y : Space × Space), (starRingEnd ℂ) (g' y.1 * g y.2) * u (update (update x j y.1) i y.2)
  refine Eq.trans ?_ (integral_prod_swap _); congr 1; ext y; /-> y : Space × Space  ⊢ … = (starRingEnd ℂ) (g' y.swap.1 * g y.swap.2) * u (update (update x j y.swap.1) i y.swap.2) -/ simp [update_comm h, mul_comm]

def Sw (i j : Fin N) : State N →ₗ[ℝ] State N where
  toFun u := .mk (fun x => u (x ∘ Equiv.swap i j)) (u.dec.comp (by fun_prop) 0 le_rfl fun x =>
    (pi_norm_le_iff_of_nonneg (by positivity)).2 fun k => by simpa using norm_le_pi_norm (x ∘ Equiv.swap i j) (Equiv.swap i j k))
  map_add' _ _ := rfl
  map_smul' _ _ := rfl
theorem Sw_apply (i j : Fin N) (u : State N) (x) : Sw i j u x = u (x ∘ Equiv.swap i j) := rfl
theorem Sw_Sw (i j : Fin N) (u : State N) : Sw i j (Sw i j u) = u := by ext x; /-> x : Fin N → Space  ⊢ ((Sw i j) ((Sw i j) u)) x = u x -/ simp [Sw_apply, comp_def]
theorem Sw_adj (i j : Fin N) (u v : State N) : ⟪Sw i j u, v⟫_ℝ = ⟪u, Sw i j v⟫_ℝ := by
  rw [rinner, rinner, inner_eq, inner_eq, ← (volume_measurePreserving_piCongrLeft (fun _ : Fin N => Space) (Equiv.swap i j)).symm.integral_comp']
  --> ⊢ (∫ (x : Fin N → Space), (starRingEnd ℂ) (((Sw i j) u) ((MeasurableEquiv.piCongrLeft (fun x => Space) (Equiv.swap i j)).symm x)) * v ((MeasurableEquiv.piCongrLeft (fun x => Space) (Equiv.swap i j)).symm x)).re = (∫ (x : Fin N → Space), (starRingEnd ℂ) (u x) * ((Sw i j) v) x).re
  congr 2; ext x
  --> x : Fin N → Space
  --> ⊢ (starRingEnd ℂ) (((Sw i j) u) ((MeasurableEquiv.piCongrLeft (fun x => Space) (Equiv.swap i j)).symm x)) * v ((MeasurableEquiv.piCongrLeft (fun x => Space) (Equiv.swap i j)).symm x) = (starRingEnd ℂ) (u x) * ((Sw i j) v) x
  exact congrArg (fun w : State N => conj (w x) * v (x ∘ Equiv.swap i j)) (Sw_Sw i j u)
theorem Sw_TP (i j k : Fin N) (f g : DF Space) (u : State N) : Sw i j (TP k f g u) = TP (Equiv.swap i j k) f g (Sw i j u) := by
  ext x; /-> x : Fin N → Space  ⊢ ((Sw i j) ((TP k f g) u)) x = ((TP ((Equiv.swap i j) k) f g) ((Sw i j) u)) x -/ simp [Sw_apply, TP_int, update_comp_equiv]
theorem TP_Sw {i j : Fin N} (h : i ≠ j) (f g f' g' : DF Space) (u : State N) : TP i f g (TP j f' g' (Sw i j u)) = TP i f g' (TP j f' g u) := by
  ext x; rw [TP_two h, TP_two h]; congr 1
  --> x : Fin N → Space
  --> ⊢ ∫ (y : Space × Space), (starRingEnd ℂ) (g y.1 * g' y.2) * ((Sw i j) u) (update (update x i y.1) j y.2) = ∫ (y : Space × Space), (starRingEnd ℂ) (g' y.1 * g y.2) * u (update (update x i y.1) j y.2)
  refine Eq.trans ?_ (integral_prod_swap _); congr 1; ext y
  --> y : Space × Space
  --> ⊢ … = (starRingEnd ℂ) (g' y.swap.1 * g y.swap.2) * u (update (update x i y.swap.1) j y.swap.2)
  rw [mul_comm (g _), Sw_apply]; congr 2; funext k
  --> k : Fin N
  --> ⊢ (update (update x i y.1) j y.2 ∘ ⇑(Equiv.swap i j)) k = update (update x i y.swap.1) j y.swap.2 k
  by_cases a : k = i; /-> a : k = i -/ simp [a, h]
  --> a : ¬k = i
  by_cases b : k = j; /-> b : k = j -/ simp [b, h]
  --> b : ¬k = j
  simp [Equiv.swap_apply_of_ne_of_ne a b, a, b]

theorem mod_at {𝕜 : Type*} [RCLike 𝕜] {w : Space → 𝕜} (h : Mod w) (i : Fin N) : Mod fun x : Fin N → Space => w (x i) :=
  h.comp (measurable_pi_apply i) 1 fun x => by simpa using norm_le_pi_norm x i

/-- Antisymmetry among the electrons in `G`. -/
def Anti (G : Finset (Fin N)) (u : State N) : Prop := ∀ i ∈ G, ∀ j ∈ G, i ≠ j → Sw i j u = -u

theorem pauli_group {G : Finset (Fin N)} {u : State N} (h : Anti G u) (f : DF Space) : ∑ i ∈ G, ⟪u, TP i f f u⟫_ℝ ≤ ⟪f, f⟫_ℝ * ⟪u, u⟫_ℝ := by
  have e : ⟪∑ i ∈ G, TP i f f u, ∑ i ∈ G, TP i f f u⟫_ℝ = ⟪f, f⟫_ℝ * ∑ i ∈ G, ⟪u, TP i f f u⟫_ℝ := by
    rw [sum_inner, mul_sum]; refine sum_congr rfl fun i hi => ?_
    --> i : Fin N;  hi : i ∈ G  ⊢ ⟪(TP i f f) u, ∑ i ∈ G, (TP i f f) u⟫_ℝ = ⟪f, f⟫_ℝ * ⟪u, (TP i f f) u⟫_ℝ
    rw [inner_sum, sum_eq_single_of_mem i hi, TP_adj, TP_TP, ← real_inner_smul_right, DF.rsmul, rinner f f]
    --> ⊢ ⟪u, ⟪f, f⟫_ℂ • (TP i f f) u⟫_ℝ = ⟪u, ↑(⟪f, f⟫_ℂ).re • (TP i f f) u⟫_ℝ
    · congr 2; /-> ⊢ ⟪f, f⟫_ℂ = ↑(⟪f, f⟫_ℂ).re -/ exact (inner_self_ofReal_re (𝕜 := ℂ) f).symm
    --> ⊢ ∀ b ∈ G, b ≠ i → ⟪(TP i f f) u, (TP b f f) u⟫_ℝ = 0
    intro j hj k
    --> j : Fin N;  hj : j ∈ G;  k : j ≠ i  ⊢ ⟪(TP i f f) u, (TP j f f) u⟫_ℝ = 0
    have := congrArg (⟪u, ·⟫_ℝ) (TP_Sw k.symm f f f f u)
    --> this : ⟪u, (TP i f f) ((TP j f f) ((Sw i j) u))⟫_ℝ = ⟪u, (TP i f f) ((TP j f f) u)⟫_ℝ
    simp only [h i hi j hj k.symm, map_neg, inner_neg_right] at this
    --> this : -⟪u, (TP i f f) ((TP j f f) u)⟫_ℝ = ⟪u, (TP i f f) ((TP j f f) u)⟫_ℝ
    rw [TP_adj]; /-> ⊢ ⟪u, (TP i f f) ((TP j f f) u)⟫_ℝ = 0 -/ linarith
  have := real_inner_mul_inner_self_le u (∑ i ∈ G, TP i f f u)
  --> this : ⟪u, ∑ i ∈ G, (TP i f f) u⟫_ℝ * ⟪u, ∑ i ∈ G, (TP i f f) u⟫_ℝ ≤ ⟪u, u⟫_ℝ * ⟪∑ i ∈ G, (TP i f f) u, ∑ i ∈ G, (TP i f f) u⟫_ℝ
  rw [e, inner_sum] at this
  --> this : (∑ i ∈ G, ⟪u, (TP i f f) u⟫_ℝ) * ∑ i ∈ G, ⟪u, (TP i f f) u⟫_ℝ ≤ ⟪u, u⟫_ℝ * (⟪f, f⟫_ℝ * ∑ i ∈ G, ⟪u, (TP i f f) u⟫_ℝ)
  have p := mul_nonneg (real_inner_self_nonneg (x := f)) (real_inner_self_nonneg (x := u))
  --> p : 0 ≤ ⟪f, f⟫_ℝ * ⟪u, u⟫_ℝ
  by_contra! k; /-> k : ⟪f, f⟫_ℝ * ⟪u, u⟫_ℝ < ∑ i ∈ G, ⟪u, (TP i f f) u⟫_ℝ  ⊢ False -/ nlinarith

theorem spin_flip {G : Finset (Fin N)} {u : State N} (h : Anti G u) {i : Fin N} (hi : i ∉ G) : ∑ j ∈ G, ⟪u, Sw i j u⟫_ℝ ≤ ⟪u, u⟫_ℝ := by
  have e (j) (hj : j ∈ G) (k) (hk : k ∈ G) : ⟪Sw i j u, Sw i k u⟫_ℝ = (if j = k then ⟪u, u⟫_ℝ + ⟪u, Sw i k u⟫_ℝ else 0) - ⟪u, Sw i k u⟫_ℝ := by
    rw [Sw_adj]; split_ifs with g
    --> g : j = k  ⊢ ⟪u, (Sw i j) ((Sw i k) u)⟫_ℝ = ⟪u, u⟫_ℝ + ⟪u, (Sw i k) u⟫_ℝ - ⟪u, (Sw i k) u⟫_ℝ
    · rw [g, Sw_Sw]; /-> ⊢ ⟪u, u⟫_ℝ = ⟪u, u⟫_ℝ + ⟪u, (Sw i k) u⟫_ℝ - ⟪u, (Sw i k) u⟫_ℝ -/ ring
    --> g : ¬j = k  ⊢ ⟪u, (Sw i j) ((Sw i k) u)⟫_ℝ = 0 - ⟪u, (Sw i k) u⟫_ℝ
    rw [zero_sub, ← inner_neg_right, ← map_neg, ← h j hj k hk g]; congr 1; ext x
    --> x : Fin N → Space  ⊢ ((Sw i j) ((Sw i k) u)) x = ((Sw i k) ((Sw j k) u)) x
    have a : j ≠ i := ne_of_mem_of_not_mem hj hi; have b : k ≠ i := ne_of_mem_of_not_mem hk hi
    simp only [Sw_apply]; congr 1; funext l; simp only [comp_apply]; congr 1; /-> l : Fin N  ⊢ (Equiv.swap i j) ((Equiv.swap i k) l) = (Equiv.swap i k) ((Equiv.swap j k) l) -/ grind
  have := real_inner_self_nonneg (x := u - ∑ j ∈ G, Sw i j u)
  --> this : 0 ≤ ⟪u - ∑ j ∈ G, (Sw i j) u, u - ∑ j ∈ G, (Sw i j) u⟫_ℝ
  rw [real_inner_sub_sub_self, sum_inner, sum_congr rfl (f := fun j => ⟪Sw i j u, _⟫_ℝ) fun j hj => by
    --> this : 0 ≤ ⟪u, u⟫_ℝ - 2 * ⟪u, ∑ j ∈ G, (Sw i j) u⟫_ℝ + ∑ i_1 ∈ G, ⟪(Sw i i_1) u, ∑ j ∈ G, (Sw i j) u⟫_ℝ
    --> j : Fin N;  hj : j ∈ G  ⊢ ⟪(Sw i j) u, ∑ j ∈ G, (Sw i j) u⟫_ℝ = ?m.265 j
    rw [inner_sum, sum_congr rfl (e j hj), sum_sub_distrib, sum_ite_eq, if_pos hj], inner_sum] at this
  --> this : 0 ≤ ⟪u, u⟫_ℝ - 2 * ∑ i_1 ∈ G, ⟪u, (Sw i i_1) u⟫_ℝ + ∑ j ∈ G, (⟪u, u⟫_ℝ + ⟪u, (Sw i j) u⟫_ℝ - ∑ x ∈ G, ⟪u, (Sw i x) u⟫_ℝ)
  simp only [sum_sub_distrib, sum_add_distrib, sum_const, nsmul_eq_mul] at this
  --> this : 0 ≤ … + (↑(#G) * ⟪u, u⟫_ℝ + ∑ x ∈ G, ⟪u, (Sw i x) u⟫_ℝ - ↑(#G) * ∑ x ∈ G, ⟪u, (Sw i x) u⟫_ℝ)
  by_contra! k; /-> k : ⟪u, u⟫_ℝ < ∑ j ∈ G, ⟪u, (Sw i j) u⟫_ℝ  ⊢ False -/ nlinarith [G.card.cast_nonneg (α := ℝ)]

/-- The commutator of a field with `|g⟩⟨h|` acts on one electron. -/
theorem commutator {w : Space → ℂ} (hw : Mod w) (c : ℝ) (j : Fin N) (g h : DF Space) (u : State N) :
    ⟪mulD (fun x => ∑ i, w (x i) - c) u, TP j g h u⟫_ℝ - ⟪mulD (fun x => conj (∑ i, w (x i) - c)) u, TP j h g u⟫_ℝ =
    ⟪u, TP j (mulD (fun y => conj (w y)) g) h u⟫_ℝ - ⟪u, TP j (mulD w h) g u⟫_ℝ := by
  let R (x : Fin N → Space) : ℂ := ∑ i ∈ univ.erase j, w (x i) - c
  have mR : Mod R := (Mod.sum _ fun i _ => mod_at hw i).sub (.const _)
  have e (x : Fin N → Space) : ∑ i, w (x i) - c = w (x j) + R x := by simp [R]; /-> ⊢ ∑ i, w (x i) - ↑c = w (x j) + (∑ i, w (x i) - w (x j) - ↑c) -/ ring
  have up (x y) : R (update x j y) = R x := congrArg (· - _) (sum_congr rfl fun i hi => by rw [update_of_ne (ne_of_mem_erase hi)])
  clear_value R; simp only [e]
  --> ⊢ ⟪(mulD fun x => w (x j) + R x) u, (TP j g h) u⟫_ℝ - ⟪(mulD fun x => (starRingEnd ℂ) (w (x j) + R x)) u, (TP j h g) u⟫_ℝ = …
  have key {w : Space → ℂ} (hw : Mod w) {R} (mR : Mod R) (g h) : ⟪mulD (fun x => w (x j) + R x) u, TP j g h u⟫_ℝ =
      ⟪u, TP j (mulD (fun y => conj (w y)) g) h u⟫_ℝ + ⟪mulD R u, TP j g h u⟫_ℝ := by
    rw [mulD_adj ((mod_at hw j).add mR), mulD_adj mR, ← inner_add_right]; congr 1; ext x
    --> x : Fin N → Space
    --> ⊢ ((mulD fun x => (starRingEnd ℂ) (w (x j) + R x)) ((TP j g h) u)) x = (… + (mulD fun x => (starRingEnd ℂ) (R x)) ((TP j g h) u)) x
    simp only [mulD_apply ((mod_at hw j).add mR).cj, mulD_apply mR.cj, mulD_apply hw.cj, DF.add_apply, TP_apply]; simp; /-> ⊢ ((starRingEnd ℂ) (w (x j)) + (starRingEnd ℂ) (R x)) * (g (x j) * ⟪h, ⋯.cut u x⟫_ℂ) = (starRingEnd ℂ) (w (x j)) * g (x j) * ⟪h, ⋯.cut u x⟫_ℂ + (starRingEnd ℂ) (R x) * (g (x j) * ⟪h, ⋯.cut u x⟫_ℂ) -/ ring
  rw [key hw mR]; simp only [map_add (starRingEnd ℂ)]; rw [key hw.cj mR.cj, mulD_adj mR.cj, real_inner_comm _ (mulD R u), TP_adj]
  --> ⊢ … + ⟪u, (TP j h g) ((mulD R) u)⟫_ℝ - (⟪u, (TP j ((mulD fun y => (starRingEnd ℂ) ((starRingEnd ℂ) (w y))) h) g) u⟫_ℝ + ⟪u, (mulD fun x => (starRingEnd ℂ) ((starRingEnd ℂ) (R x))) ((TP j h g) u)⟫_ℝ) = ⟪u, (TP j ((mulD fun y => (starRingEnd ℂ) (w y)) g) h) u⟫_ℝ - ⟪u, (TP j ((mulD w) h) g) u⟫_ℝ
  simp only [Complex.conj_conj]
  --> ⊢ … - (⟪u, (TP j ((mulD fun y => w y) h) g) u⟫_ℝ + ⟪u, (mulD fun x => R x) ((TP j h g) u)⟫_ℝ) = …
  rw [show TP j h g (mulD R u) = mulD R (TP j h g u) by
    ext x; /-> x : Fin N → Space  ⊢ ((TP j h g) ((mulD R) u)) x = ((mulD R) ((TP j h g) u)) x -/ simp only [TP_int, mulD_apply mR, up, mul_left_comm _ (R x), integral_const_mul]]
  --> ⊢ … + ⟪u, (mulD R) ((TP j h g) u)⟫_ℝ - … = …
  ring
end

/-! ## The pair inequality in the continuum: the remainder dominates the interaction of the smeared electrons -/

def tens : DF Space →ₗ[ℂ] DF Space →ₗ[ℂ] DF (Space × Space) := .mk₂ ℂ (fun f g => .mk _ (f.dec.prod g.dec))
  (fun _ _ _ => by ext; simp [add_mul]) (fun _ _ _ => by ext; simp [mul_assoc]) (fun _ _ _ => by ext; simp [mul_add]) (fun _ _ _ => by ext; /-> x✝ : Space × Space  ⊢ (DF.mk (fun p => x✝² p.1 * (x✝³ • x✝¹) p.2) ⋯) x✝ = (x✝³ • DF.mk (fun p => x✝² p.1 * x✝¹ p.2) ⋯) x✝ -/ simp [mul_left_comm])
@[simp] theorem tens_apply (f g : DF Space) (p : Space × Space) : tens f g p = f p.1 * g p.2 := rfl
def S2 : DF (Space × Space) →ₗ[ℂ] DF (Space × Space) := mulR fun p => SS ‖p.1 - p.2‖
def total2 : DF (Space × Space) →ₗ[ℂ] ℂ where
  toFun u := ∫ p, u p
  map_add' u v := integral_add u.dec.int v.dec.int
  map_smul' c u := integral_const_mul c u
def bar : DF Space →ₗ[ℝ] DF Space where
  toFun u := .mk (fun x => conj (u x)) ⟨u.dec.mod.cj.1, by simpa using u.dec.2⟩
  map_add' u v := by ext x; /-> x : Space  ⊢ (DF.mk (fun x => (starRingEnd ℂ) ((u + v) x)) ⋯) x = (DF.mk (fun x => (starRingEnd ℂ) (u x)) ⋯ + DF.mk (fun x => (starRingEnd ℂ) (v x)) ⋯) x -/ exact map_add (starRingEnd ℂ) (u x) (v x)
  map_smul' c u := by ext x; change conj (c * u x) = c * conj (u x); /-> x : Space -/ simp
@[simp] theorem bar_apply (u : DF Space) (x : Space) : bar u x = conj (u x) := rfl
def densR (K q s : ℕ) : RF := ∑ i ∈ range nd, Numerics.dens K q s i • pgR om (K + 2 * i)
def pairG (g : DF (Space × Space)) : Four := fun p q r s => (⟪g, tens (phi p) (phi q)⟫_ℂ * ⟪tens (phi r) (phi s), g⟫_ℂ).re
theorem PH_add (Γ Δ : Four) (Z : Multi) : PH (fun p q r s => Γ p q r s + Δ p q r s) Z = PH Γ Z + PH Δ Z := by
  simp only [PH_apply, mul_add, sum_add_distrib]
theorem KK_add (Γ Δ : Four) : KK (fun p q r s => Γ p q r s + Δ p q r s) = KK Γ + KK Δ := by simp only [KK, PH_add]; /-> ⊢ (PH Γ) (ZZ (-1)) + (PH Δ) (ZZ (-1)) - 2 * ((PH fun p q r s => Γ p q s r) (ZZ 1 - ZZ 0) + (PH fun p q r s => Δ p q s r) (ZZ 1 - ZZ 0)) = (PH Γ) (ZZ (-1)) - 2 * (PH fun p q r s => Γ p q s r) (ZZ 1 - ZZ 0) + ((PH Δ) (ZZ (-1)) - 2 * (PH fun p q r s => Δ p q s r) (ZZ 1 - ZZ 0)) -/ ring

section
variable [Fact Facts]
theorem S_mod : Mod fun p : Space × Space => SS ‖p.1 - p.2‖ :=
  Mod.comp (f := fun x : Space => SS ‖x‖) (.sum _ fun k hk => .mul (.const _) (pg_mod (fact_inv k (mem_range.1 hk)) 0)) (by fun_prop) 2 fun p => by
    --> ⊢ 1 + ‖p.1 - p.2‖ ≤ 2 * (1 + ‖p‖)
    linarith [norm_sub_le p.1 p.2, norm_fst_le p, norm_snd_le p]

theorem kerS_eq (K μ L ν i : ℕ) {j : ℕ} (hj : j < nd) : total2 (S2 (tens (bar (sph K μ (pgR om (K + 2 * i)))) (sph L ν (pgR om (L + 2 * j))))) =
    (if K = L ∧ μ = ν ∧ μ ≤ 2 * K then kerS K i j else 0 : ℝ) := by
  have o := om_pos
  --> o : 0 < om
  let F (r : ℝ) := ∑ k ∈ range ng, invA k * ∑ m ∈ range nd, smear (invE k) om L j m * pg (invE k * om / (invE k + om)) (L + 2 * m) r
  have inn (x : Space) : ∫ y, SS ‖x - y‖ * (yy L ν y * pg om (L + 2 * j) ‖y‖) = yy L ν x * F ‖x‖ := by
    have e (a) (y : Space) : pg a 0 ‖x - y‖ = gs a (y - x) := by simp [pg, gs, norm_sub_rev]
    simp only [SS, F, e]; rw [Complex.ofReal_sum, mul_sum]; simp only [Complex.ofReal_sum (range ng), sum_mul, Complex.ofReal_mul, mul_assoc]
    --> ⊢ ∫ (y : Space), ∑ x_1 ∈ range ng, ↑(invA x_1) * (↑(gs (invE x_1) (y - x)) * …) = ∑ x_1 ∈ range ng, yy L ν x * (↑(invA x_1) * ↑(∑ m ∈ range nd, smear (invE x_1) om L j m * pg (invE x_1 * om / (invE x_1 + om)) (L + 2 * m) ‖x‖))
    rw [integral_finsetSum]
    --> ⊢ ∑ i ∈ range ng, ∫ (a : Space), ↑(invA i) * (↑(gs (invE i) (a - x)) * (yy L ν a * ↑(pg om (L + 2 * j) ‖a‖))) = …
    · refine rcongr fun k hk => ?_
      --> k : ℕ;  hk : k < ng
      --> ⊢ ∫ (a : Space), ↑(invA k) * (↑(gs (invE k) (a - x)) * …) = yy L ν x * (↑(invA k) * ↑(∑ m ∈ range nd, smear (invE k) om L j m * pg (invE k * om / (invE k + om)) (L + 2 * m) ‖x‖))
      rw [integral_const_mul, convolve (add_pos_of_nonneg_of_pos (fact_inv k hk) o) hj]; /-> ⊢ ↑(invA k) * (yy L ν x * ↑(∑ i ∈ range nd, smear (invE k) om L j i * pg (invE k * om / (invE k + om)) (L + 2 * i) ‖x‖)) = … -/ ring
    --> ⊢ ∀ i ∈ range ng, Integrable (fun y => ↑(invA i) * (↑(gs (invE i) (y - x)) * …)) volume
    · refine fun k hk => ((Mod.ofReal (.bdd (by unfold gs; fun_prop) 1 fun y => ?_)).dec ((yy_mod L ν).dec (pg_dec o _).ofReal)).int.const_mul _
      --> k : ℕ;  hk : k ∈ range ng;  y : Space  ⊢ ‖gs (invE k) (y - x)‖ ≤ 1
      have := fact_inv k (mem_range.1 hk); simp [gs]; /-> this : 0 ≤ invE k  ⊢ 0 ≤ invE k * ‖y - x‖ ^ 2 -/ positivity
  trans ∫ x, conj (yy K μ x) * yy L ν x * (pg om (K + 2 * i) ‖x‖ * F ‖x‖ : ℝ)
  --> ⊢ … = ∫ (x : Space), (starRingEnd ℂ) (yy K μ x) * yy L ν x * ↑(pg om (K + 2 * i) ‖x‖ * F ‖x‖)
  · refine (integral_prod _ (DF.dec _).int).trans ?_
    --> ⊢ ∫ (x : Space) (y : Space), … (x, y) = …
    congr 1; ext x
    --> x : Space  ⊢ ∫ (y : Space), … = …
    trans conj (yy K μ x) * pg om (K + 2 * i) ‖x‖ * (yy L ν x * F ‖x‖); swap; push_cast; /-> ⊢ (starRingEnd ℂ) (yy K μ x) * ↑(pg om (K + 2 * i) ‖x‖) * (yy L ν x * ↑(F ‖x‖)) = … * (↑(pg om (K + 2 * i) ‖x‖) * ↑(F ‖x‖)) -/ ring
    --> ⊢ … = (starRingEnd ℂ) (yy K μ x) * ↑(pg om (K + 2 * i) ‖x‖) * (yy L ν x * ↑(F ‖x‖))
    rw [← inn, ← integral_const_mul]; congr 1; ext y; simp [S2, mulR_apply S_mod, pgR_apply o]; /-> y : Space  ⊢ ↑(SS ‖x - y‖) * (… * (yy L ν y * ↑(pg om (L + 2 * j) ‖y‖))) = (starRingEnd ℂ) (yy K μ x) * ↑(pg om (K + 2 * i) ‖x‖) * (↑(SS ‖x - y‖) * (yy L ν y * ↑(pg om (L + 2 * j) ‖y‖))) -/ ring
  --> ⊢ ∫ (x : Space), (starRingEnd ℂ) (yy K μ x) * yy L ν x * ↑(pg om (K + 2 * i) ‖x‖ * F ‖x‖) = …
  rw [yy_int K μ L ν fun r => pg om (K + 2 * i) r * F r]; congr 1; split_ifs with h; swap; /-> h : ¬(K = L ∧ μ = ν ∧ μ ≤ 2 * K)  ⊢ 0 = 0 -/ rfl
  --> h : K = L ∧ μ = ν ∧ μ ≤ 2 * K  ⊢ ∫ (x : Space), pg om (K + 2 * i) ‖x‖ * F ‖x‖ = kerS K i j
  obtain rfl := h.1
  --> inn : ∀ (x : Space), ∫ (y : Space), ↑(SS ‖x - y‖) * (yy K ν y * ↑(pg om (K + 2 * j) ‖y‖)) = yy K ν x * ↑(F ‖x‖)
  --> h : K = K ∧ μ = ν ∧ μ ≤ 2 * K
  refine ((HasInt.sum (range ng) fun k hk => (HasInt.sum (range nd) fun m _ =>
    have a : 0 < om + invE k * om / (invE k + om) := by have := fact_inv k (mem_range.1 hk); /-> this : 0 ≤ invE k -/ positivity
    HasInt.cmul ⟨pg_dec a (K + 2 * i + (K + 2 * m)), rad_eq a _⟩ (smear (invE k) om K j m)).cmul (invA k)).congr fun x => ?_).2
  --> x : Space
  --> ⊢ ∑ i_1 ∈ range ng, invA i_1 * ∑ i_2 ∈ range nd, smear (invE i_1) om K j i_2 * pg (om + invE i_1 * om / (invE i_1 + om)) (K + 2 * i + (K + 2 * i_2)) ‖x‖ = pg om (K + 2 * i) ‖x‖ * F ‖x‖
  simp only [F, mul_sum]; /-> ⊢ ∑ x_1 ∈ range ng, ∑ i_1 ∈ range nd, invA x_1 * (smear (invE x_1) om K j i_1 * pg (om + invE x_1 * om / (invE x_1 + om)) (K + 2 * i + (K + 2 * i_1)) ‖x‖) = ∑ x_1 ∈ range ng, ∑ i_1 ∈ range nd, pg om (K + 2 * i) ‖x‖ * (invA x_1 * (smear (invE x_1) om K j i_1 * pg (invE x_1 * om / (invE x_1 + om)) (K + 2 * i_1) ‖x‖)) -/ exact rcongr fun _ _ => rcongr fun _ _ => by rw [← pg_mul]; /-> x✝² : x✝³ < ng;  x✝ : x✝¹ < nd  ⊢ invA x✝³ * (smear (invE x✝³) om K j x✝¹ * (pg om (K + 2 * i) ‖x‖ * pg (invE x✝³ * om / (invE x✝³ + om)) (K + 2 * x✝¹) ‖x‖)) = pg om (K + 2 * i) ‖x‖ * (invA x✝³ * (smear (invE x✝³) om K j x✝¹ * pg (invE x✝³ * om / (invE x✝³ + om)) (K + 2 * x✝¹) ‖x‖)) -/ ring

theorem product_eq {q s : Ix} (hq : q ∈ II) (hs : s ∈ II) (x : Space) :
    phi q x * conj (phi s x) = (∑ K ∈ range nL, ∑ μ ∈ range MM, cg K μ q s • sph K μ (densR K q.1 s.1)) x := by
  have a := fact_shells _ (mem_II.1 hq).1; have b := fact_shells _ (mem_II.1 hs).1
  --> a : sl q.1 < nl ∧ sl q.1 + 2 * sn q.1 < nd;  b : sl s.1 < nl ∧ sl s.1 + 2 * sn s.1 < nd
  simp only [phi, orb, sph_apply, map_mul, Complex.conj_ofReal, DF.sum_apply, DF.rsmul_apply]
  --> ⊢ yy (sl q.1) q.2 x * ↑((RR om (sl q.1) (sn q.1)) ‖x‖) * ((starRingEnd ℂ) (yy (sl s.1) s.2 x) * ↑((RR om (sl s.1) (sn s.1)) ‖x‖)) = ∑ i ∈ range nL, ∑ i_1 ∈ range MM, ↑(cg i i_1 q s) * (yy i i_1 x * ↑((densR i q.1 s.1) ‖x‖))
  rw [mul_mul_mul_comm, yy_mul_b (L := nL) (M := MM) (by sizes) (by sizes)]; simp only [sum_mul]
  --> ⊢ ∑ x_1 ∈ range nL, ∑ i ∈ range MM, ↑(gaunt (sl s.1) x_1 (sl q.1) * CG (sl s.1) x_1 (sl q.1) s.2 i q.2) * yy x_1 i x * (↑((RR om (sl q.1) (sn q.1)) ‖x‖) * ↑((RR om (sl s.1) (sn s.1)) ‖x‖)) = …
  refine rcongr fun K _ => rcongr fun μ _ => ?_
  --> K : ℕ;  x✝¹ : K < nL;  μ : ℕ;  x✝ : μ < MM
  --> ⊢ ↑(gaunt (sl s.1) K (sl q.1) * CG (sl s.1) K (sl q.1) s.2 μ q.2) * yy K μ x * … = ↑(cg K μ q s) * (yy K μ x * ↑((densR K q.1 s.1) ‖x‖))
  rw [show densR K q.1 s.1 ‖x‖ = gaunt (sl s.1) K (sl q.1) * (RR om (sl q.1) (sn q.1) ‖x‖ * RR om (sl s.1) (sn s.1) ‖x‖) from ?_, cg]
  --> ⊢ … = ↑(CG (sl s.1) K (sl q.1) s.2 μ q.2) * (yy K μ x * ↑(gaunt (sl s.1) K (sl q.1) * ((RR om (sl q.1) (sn q.1)) ‖x‖ * (RR om (sl s.1) (sn s.1)) ‖x‖)))
  · push_cast; /-> ⊢ ↑(gaunt (sl s.1) K (sl q.1)) * ↑(CG (sl s.1) K (sl q.1) s.2 μ q.2) * yy K μ x * … = ↑(CG (sl s.1) K (sl q.1) s.2 μ q.2) * (yy K μ x * (↑(gaunt (sl s.1) K (sl q.1)) * (↑((RR om (sl q.1) (sn q.1)) ‖x‖) * ↑((RR om (sl s.1) (sn s.1)) ‖x‖)))) -/ ring
  --> ⊢ (densR K q.1 s.1) ‖x‖ = gaunt (sl s.1) K (sl q.1) * ((RR om (sl q.1) (sn q.1)) ‖x‖ * (RR om (sl s.1) (sn s.1)) ‖x‖)
  simp only [densR, RR, RF.sum_apply, RF.smul_apply, pgR_apply om_pos, pgR_apply (half_pos om_pos), Numerics.dens, mul_assoc (gaunt _ _ _), ← mul_sum]
  by_cases g : gaunt (sl s.1) K (sl q.1) = 0; /-> g : gaunt (sl s.1) K (sl q.1) = 0  ⊢ (long) -/ simp [g]
  --> g : ¬gaunt (sl s.1) K (sl q.1) = 0  ⊢ (long)
  have := gaunt_ne g
  --> this : (sl s.1 + K + sl q.1) % 2 = 0 ∧ sl s.1 ≤ K + sl q.1 ∧ K ≤ sl s.1 + sl q.1 ∧ sl q.1 ≤ sl s.1 + K
  --> ⊢ (long)
  congr 1; rw [sum_mul_sum]; simp only [sum_mul]
  --> ⊢ ∑ x_1 ∈ range nd, ∑ x_2 ∈ range (sn q.1 + 1), ∑ i ∈ range (sn s.1 + 1), (if sl q.1 + 2 * x_2 + (sl s.1 + 2 * i) = K + 2 * x_1 then lag (sl q.1) (sn q.1) x_2 * lag (sl s.1) (sn s.1) i else 0) * pg om (K + 2 * x_1) ‖x‖ = ∑ i ∈ range (sn q.1 + 1), ∑ j ∈ range (sn s.1 + 1), lagC om (sl q.1) (sn q.1) i * pg (om / 2) (sl q.1 + 2 * i) ‖x‖ * (lagC om (sl s.1) (sn s.1) j * pg (om / 2) (sl s.1 + 2 * j) ‖x‖)
  refine pull3.symm.trans (rcongr fun i hi => rcongr fun j hj => ?_)
  --> i : ℕ;  hi : i < sn q.1 + 1;  j : ℕ;  hj : j < sn s.1 + 1
  --> ⊢ ∑ c ∈ range nd, (if sl q.1 + 2 * i + (sl s.1 + 2 * j) = K + 2 * c then lag (sl q.1) (sn q.1) i * lag (sl s.1) (sn s.1) j else 0) * pg om (K + 2 * c) ‖x‖ = …
  obtain ⟨m, hm⟩ : ∃ m, sl q.1 + 2 * i + (sl s.1 + 2 * j) = K + 2 * m := ⟨(sl q.1 + sl s.1 - K) / 2 + i + j, by omega⟩
  rw [rsingle m (by omega) fun _ _ _ => by rw [if_neg (by omega), zero_mul], if_pos hm, mul_mul_mul_comm, pg_mul, add_halves, hm]; /-> ⊢ … * pg om (K + 2 * m) ‖x‖ = lagC om (sl q.1) (sn q.1) i * lagC om (sl s.1) (sn s.1) j * pg om (K + 2 * m) ‖x‖ -/ rfl

theorem S_matrix {p q r s : Ix} (hp : p ∈ II) (hq : q ∈ II) (hr : r ∈ II) (hs : s ∈ II) :
    ⟪tens (phi r) (phi s), S2 (tens (phi p) (phi q))⟫_ℂ = TT zSD p q r s := by
  let J : DF Space →ₗ[ℝ] DF Space →ₗ[ℝ] ℂ := ((tens.compr₂ (total2 ∘ₗ S2)).restrictScalars₁₂ ℝ ℝ) ∘ₗ bar
  have hJ (u v) : J u v = total2 (S2 (tens (bar u) v)) := rfl
  clear_value J
  trans J (∑ K ∈ range nL, ∑ μ ∈ range MM, cg K μ r p • sph K μ (densR K r.1 p.1)) (∑ K ∈ range nL, ∑ μ ∈ range MM, cg K μ q s • sph K μ (densR K q.1 s.1))
  --> ⊢ … = (J (∑ K ∈ range nL, ∑ μ ∈ range MM, cg K μ r p • (sph K μ) (densR K r.1 p.1))) (∑ K ∈ range nL, ∑ μ ∈ range MM, cg K μ q s • (sph K μ) (densR K q.1 s.1))
  · rw [hJ, inner_eq]; refine integral_congr_ae (.of_forall fun x => ?_)
    --> x : Space × Space
    --> ⊢ (fun x => (starRingEnd ℂ) (((tens (phi r)) (phi s)) x) * (S2 ((tens (phi p)) (phi q))) x) x = (S2 ((tens (bar …)) …)) x
    simp only [S2, mulR_apply S_mod, tens_apply, bar_apply, ← product_eq hr hp, ← product_eq hq hs]; simp; /-> ⊢ (starRingEnd ℂ) ((phi r) x.1) * (starRingEnd ℂ) ((phi s) x.2) * (↑(SS ‖x.1 - x.2‖) * ((phi p) x.1 * (phi q) x.2)) = ↑(SS ‖x.1 - x.2‖) * ((starRingEnd ℂ) ((phi r) x.1) * (phi p) x.1 * ((phi q) x.2 * (starRingEnd ℂ) ((phi s) x.2))) -/ ring
  --> ⊢ (J (∑ K ∈ range nL, ∑ μ ∈ range MM, cg K μ r p • (sph K μ) (densR K r.1 p.1))) (∑ K ∈ range nL, ∑ μ ∈ range MM, cg K μ q s • (sph K μ) (densR K q.1 s.1)) = ↑(TT zSD p q r s)
  have key (K μ L ν) : J (sph K μ (densR K r.1 p.1)) (sph L ν (densR L q.1 s.1)) = (if K = L ∧ μ = ν ∧ μ ≤ 2 * K then zSD K r.1 p.1 q.1 s.1 else 0 : ℝ) := by
    rw [densR, map_sum, LinearMap.map_sum₂]; simp only [densR, map_sum, map_smul, LinearMap.smul_apply]
    --> ⊢ ∑ x ∈ range nd, ∑ x_1 ∈ range nd, Numerics.dens L q.1 s.1 x_1 • Numerics.dens K r.1 p.1 x • (J ((sph K μ) (pgR om (K + 2 * x)))) ((sph L ν) (pgR om (L + 2 * x_1))) = …
    rw [rcongr fun i _ => rcongr fun j hj => by rw [hJ, kerS_eq _ _ _ _ _ hj]]
    --> ⊢ ∑ i ∈ range nd, ∑ i_1 ∈ range nd, Numerics.dens L q.1 s.1 i_1 • Numerics.dens K r.1 p.1 i • ↑(if K = L ∧ μ = ν ∧ μ ≤ 2 * K then kerS K i i_1 else 0) = …
    split_ifs with h; swap; /-> h : ¬(K = L ∧ μ = ν ∧ μ ≤ 2 * K)  ⊢ ∑ x ∈ range nd, ∑ x_1 ∈ range nd, Numerics.dens L q.1 s.1 x_1 • Numerics.dens K r.1 p.1 x • ↑0 = ↑0 -/ simp
    --> h : K = L ∧ μ = ν ∧ μ ≤ 2 * K
    --> ⊢ ∑ x ∈ range nd, ∑ x_1 ∈ range nd, Numerics.dens L q.1 s.1 x_1 • Numerics.dens K r.1 p.1 x • ↑(kerS K x x_1) = ↑(zSD K r.1 p.1 q.1 s.1)
    obtain rfl := h.1
    --> h : K = K ∧ μ = ν ∧ μ ≤ 2 * K
    --> ⊢ ∑ x ∈ range nd, ∑ x_1 ∈ range nd, Numerics.dens K q.1 s.1 x_1 • … = ↑(zSD K r.1 p.1 q.1 s.1)
    simp only [zSD, densS, mul_sum]; push_cast; /-> ⊢ … = ∑ x ∈ range nd, ∑ x_1 ∈ range nd, ↑(Numerics.dens K r.1 p.1 x) * (↑(kerS K x x_1) * ↑(Numerics.dens K q.1 s.1 x_1)) -/ exact rcongr fun _ _ => rcongr fun _ _ => by simp; /-> x✝² : x✝³ < nd;  x✝ : x✝¹ < nd  ⊢ ↑(Numerics.dens K q.1 s.1 x✝¹) * (↑(Numerics.dens K r.1 p.1 x✝³) * ↑(kerS K x✝³ x✝¹)) = ↑(Numerics.dens K r.1 p.1 x✝³) * (↑(kerS K x✝³ x✝¹) * ↑(Numerics.dens K q.1 s.1 x✝¹)) -/ ring
  simp only [LinearMap.map_sum₂, TT, mul_sum, Complex.ofReal_sum]
  --> ⊢ ∑ x ∈ range nL, ∑ i ∈ range MM, (J (cg x i r p • (sph x i) (densR x r.1 p.1))) … = ∑ x ∈ range nL, ∑ i ∈ range MM, ↑(zSD x r.1 p.1 q.1 s.1 * (cg x i r p * cg x i q s))
  refine rcongr fun K hK => rcongr fun μ hμ => ?_
  --> K : ℕ;  hK : K < nL;  μ : ℕ;  hμ : μ < MM
  --> ⊢ (J (cg K μ r p • (sph K μ) (densR K r.1 p.1))) … = ↑(zSD K r.1 p.1 q.1 s.1 * (cg K μ r p * cg K μ q s))
  simp only [map_sum, map_smul, LinearMap.smul_apply, key]
  --> ⊢ ∑ x ∈ range nL, ∑ x_1 ∈ range MM, cg x x_1 q s • cg K μ r p • ↑(if K = x ∧ μ = x_1 ∧ μ ≤ 2 * K then zSD K r.1 p.1 q.1 s.1 else 0) = …
  rw [rsingle K hK fun i _ h => by simp [h.symm], rsingle μ hμ fun i _ h => by simp [h.symm]]
  --> ⊢ cg K μ q s • cg K μ r p • ↑(if K = K ∧ μ = μ ∧ μ ≤ 2 * K then zSD K r.1 p.1 q.1 s.1 else 0) = …
  by_cases z : cg K μ r p = 0; /-> z : cg K μ r p = 0 -/ simp [z]
  --> z : ¬cg K μ r p = 0
  simp [(CG_ne z).2.2.1]; /-> ⊢ ↑(cg K μ q s) * (↑(cg K μ r p) * ↑(zSD K r.1 p.1 q.1 s.1)) = ↑(zSD K r.1 p.1 q.1 s.1) * (↑(cg K μ r p) * ↑(cg K μ q s)) -/ ring

theorem bazley (g : DF (Space × Space)) (d e : Ix → Ix → ℝ) :
    2 * ∑ p ∈ II, ∑ q ∈ II, d p q * (⟪tens (phi p) (phi q), g⟫_ℂ).re - PH (outer d d) zSD +
    (2 * ∑ p ∈ II, ∑ q ∈ II, e p q * (⟪tens (phi p) (phi q), g⟫_ℂ).im - PH (outer e e) zSD) ≤
    ⟪g, mulR (fun p => 1 / SS ‖p.1 - p.2‖) g⟫_ℝ := by
  obtain ⟨χ, hχ⟩ : ∃ χ, χ = ∑ p ∈ II, ∑ q ∈ II, (⟨d p q, e p q⟩ : ℂ) • tens (phi p) (phi q) := ⟨_, rfl⟩
  have l := (((hasInt_inner χ g).cmul 2).sub (hasInt_mul S_mod χ)).le (hasInt_mul (invS_mod (φ := fun p : Space × Space => p.1 - p.2) (by fun_prop)) g) fun p => by
    --> p : Space × Space
    --> ⊢ 2 * ((starRingEnd ℂ) (χ p) * g p).re - SS ‖p.1 - p.2‖ * Complex.normSq (χ p) ≤ 1 / SS ‖p.1 - p.2‖ * Complex.normSq (g p)
    have := Complex.normSq_nonneg (g p - SS ‖p.1 - p.2‖ * χ p)
    --> this : 0 ≤ Complex.normSq (g p - ↑(SS ‖p.1 - p.2‖) * χ p)
    rw [one_div_mul_eq_div, le_div_iff₀ (remainder_aux (norm_nonneg _)).1]
    --> ⊢ (… - …) * SS ‖p.1 - p.2‖ ≤ Complex.normSq (g p)
    simp [Complex.normSq_apply] at this ⊢; /-> this : 0 ≤ ((g p).re - SS ‖p.1 - p.2‖ * (χ p).re) * ((g p).re - SS ‖p.1 - p.2‖ * (χ p).re) + ((g p).im - SS ‖p.1 - p.2‖ * (χ p).im) * ((g p).im - SS ‖p.1 - p.2‖ * (χ p).im)  ⊢ (2 * ((χ p).re * (g p).re + (χ p).im * (g p).im) - SS ‖p.1 - p.2‖ * ((χ p).re * (χ p).re + (χ p).im * (χ p).im)) * SS ‖p.1 - p.2‖ ≤ (g p).re * (g p).re + (g p).im * (g p).im -/ linarith
  --> l : 2 * ⟪χ, g⟫_ℝ - ⟪χ, (mulR fun p => SS ‖p.1 - p.2‖) χ⟫_ℝ ≤ ⟪g, (mulR fun x => 1 / SS ‖x.1 - x.2‖) g⟫_ℝ
  have e1 : ⟪χ, g⟫_ℝ = ∑ p ∈ II, ∑ q ∈ II, (d p q * (⟪tens (phi p) (phi q), g⟫_ℂ).re + e p q * (⟪tens (phi p) (phi q), g⟫_ℂ).im) := by
    rw [rinner]; simp only [hχ, sum_inner, Complex.re_sum, inner_smul_left]; /-> ⊢ ∑ x ∈ II, ∑ i ∈ II, ((starRingEnd ℂ) { re := d x i, im := e x i } * ⟪(tens (phi x)) (phi i), g⟫_ℂ).re = … -/ simp
  have e2 : ⟪χ, S2 χ⟫_ℝ = PH (outer d d) zSD + PH (outer e e) zSD := by
    rw [← PH_add, PH_apply]; nth_rw 2 [hχ]; simp only [map_sum, inner_sum]; simp only [hχ, sum_inner]
    --> ⊢ ∑ x ∈ II, ∑ x_1 ∈ II, ∑ x_2 ∈ II, ∑ i ∈ II, ⟪{ re := d x_2 i, im := e x_2 i } • (tens (phi x_2)) (phi i), S2 ({ re := d x x_1, im := e x x_1 } • (tens (phi x)) (phi x_1))⟫_ℝ = ∑ p ∈ II, ∑ q ∈ II, ∑ r ∈ II, ∑ s ∈ II, TT zSD p q r s * (outer d d p q r s + outer e e p q r s)
    refine sum_congr rfl fun p hp => sum_congr rfl fun q hq => sum_congr rfl fun r hr => sum_congr rfl fun s hs => ?_
    --> p : Ix;  hp : p ∈ II;  q : Ix;  hq : q ∈ II;  r : Ix;  hr : r ∈ II;  s : Ix;  hs : s ∈ II
    --> ⊢ ⟪{ re := d r s, im := e r s } • (tens (phi r)) (phi s), S2 ({ re := d p q, im := e p q } • (tens (phi p)) (phi q))⟫_ℝ = …
    rw [rinner, map_smul, inner_smul_left, inner_smul_right, S_matrix hp hq hr hs]; simp [outer]; /-> ⊢ d r s * (d p q * TT zSD p q r s) + e r s * (e p q * TT zSD p q r s) = TT zSD p q r s * (d p q * d r s + e p q * e r s) -/ ring
  simp only [sum_add_distrib, S2] at e1 e2; /-> e2 : ⟪χ, (mulR fun p => SS ‖p.1 - p.2‖) χ⟫_ℝ = (PH (outer d d)) zSD + (PH (outer e e)) zSD;  e1 : ⟪χ, g⟫_ℝ = ∑ x ∈ II, ∑ x_1 ∈ II, d x x_1 * (⟪(tens (phi x)) (phi x_1), g⟫_ℂ).re + ∑ x ∈ II, ∑ x_1 ∈ II, e x x_1 * (⟪(tens (phi x)) (phi x_1), g⟫_ℂ).im -/ linarith

theorem pair_bound (g : DF (Space × Space)) :
    KK (pairG g) + KK (fun p q r s => pairG g q p s r) ≤ 2 * ⟪g, mulR (fun p => 1 / SS ‖p.1 - p.2‖) g⟫_ℝ := by
  let h : DF (Space × Space) := .mk (fun p => g p.swap) (g.dec.comp measurable_swap 0 le_rfl fun p => by simp [Prod.norm_def, max_comm])
  have c (p q) : ⟪tens (phi p) (phi q), h⟫_ℂ = ⟪tens (phi q) (phi p), g⟫_ℂ := by
    rw [inner_eq, inner_eq]; refine Eq.trans ?_ (integral_prod_swap _); congr 1; ext; /-> x✝ : Space × Space  ⊢ (starRingEnd ℂ) (((tens (phi p)) (phi q)) x✝) * h x✝ = (starRingEnd ℂ) (((tens (phi q)) (phi p)) x✝.swap) * g x✝.swap -/ simp [h, mul_comm]
  have m := invS_mod (φ := fun p : Space × Space => p.1 - p.2) (by fun_prop)
  --> m : Mod fun x => 1 / SS ‖x.1 - x.2‖
  have v : ⟪h, mulR (fun p => 1 / SS ‖p.1 - p.2‖) h⟫_ℝ = ⟪g, mulR (fun p => 1 / SS ‖p.1 - p.2‖) g⟫_ℝ := by
    rw [← (hasInt_mul m h).2, ← (hasInt_mul m g).2]; refine Eq.trans ?_ (integral_prod_swap _); congr 1; ext; /-> x✝ : Space × Space  ⊢ (fun x => 1 / SS ‖x.1 - x.2‖ * Complex.normSq (h x)) x✝ = 1 / SS ‖x✝.swap.1 - x✝.swap.2‖ * Complex.normSq (g x✝.swap) -/ simp [h, norm_sub_rev]
  obtain ⟨d1, e1, l1⟩ := pair_algebra fun p q => (⟪tens (phi p) (phi q), g⟫_ℂ).re
  --> d1 e1 : Ix → Ix → ℝ
  --> l1 : KK (outer (fun p q => (⟪(tens (phi p)) (phi q), g⟫_ℂ).re) fun p q => (⟪(tens (phi p)) (phi q), g⟫_ℂ).re) + KK (outer (fun p q => (⟪(tens (phi q)) (phi p), g⟫_ℂ).re) fun p q => (⟪(tens (phi q)) (phi p), g⟫_ℂ).re) ≤ 2 * ∑ p ∈ II, ∑ q ∈ II, d1 p q * (⟪(tens (phi p)) (phi q), g⟫_ℂ).re - (PH (outer d1 d1)) zSD + (2 * ∑ p ∈ II, ∑ q ∈ II, e1 p q * (⟪(tens (phi q)) (phi p), g⟫_ℂ).re - (PH (outer e1 e1)) zSD)
  obtain ⟨d2, e2, l2⟩ := pair_algebra fun p q => (⟪tens (phi p) (phi q), g⟫_ℂ).im
  --> d2 e2 : Ix → Ix → ℝ
  --> l2 : KK (outer (fun p q => (⟪(tens (phi p)) (phi q), g⟫_ℂ).im) fun p q => (⟪(tens (phi p)) (phi q), g⟫_ℂ).im) + KK (outer (fun p q => (⟪(tens (phi q)) (phi p), g⟫_ℂ).im) fun p q => (⟪(tens (phi q)) (phi p), g⟫_ℂ).im) ≤ 2 * ∑ p ∈ II, ∑ q ∈ II, d2 p q * (⟪(tens (phi p)) (phi q), g⟫_ℂ).im - (PH (outer d2 d2)) zSD + (2 * ∑ p ∈ II, ∑ q ∈ II, e2 p q * (⟪(tens (phi q)) (phi p), g⟫_ℂ).im - (PH (outer e2 e2)) zSD)
  have b1 := bazley g d1 d2; have b2 := bazley h e1 e2
  --> b1 : 2 * ∑ p ∈ II, ∑ q ∈ II, d1 p q * (⟪(tens (phi p)) (phi q), g⟫_ℂ).re - (PH (outer d1 d1)) zSD + (2 * ∑ p ∈ II, ∑ q ∈ II, d2 p q * (⟪(tens (phi p)) (phi q), g⟫_ℂ).im - (PH (outer d2 d2)) zSD) ≤ ⟪g, (mulR fun p => 1 / SS ‖p.1 - p.2‖) g⟫_ℝ
  --> b2 : 2 * ∑ p ∈ II, ∑ q ∈ II, e1 p q * (⟪(tens (phi p)) (phi q), h⟫_ℂ).re - (PH (outer e1 e1)) zSD + (2 * ∑ p ∈ II, ∑ q ∈ II, e2 p q * (⟪(tens (phi p)) (phi q), h⟫_ℂ).im - (PH (outer e2 e2)) zSD) ≤ ⟪h, (mulR fun p => 1 / SS ‖p.1 - p.2‖) h⟫_ℝ
  simp only [c, v] at b2
  --> b2 : 2 * ∑ x ∈ II, ∑ x_1 ∈ II, e1 x x_1 * (⟪(tens (phi x_1)) (phi x), g⟫_ℂ).re - (PH (outer e1 e1)) zSD + (2 * ∑ x ∈ II, ∑ x_1 ∈ II, e2 x x_1 * (⟪(tens (phi x_1)) (phi x), g⟫_ℂ).im - (PH (outer e2 e2)) zSD) ≤ ⟪g, (mulR fun p => 1 / SS ‖p.1 - p.2‖) g⟫_ℝ
  have e : pairG g = fun p q r s => (⟪tens (phi p) (phi q), g⟫_ℂ).re * (⟪tens (phi r) (phi s), g⟫_ℂ).re +
      (⟪tens (phi p) (phi q), g⟫_ℂ).im * (⟪tens (phi r) (phi s), g⟫_ℂ).im := by
    ext p q r s; rw [pairG, ← inner_conj_symm g, Complex.mul_re, Complex.conj_re, Complex.conj_im]; /-> p q r s : Ix  ⊢ … - -(⟪(tens (phi p)) (phi q), g⟫_ℂ).im * (⟪(tens (phi r)) (phi s), g⟫_ℂ).im = (⟪(tens (phi p)) (phi q), g⟫_ℂ).re * (⟪(tens (phi r)) (phi s), g⟫_ℂ).re + … -/ ring
  simp only [e, KK_add]; unfold outer at *; linarith
end

/-! ## Completing the squares of the smeared charges and spins -/

def sqZ (K : ℕ) (a b : Sh) : Multi := fun L r p q s => if L = K then a r p * b q s else 0
/-- Component `μ` of the multipole `K` with reduced matrix elements `a`. -/
def ten (K μ : ℕ) (a : Sh) (r p : Ix) : ℝ := a r.1 p.1 * cg K μ r p
def idS : Sh := fun a b => if a = b then 1 else 0
theorem PH_sq (Γ : Four) {K : ℕ} (hK : K < nL) (a b : Sh) :
    PH Γ (sqZ K a b) = ∑ μ ∈ range MM, ∑ p ∈ II, ∑ q ∈ II, ∑ r ∈ II, ∑ s ∈ II, ten K μ a r p * ten K μ b q s * Γ p q r s := by
  rw [PH_apply, ← pull5]
  --> ⊢ ∑ p ∈ II, ∑ q ∈ II, ∑ r ∈ II, ∑ s ∈ II, TT (sqZ K a b) p q r s * Γ p q r s = ∑ a_1 ∈ II, ∑ b_1 ∈ II, ∑ c ∈ II, ∑ d ∈ II, ∑ e ∈ range MM, ten K e a c a_1 * ten K e b b_1 d * Γ a_1 b_1 c d
  iterate 4 refine sum_congr rfl fun _ _ => ?_
  --> x✝⁷ : Ix;  x✝⁶ : x✝⁷ ∈ II;  x✝⁵ : Ix;  x✝⁴ : x✝⁵ ∈ II;  x✝³ : Ix;  x✝² : x✝³ ∈ II;  x✝¹ : Ix
  --> x✝ : x✝¹ ∈ II
  --> ⊢ TT (sqZ K a b) x✝⁷ x✝⁵ x✝³ x✝¹ * Γ x✝⁷ x✝⁵ x✝³ x✝¹ = ∑ e ∈ range MM, ten K e a x✝³ x✝⁷ * ten K e b x✝⁵ x✝¹ * Γ x✝⁷ x✝⁵ x✝³ x✝¹
  rw [TT, rsingle K hK fun i _ h => by simp [sqZ, h], sqZ, if_pos rfl, mul_sum, sum_mul]
  --> ⊢ ∑ i ∈ range MM, a x✝³.1 x✝⁷.1 * b x✝⁵.1 x✝¹.1 * (cg K i x✝³ x✝⁷ * cg K i x✝⁵ x✝¹) * Γ x✝⁷ x✝⁵ x✝³ x✝¹ = …
  exact rcongr fun _ _ => by unfold ten; /-> x✝⁸ : x✝⁹ ∈ II;  x✝ : x✝¹ < MM  ⊢ a x✝⁵.1 x✝⁹.1 * b x✝⁷.1 x✝³.1 * (cg K x✝¹ x✝⁵ x✝⁹ * cg K x✝¹ x✝⁷ x✝³) * Γ x✝⁹ x✝⁷ x✝⁵ x✝³ = a x✝⁵.1 x✝⁹.1 * cg K x✝¹ x✝⁵ x✝⁹ * (b x✝⁷.1 x✝³.1 * cg K x✝¹ x✝⁷ x✝³) * Γ x✝⁹ x✝⁷ x✝⁵ x✝³ -/ ring
theorem ten_zero {μ : ℕ} (h : μ ≠ 0) (a : Sh) : ten 0 μ a = 0 := by ext; /-> x✝¹ x✝ : Ix  ⊢ ten 0 μ a x✝¹ x✝ = 0 x✝¹ x✝ -/ simp [ten, cg, CG_zero, h]
theorem phi_out {p : Ix} (h : ¬p.2 ≤ 2 * sl p.1) : phi p = 0 := sph_out h _

section
variable {N : ℕ}
def Op (i : Fin N) (a : Ix → Ix → ℝ) : State N →ₗ[ℝ] State N := ∑ r ∈ II, ∑ p ∈ II, a r p • TP i (phi r) (phi p)
theorem Op_apply (i : Fin N) (a : Ix → Ix → ℝ) (u : State N) : Op i a u = ∑ r ∈ II, ∑ p ∈ II, a r p • TP i (phi r) (phi p) u := by
  simp only [Op, LinearMap.sum_apply, LinearMap.smul_apply]
@[simp] theorem TP_zero (i : Fin N) (g : DF Space) (u : State N) : TP i 0 g u = 0 := by ext; /-> x✝ : Fin N → Space  ⊢ ((TP i 0 g) u) x✝ = 0 x✝ -/ simp [TP_apply]
@[simp] theorem TP_zero' (i : Fin N) (g : DF Space) (u : State N) : TP i g 0 u = 0 := by ext; /-> x✝ : Fin N → Space  ⊢ ((TP i g 0) u) x✝ = 0 x✝ -/ simp [TP_apply]
theorem Op_adj (i : Fin N) (a : Ix → Ix → ℝ) (u v : State N) : ⟪Op i a u, v⟫_ℝ = ⟪u, Op i (fun r p => a p r) v⟫_ℝ := by
  simp only [Op_apply, sum_inner, inner_sum, real_inner_smul_left, real_inner_smul_right, TP_adj]; /-> ⊢ ∑ x ∈ II, ∑ x_1 ∈ II, a x x_1 * ⟪u, (TP i (phi x_1) (phi x)) v⟫_ℝ = ∑ x ∈ II, ∑ x_1 ∈ II, a x_1 x * ⟪u, (TP i (phi x) (phi x_1)) v⟫_ℝ -/ exact sum_comm
theorem Op_comm {i j : Fin N} (h : i ≠ j) (a b : Ix → Ix → ℝ) (u : State N) : Op i a (Op j b u) = Op j b (Op i a u) := by
  have this (f g) : TP i f g (Op j b u) = Op j b (TP i f g u) := by simp only [Op_apply, map_sum, map_smul, TP_comm h]
  simp only [Op_apply i, map_sum, map_smul, this]
theorem Sw_Op (i j k : Fin N) (a : Ix → Ix → ℝ) (u : State N) : Sw i j (Op k a u) = Op (Equiv.swap i j k) a (Sw i j u) := by
  simp only [Op_apply, map_sum, map_smul, Sw_TP]
theorem Op_two (i j : Fin N) (a b : Ix → Ix → ℝ) (u v : State N) : ⟪Op i a u, Op j b v⟫_ℝ =
    ∑ p ∈ II, ∑ q ∈ II, ∑ r ∈ II, ∑ s ∈ II, a r p * b q s * ⟪u, TP i (phi p) (phi r) (TP j (phi q) (phi s) v)⟫_ℝ := by
  simp only [Op_apply, sum_inner]; simp only [inner_sum, real_inner_smul_left]; simp only [real_inner_smul_right, TP_adj, mul_assoc]
  --> ⊢ ∑ x ∈ II, ∑ x_1 ∈ II, ∑ x_2 ∈ II, ∑ x_3 ∈ II, a x x_1 * (b x_2 x_3 * ⟪u, (TP i (phi x_1) (phi x)) ((TP j (phi x_2) (phi x_3)) v)⟫_ℝ) = ∑ x ∈ II, ∑ x_1 ∈ II, ∑ x_2 ∈ II, ∑ x_3 ∈ II, a x_2 x * (b x_1 x_3 * ⟪u, (TP i (phi x) (phi x_2)) ((TP j (phi x_1) (phi x_3)) v)⟫_ℝ)
  exact sum_comm.trans (sum_congr rfl fun _ _ => sum_comm)
theorem Op_scalar (i : Fin N) {A : Sh} (h : ∀ a b, sl a ≠ sl b → A a b = 0) (u : State N) :
    Op i (ten 0 0 A) u = ∑ m ∈ range MM, ∑ a ∈ range ns, ∑ b ∈ range ns, A a b • TP i (phi (a, m)) (phi (b, m)) u := by
  simp only [Op_apply, sum_II]
  --> ⊢ ∑ a ∈ range ns, ∑ m ∈ range MM, ∑ a_1 ∈ range ns, ∑ m_1 ∈ range MM, ten 0 0 A (a, m) (a_1, m_1) • (TP i (phi (a, m)) (phi (a_1, m_1))) u = …
  refine sum_comm.trans (rcongr fun m hm => rcongr fun a _ => rcongr fun b _ => ?_)
  --> m : ℕ;  hm : m < MM;  a : ℕ;  x✝¹ : a < ns;  b : ℕ;  x✝ : b < ns
  --> ⊢ ∑ m_1 ∈ range MM, ten 0 0 A (a, m) (b, m_1) • (TP i (phi (a, m)) (phi (b, m_1))) u = …
  rw [rsingle m hm fun k _ e => by simp [ten, cg, CG_zero, e]]
  --> ⊢ ten 0 0 A (a, m) (b, m) • (TP i (phi (a, m)) (phi (b, m))) u = A a b • (TP i (phi (a, m)) (phi (b, m))) u
  by_cases e : sl a = sl b; swap; /-> e : ¬sl a = sl b -/ simp [ten, h a b e]
  --> e : sl a = sl b
  by_cases v : m ≤ 2 * sl b; swap; /-> v : ¬m ≤ 2 * sl b -/ simp [phi_out (p := (b, m)) v]
  --> v : m ≤ 2 * sl b
  simp [ten, cg, CG_zero, e, v]
theorem Op_id (i : Fin N) (u : State N) : Op i (ten 0 0 idS) u = ∑ p ∈ II, TP i (phi p) (phi p) u := by
  rw [Op_scalar i (A := idS) fun a b h => if_neg (by rintro rfl; exact h rfl), sum_II, sum_comm]
  --> ⊢ ∑ y ∈ range ns, ∑ x ∈ range MM, ∑ b ∈ range ns, idS y b • (TP i (phi (y, x)) (phi (b, x))) u = ∑ a ∈ range ns, ∑ m ∈ range MM, (TP i (phi (a, m)) (phi (a, m))) u
  exact rcongr fun a ha => by simp [idS, ha]

/-- The pair density matrix. -/
def Gam (u : State N) : Four := fun p q r s => ∑ t ∈ univ.offDiag, ⟪u, TP t.1 (phi p) (phi r) (TP t.2 (phi q) (phi s) u)⟫_ℝ
/-- The expectation of `|f⟩⟨g|`, as a function of `f`. -/
def one (u : State N) (g : DF Space) : DF Space →ₗ[ℝ] ℝ where
  toFun f := ∑ i, ⟪u, TP i f g u⟫_ℝ
  map_add' _ _ := by simp only [← sum_add_distrib, ← inner_add_right]; congr! 2; ext; /-> x✝¹ : Fin N;  a✝ : x✝¹ ∈ univ;  x✝ : Fin N → Space  ⊢ ((TP x✝¹ (x✝³ + x✝²) g) u) x✝ = ((TP x✝¹ x✝³ g) u + (TP x✝¹ x✝² g) u) x✝ -/ simp [TP_apply, add_mul]
  map_smul' _ _ := by simp only [RingHom.id_apply, smul_eq_mul, mul_sum, ← real_inner_smul_right]; congr! 2; ext; /-> x✝¹ : Fin N;  a✝ : x✝¹ ∈ univ;  x✝ : Fin N → Space  ⊢ ((TP x✝¹ (x✝³ • x✝²) g) u) x✝ = (x✝³ • (TP x✝¹ x✝² g) u) x✝ -/ simp [TP_apply, mul_assoc]
theorem one_apply (u : State N) (f g : DF Space) : one u g f = ∑ i, ⟪u, TP i f g u⟫_ℝ := rfl
/-- The one-electron density matrix. -/
def gam (u : State N) : Sh := fun a b => if sl a = sl b then ∑ m ∈ range MM, one u (phi (b, m)) (phi (a, m)) else 0

theorem Gam_sq (u : State N) {K : ℕ} (hK : K < nL) (a b : Sh) :
    PH (Gam u) (sqZ K a b) = ∑ μ ∈ range MM, ∑ t ∈ univ.offDiag, ⟪Op t.1 (ten K μ a) u, Op t.2 (ten K μ b) u⟫_ℝ := by
  simp only [PH_sq _ hK, Op_two, Gam, mul_sum]; /-> ⊢ ∑ x ∈ range MM, ∑ x_1 ∈ II, ∑ x_2 ∈ II, ∑ x_3 ∈ II, ∑ s ∈ II, ∑ i ∈ univ.offDiag, ten K x a x_3 x_1 * ten K x b x_2 s * ⟪u, (TP i.1 (phi x_1) (phi x_3)) ((TP i.2 (phi x_2) (phi s)) u)⟫_ℝ = ∑ x ∈ range MM, ∑ x_1 ∈ univ.offDiag, ∑ p ∈ II, ∑ q ∈ II, ∑ r ∈ II, ∑ s ∈ II, ten K x a r p * ten K x b q s * ⟪u, (TP x_1.1 (phi p) (phi r)) ((TP x_1.2 (phi q) (phi s)) u)⟫_ℝ -/ exact rcongr fun _ _ => pull5
theorem Gam_sw (u : State N) {K : ℕ} (hK : K < nL) (a : Sh) : PH (fun p q r s => Gam u p q s r) (sqZ K a a) =
    ∑ μ ∈ range MM, ∑ t ∈ univ.offDiag, ⟪Op t.1 (ten K μ a) u, Sw t.1 t.2 (Op t.1 (ten K μ a) u)⟫_ℝ := by
  simp only [PH_sq _ hK, Sw_Op, Equiv.swap_apply_left, Op_two, Gam, mul_sum]
  --> ⊢ ∑ x ∈ range MM, ∑ x_1 ∈ II, ∑ x_2 ∈ II, ∑ x_3 ∈ II, ∑ x_4 ∈ II, ∑ i ∈ univ.offDiag, ten K x a x_3 x_1 * ten K x a x_2 x_4 * ⟪u, (TP i.1 (phi x_1) (phi x_4)) ((TP i.2 (phi x_2) (phi x_3)) u)⟫_ℝ = ∑ x ∈ range MM, ∑ x_1 ∈ univ.offDiag, ∑ p ∈ II, ∑ q ∈ II, ∑ r ∈ II, ∑ s ∈ II, ten K x a r p * ten K x a q s * ⟪u, (TP x_1.1 (phi p) (phi r)) ((TP x_1.2 (phi q) (phi s)) ((Sw x_1.1 x_1.2) u))⟫_ℝ
  exact rcongr fun _ _ => pull5.trans (sum_congr rfl fun t ht => by simp only [TP_Sw (mem_offDiag.1 ht).2.2])
theorem mean_scalar (u : State N) (A : Sh) : ∑ i, ⟪u, Op i (ten 0 0 A) u⟫_ℝ = dotS A (gam u) := by
  have : ten 0 0 A = ten 0 0 fun a b => if sl a = sl b then A a b else 0 := by
    ext r p; simp only [ten]; split_ifs with h; rfl; /-> r p : Ix;  h : ¬sl r.1 = sl p.1  ⊢ A r.1 p.1 * cg 0 0 r p = 0 * cg 0 0 r p -/ simp [cg, CG_zero, Ne.symm h]
  simp only [this, Op_scalar _ (A := fun a b => if sl a = sl b then A a b else 0) fun a b h => if_neg h, inner_sum, real_inner_smul_right, dotS_apply]
  --> ⊢ ∑ x, ∑ x_1 ∈ range MM, ∑ x_2 ∈ range ns, ∑ x_3 ∈ range ns, (if sl x_2 = sl x_3 then A x_2 x_3 else 0) * ⟪u, (TP x (phi (x_2, x_1)) (phi (x_3, x_1))) u⟫_ℝ = ∑ p ∈ range ns, ∑ q ∈ range ns, A p q * gam u p q
  refine pull3.trans (rcongr fun a _ => pull3.trans (rcongr fun b _ => ?_))
  --> a : ℕ;  x✝¹ : a < ns;  b : ℕ;  x✝ : b < ns
  --> ⊢ ∑ a_1, ∑ b_1 ∈ range MM, (if sl a = sl b then A a b else 0) * ⟪u, (TP a_1 (phi (a, b_1)) (phi (b, b_1))) u⟫_ℝ = A a b * gam u a b
  simp only [← mul_sum, gam, one_apply]; rw [sum_comm]; /-> ⊢ (if sl a = sl b then A a b else 0) * ∑ y ∈ range MM, ∑ x, ⟪u, (TP x (phi (a, y)) (phi (b, y))) u⟫_ℝ = A a b * if sl a = sl b then ∑ m ∈ range MM, ∑ i, ⟪u, (TP i (phi (a, m)) (phi (b, m))) u⟫_ℝ else 0 -/ split_ifs <;> simp
theorem sq_sum (v : Fin N → State N) : ⟪∑ i, v i, ∑ i, v i⟫_ℝ = ∑ i, ⟪v i, v i⟫_ℝ + ∑ t ∈ univ.offDiag, ⟪v t.1, v t.2⟫_ℝ := by
  rw [sum_inner]; simp only [inner_sum]; /-> ⊢ ∑ x, ∑ i, ⟪v x, v i⟫_ℝ = ∑ i, ⟪v i, v i⟫_ℝ + ∑ t ∈ univ.offDiag, ⟪v t.1, v t.2⟫_ℝ -/ exact sum_pairs _
def selfA (K : ℕ) (A : Sh) : Sh := fun a b => ∑ r ∈ range ns, A r a * A r b * normA (sl a) K (sl r)
def selfC (K : ℕ) (A : Sh) : Sh := fun a b => ∑ r ∈ range ns, A a r * A b r * normC (sl r) K (sl a)

variable [Fact Facts]
theorem phi_inner {p q : Ix} (hp : p ∈ II) (hq : q ∈ II) : ⟪phi p, phi q⟫_ℂ = if p = q ∧ p.2 ≤ 2 * sl p.1 then 1 else 0 := by
  have := fact_distinct _ (mem_II.1 hp).1 _ (mem_II.1 hq).1
  --> this : p.1 = q.1 ∨ sl p.1 ≠ sl q.1 ∨ sn p.1 ≠ sn q.1
  rw [phi, phi, orb_inner om_pos]; refine if_congr ⟨fun h => ⟨Prod.ext (by omega) h.2.1, h.2.2.2⟩, ?_⟩ rfl rfl
  --> ⊢ p = q ∧ p.2 ≤ 2 * sl p.1 → sl p.1 = sl q.1 ∧ p.2 = q.2 ∧ sn p.1 = sn q.1 ∧ p.2 ≤ 2 * sl p.1
  rintro ⟨rfl, h⟩; /-> h : p.2 ≤ 2 * sl p.1;  hq : p ∈ II;  this : p.1 = p.1 ∨ sl p.1 ≠ sl p.1 ∨ sn p.1 ≠ sn p.1  ⊢ sl p.1 = sl p.1 ∧ p.2 = p.2 ∧ sn p.1 = sn p.1 ∧ p.2 ≤ 2 * sl p.1 -/ simpa

theorem self_energy (u : State N) (A : ℕ → Ix → Ix → ℝ) (B : Sh)
    (v : ∀ μ r p, A μ r p ≠ 0 → r.2 ≤ 2 * sl r.1)
    (h : ∀ a < ns, ∀ b < ns, ∀ i m, ∑ r ∈ II, ∑ μ ∈ range MM, A μ r (a, i) * A μ r (b, m) = if sl a = sl b ∧ i = m ∧ i ≤ 2 * sl a then B a b else 0) :
    ∑ μ ∈ range MM, ∑ i, ⟪Op i (A μ) u, Op i (A μ) u⟫_ℝ = dotS B (gam u) := by
  have this (μ) : ∑ i, ⟪Op i (A μ) u, Op i (A μ) u⟫_ℝ = ∑ p ∈ II, ∑ s ∈ II, ∑ r ∈ II, A μ r p * A μ r s * one u (phi s) (phi p) := by
    simp only [Op_two, one_apply, mul_sum]
    --> ⊢ ∑ x, ∑ p ∈ II, ∑ q ∈ II, ∑ r ∈ II, ∑ s ∈ II, A μ r p * A μ q s * ⟪u, (TP x (phi p) (phi r)) ((TP x (phi q) (phi s)) u)⟫_ℝ = ∑ x ∈ II, ∑ x_1 ∈ II, ∑ r ∈ II, ∑ i, A μ r x * A μ r x_1 * ⟪u, (TP i (phi x) (phi x_1)) u⟫_ℝ
    refine .trans (sum_congr rfl fun i _ => sum_congr rfl fun p _ => pull3.trans (sum_congr rfl fun s _ => sum_congr rfl fun q hq => ?_)) pull4.symm
    --> i : Fin N;  x✝² : i ∈ univ;  p : Ix;  x✝¹ : p ∈ II;  s : Ix;  x✝ : s ∈ II;  q : Ix;  hq : q ∈ II
    --> ⊢ ∑ b ∈ II, A μ b p * A μ q s * ⟪u, (TP i (phi p) (phi b)) ((TP i (phi q) (phi s)) u)⟫_ℝ = A μ q p * A μ q s * ⟪u, (TP i (phi p) (phi s)) u⟫_ℝ
    rw [sum_eq_single_of_mem q hq fun r hr e => by simp [TP_TP, phi_inner hr hq, e]]
    --> ⊢ A μ q p * A μ q s * ⟪u, (TP i (phi p) (phi q)) ((TP i (phi q) (phi s)) u)⟫_ℝ = …
    by_cases z : A μ q p = 0; /-> z : A μ q p = 0 -/ simp [z]
    --> z : ¬A μ q p = 0
    simp only [TP_TP, phi_inner hq hq, v _ _ _ z, and_self, if_true, one_smul]
  simp only [this]; rw [← pull4]; simp only [← sum_mul]
  --> ⊢ ∑ x ∈ II, ∑ x_1 ∈ II, (∑ i ∈ II, ∑ i_1 ∈ range MM, A i_1 i x * A i_1 i x_1) * (one u (phi x_1)) (phi x) = (dotS B) (gam u)
  rw [sum_II, dotS_apply]; refine rcongr fun a ha => ?_
  --> a : ℕ;  ha : a < ns
  --> ⊢ ∑ m ∈ range MM, ∑ x ∈ II, (∑ i ∈ II, ∑ i_1 ∈ range MM, A i_1 i (a, m) * A i_1 i x) * (one u (phi x)) (phi (a, m)) = ∑ q ∈ range ns, B a q * gam u a q
  refine ((rcongr fun _ _ => sum_II _).trans sum_comm).trans (rcongr fun b hb => ?_)
  --> b : ℕ;  hb : b < ns
  --> ⊢ ∑ x ∈ range MM, ∑ m ∈ range MM, (∑ i ∈ II, ∑ i_1 ∈ range MM, A i_1 i (a, x) * A i_1 i (b, m)) * (one u (phi (b, m))) (phi (a, x)) = B a b * gam u a b
  simp only [h a ha b hb, gam]; split_ifs with e; swap; /-> e : ¬sl a = sl b  ⊢ ∑ x ∈ range MM, ∑ x_1 ∈ range MM, (if sl a = sl b ∧ x = x_1 ∧ x ≤ 2 * sl a then B a b else 0) * (one u (phi (b, x_1))) (phi (a, x)) = B a b * 0 -/ simp [e]
  --> e : sl a = sl b
  --> ⊢ ∑ x ∈ range MM, ∑ x_1 ∈ range MM, (if sl a = sl b ∧ x = x_1 ∧ x ≤ 2 * sl a then B a b else 0) * (one u (phi (b, x_1))) (phi (a, x)) = B a b * ∑ m ∈ range MM, (one u (phi (b, m))) (phi (a, m))
  rw [mul_sum]; refine rcongr fun i hi => ?_
  --> i : ℕ;  hi : i < MM
  --> ⊢ ∑ x ∈ range MM, (if sl a = sl b ∧ i = x ∧ i ≤ 2 * sl a then B a b else 0) * (one u (phi (b, x))) (phi (a, i)) = B a b * (one u (phi (b, i))) (phi (a, i))
  rw [rsingle i hi fun k _ g => by simp [g.symm]]
  --> ⊢ (if sl a = sl b ∧ i = i ∧ i ≤ 2 * sl a then B a b else 0) * (one u (phi (b, i))) (phi (a, i)) = …
  by_cases w : i ≤ 2 * sl a
  --> w : i ≤ 2 * sl a
  · rw [if_pos ⟨e, rfl, w⟩]
  --> w : ¬i ≤ 2 * sl a
  · simp [phi_out (p := (a, i)) w]

theorem self_A (u : State N) {K : ℕ} (hK : K < nL) (A : Sh) :
    ∑ μ ∈ range MM, ∑ i, ⟪Op i (ten K μ A) u, Op i (ten K μ A) u⟫_ℝ = dotS (selfA K A) (gam u) := by
  refine self_energy u _ _ (fun μ r p h => (CG_ne (right_ne_zero_of_mul h)).2.2.2.1) fun a ha b hb i m => ?_
  --> a : ℕ;  ha : a < ns;  b : ℕ;  hb : b < ns;  i m : ℕ
  --> ⊢ ∑ r ∈ II, ∑ μ ∈ range MM, ten K μ A r (a, i) * ten K μ A r (b, m) = if sl a = sl b ∧ i = m ∧ i ≤ 2 * sl a then selfA K A a b else 0
  simp only [sum_II, ten, cg, mul_mul_mul_comm _ (CG _ _ _ _ _ _), ← mul_sum]
  --> ⊢ ∑ x ∈ range ns, A x a * A x b * ∑ i_1 ∈ range MM, ∑ x_1 ∈ range MM, CG (sl a) K (sl x) i x_1 i_1 * CG (sl b) K (sl x) m x_1 i_1 = …
  rw [rcongr fun r hr => by rw [orthA (sl_lt ha) (show sl b < nL by have := sl_lt hb; sizes) hK (sl_lt hr)]]
  --> ⊢ (∑ i_1 ∈ range ns, A i_1 a * A i_1 b * if sl a = sl b ∧ i = m ∧ i ≤ 2 * sl a then normA (sl a) K (sl i_1) else 0) = …
  split_ifs; rfl; /-> h✝ : ¬(sl a = sl b ∧ i = m ∧ i ≤ 2 * sl a)  ⊢ ∑ x ∈ range ns, A x a * A x b * 0 = 0 -/ simp
theorem self_C (u : State N) {K : ℕ} (hK : K < nl) (A : Sh) :
    ∑ μ ∈ range MM, ∑ i, ⟪Op i (fun r p => ten K μ A p r) u, Op i (fun r p => ten K μ A p r) u⟫_ℝ = dotS (selfC K A) (gam u) := by
  refine self_energy u (fun μ r p => ten K μ A p r) _ (fun μ r p h => (CG_ne (right_ne_zero_of_mul h)).2.1) fun a ha b hb i m => ?_
  --> a : ℕ;  ha : a < ns;  b : ℕ;  hb : b < ns;  i m : ℕ
  --> ⊢ ∑ r ∈ II, ∑ μ ∈ range MM, ten K μ A (a, i) r * ten K μ A (b, m) r = if sl a = sl b ∧ i = m ∧ i ≤ 2 * sl a then selfC K A a b else 0
  simp only [sum_II, ten, cg, mul_mul_mul_comm _ (CG _ _ _ _ _ _), ← mul_sum]
  --> ⊢ ∑ x ∈ range ns, A a x * A b x * ∑ i_1 ∈ range MM, ∑ x_1 ∈ range MM, CG (sl x) K (sl a) i_1 x_1 i * CG (sl x) K (sl b) i_1 x_1 m = …
  rw [rcongr fun r hr => by rw [orthC (sl_lt hr) hK (show sl a < nL by have := sl_lt ha; sizes) (show sl b < nL by have := sl_lt hb; /-> r : ℕ;  hr : r < ns;  this : sl b < nl -/ sizes)]]
  --> ⊢ (∑ i_1 ∈ range ns, A a i_1 * A b i_1 * if sl a = sl b ∧ i = m ∧ i ≤ 2 * sl a then normC (sl i_1) K (sl a) else 0) = …
  split_ifs; rfl; /-> h✝ : ¬(sl a = sl b ∧ i = m ∧ i ≤ 2 * sl a)  ⊢ ∑ x ∈ range ns, A a x * A b x * 0 = 0 -/ simp

theorem charge_square (u : State N) {K : ℕ} (hK : K < nL) (A : Sh) (c : ℝ) (hc : K = 0 ∨ c = 0) :
    2 * c * dotS A (gam u) - dotS (selfA K A) (gam u) - c ^ 2 * ⟪u, u⟫_ℝ ≤ PH (Gam u) (sqZ K A A) := by
  have P := sum_nonneg (s := range MM) fun μ _ => real_inner_self_nonneg (x := (if μ = 0 then c else 0) • u - ∑ i, Op i (ten K μ A) u)
  --> P : 0 ≤ ∑ i ∈ range MM, ⟪(if i = 0 then c else 0) • u - ∑ i_1, (Op i_1 (ten K i A)) u, (if i = 0 then c else 0) • u - ∑ i_1, (Op i_1 (ten K i A)) u⟫_ℝ
  simp only [real_inner_sub_sub_self, sq_sum, sum_add_distrib, sum_sub_distrib, self_A u hK, ← Gam_sq u hK, real_inner_smul_left, real_inner_smul_right] at P
  --> P : 0 ≤ ∑ x ∈ range MM, (if x = 0 then c else 0) * ((if x = 0 then c else 0) * ⟪u, u⟫_ℝ) - ∑ x ∈ range MM, 2 * ((if x = 0 then c else 0) * ⟪u, ∑ i, (Op i (ten K x A)) u⟫_ℝ) + ((dotS (selfA K A)) (gam u) + (PH (Gam u)) (sqZ K A A))
  rw [rsingle 0 (by sizes) fun i _ h => by simp [h], rsingle 0 (by sizes) fun i _ h => by simp [h], if_pos rfl, inner_sum] at P
  --> P : 0 ≤ c * (c * ⟪u, u⟫_ℝ) - 2 * (c * ∑ i, ⟪u, (Op i (ten K 0 A)) u⟫_ℝ) + …
  rcases hc with rfl | rfl
  --> hK : 0 < nL
  --> P : 0 ≤ c * (c * ⟪u, u⟫_ℝ) - 2 * (c * ∑ i, ⟪u, (Op i (ten 0 0 A)) u⟫_ℝ) + ((dotS (selfA 0 A)) (gam u) + (PH (Gam u)) (sqZ 0 A A))
  --> ⊢ 2 * c * (dotS A) (gam u) - (dotS (selfA 0 A)) (gam u) - c ^ 2 * ⟪u, u⟫_ℝ ≤ (PH (Gam u)) (sqZ 0 A A)
  · rw [mean_scalar] at P; /-> P : 0 ≤ c * (c * ⟪u, u⟫_ℝ) - 2 * (c * (dotS A) (gam u)) + ((dotS (selfA 0 A)) (gam u) + (PH (Gam u)) (sqZ 0 A A)) -/ linarith
  --> P : 0 ≤ 0 * (0 * ⟪u, u⟫_ℝ) - 2 * (0 * ∑ i, ⟪u, (Op i (ten K 0 A)) u⟫_ℝ) + …
  --> ⊢ 2 * 0 * (dotS A) (gam u) - (dotS (selfA K A)) (gam u) - 0 ^ 2 * ⟪u, u⟫_ℝ ≤ (PH (Gam u)) (sqZ K A A)
  · linarith

theorem spin_square {G : Finset (Fin N)} {u : State N} (h1 : Anti G u) (h2 : Anti Gᶜ u) {K : ℕ} (hK : K < nL) (A : Sh) :
    PH (Gam u) (sqZ K A A) + 2 * PH (fun p q r s => Gam u p q s r) (sqZ K A A) ≤ 3 * dotS (selfA K A) (gam u) := by
  rw [Gam_sq u hK, Gam_sw u hK, ← self_A u hK, mul_sum, mul_sum, ← sum_add_distrib]
  --> ⊢ ∑ x ∈ range MM, (∑ t ∈ univ.offDiag, ⟪(Op t.1 (ten K x A)) u, (Op t.2 (ten K x A)) u⟫_ℝ + 2 * ∑ t ∈ univ.offDiag, ⟪(Op t.1 (ten K x A)) u, (Sw t.1 t.2) ((Op t.1 (ten K x A)) u)⟫_ℝ) ≤ ∑ i ∈ range MM, 3 * ∑ i_1, ⟪(Op i_1 (ten K i A)) u, (Op i_1 (ten K i A)) u⟫_ℝ
  refine sum_le_sum fun μ _ => ?_
  --> μ : ℕ;  x✝ : μ ∈ range MM
  --> ⊢ ∑ t ∈ univ.offDiag, ⟪(Op t.1 (ten K μ A)) u, (Op t.2 (ten K μ A)) u⟫_ℝ + 2 * ∑ t ∈ univ.offDiag, ⟪(Op t.1 (ten K μ A)) u, (Sw t.1 t.2) ((Op t.1 (ten K μ A)) u)⟫_ℝ ≤ 3 * ∑ i, ⟪(Op i (ten K μ A)) u, (Op i (ten K μ A)) u⟫_ℝ
  generalize ten K μ A = a
  --> a : Ix → Ix → ℝ
  --> ⊢ ∑ t ∈ univ.offDiag, ⟪(Op t.1 a) u, (Op t.2 a) u⟫_ℝ + 2 * ∑ t ∈ univ.offDiag, ⟪(Op t.1 a) u, (Sw t.1 t.2) ((Op t.1 a) u)⟫_ℝ ≤ 3 * ∑ i, ⟪(Op i a) u, (Op i a) u⟫_ℝ
  let σ (i : Fin N) : ℝ := if i ∈ G then 1 else -1
  have P := (real_inner_self_nonneg).trans_eq (sq_sum fun i => σ i • Op i a u)
  --> P : 0 ≤ ∑ i, ⟪σ i • (Op i a) u, σ i • (Op i a) u⟫_ℝ + ∑ t ∈ univ.offDiag, ⟪σ t.1 • (Op t.1 a) u, σ t.2 • (Op t.2 a) u⟫_ℝ
  have Q : ∑ i, ∑ j, (if (i ∈ G ↔ j ∈ G) then 0 else ⟪Op i a u, Sw i j (Op i a u)⟫_ℝ) ≤ ∑ i, ⟪Op i a u, Op i a u⟫_ℝ := sum_le_sum fun i _ => by
    --> i : Fin N;  x✝ : i ∈ univ
    --> ⊢ (∑ j, if i ∈ G ↔ j ∈ G then 0 else ⟪(Op i a) u, (Sw i j) ((Op i a) u)⟫_ℝ) ≤ ⟪(Op i a) u, (Op i a) u⟫_ℝ
    have key {G} (h : Anti G u) (hi : i ∉ G) := spin_flip (u := Op i a u) (fun j hj k hk e => by
      --> h1 : Anti G✝ u;  h2 : Anti G✝ᶜ u;  h : Anti G u;  hi : i ∉ G;  j : Fin N;  hj : j ∈ G;  k : Fin N
      --> hk : k ∈ G;  e : j ≠ k  ⊢ (Sw j k) ((Op i a) u) = -(Op i a) u
      rw [Sw_Op, Equiv.swap_apply_of_ne_of_ne (ne_of_mem_of_not_mem hj hi).symm (ne_of_mem_of_not_mem hk hi).symm, h j hj k hk e, map_neg]) hi
    --> key : ∀ {G : Finset (Fin N)}, Anti G u → i ∉ G → ∑ j ∈ G, ⟪(Op i a) u, (Sw i j) ((Op i a) u)⟫_ℝ ≤ ⟪(Op i a) u, (Op i a) u⟫_ℝ
    rw [sum_ite, sum_const_zero, zero_add]
    --> ⊢ ∑ x with ¬(i ∈ G ↔ x ∈ G), ⟪(Op i a) u, (Sw i x) ((Op i a) u)⟫_ℝ ≤ ⟪(Op i a) u, (Op i a) u⟫_ℝ
    by_cases hi : i ∈ G
    --> hi : i ∈ G
    · exact (sum_congr (by ext; simp [hi]) fun _ _ => rfl).trans_le (key h2 (by simpa))
    --> hi : i ∉ G
    · exact (sum_congr (by ext; simp [hi]) fun _ _ => rfl).trans_le (key h1 hi)
  rw [sum_pairs] at Q; simp only [iff_self, if_true, sum_const_zero] at Q
  --> Q : (0 + ∑ t ∈ univ.offDiag, if t.1 ∈ G ↔ t.2 ∈ G then 0 else ⟪(Op t.1 a) u, (Sw t.1 t.2) ((Op t.1 a) u)⟫_ℝ) ≤ ∑ i, ⟪(Op i a) u, (Op i a) u⟫_ℝ
  rw [sum_congr rfl (g := fun i => ⟪Op i a u, Op i a u⟫_ℝ) fun i _ => by
    --> i : Fin N;  x✝ : i ∈ univ  ⊢ ⟪σ i • (Op i a) u, σ i • (Op i a) u⟫_ℝ = ⟪(Op i a) u, (Op i a) u⟫_ℝ
    simp only [real_inner_smul_left, real_inner_smul_right, σ]; split_ifs <;> ring] at P
  --> P : 0 ≤ ∑ i, ⟪(Op i a) u, (Op i a) u⟫_ℝ + ∑ t ∈ univ.offDiag, ⟪σ t.1 • (Op t.1 a) u, σ t.2 • (Op t.2 a) u⟫_ℝ
  have e := sum_congr (s₁ := univ.offDiag) rfl fun (t : Fin N × Fin N) ht => show ⟪Op t.1 a u, Op t.2 a u⟫_ℝ + 2 * ⟪Op t.1 a u, Sw t.1 t.2 (Op t.1 a u)⟫_ℝ +
      ⟪σ t.1 • Op t.1 a u, σ t.2 • Op t.2 a u⟫_ℝ = 2 * if (t.1 ∈ G ↔ t.2 ∈ G) then 0 else ⟪Op t.1 a u, Sw t.1 t.2 (Op t.1 a u)⟫_ℝ by
    have ne := (mem_offDiag.1 ht).2.2
    --> ne : t.1 ≠ t.2
    simp only [real_inner_smul_left, real_inner_smul_right, σ, Sw_Op, Equiv.swap_apply_left]
    --> ⊢ ⟪(Op t.1 a) u, (Op t.2 a) u⟫_ℝ + 2 * ⟪(Op t.1 a) u, (Op t.2 a) ((Sw t.1 t.2) u)⟫_ℝ + (if t.2 ∈ G then 1 else -1) * ((if t.1 ∈ G then 1 else -1) * ⟪(Op t.1 a) u, (Op t.2 a) u⟫_ℝ) = 2 * if t.1 ∈ G ↔ t.2 ∈ G then 0 else ⟪(Op t.1 a) u, (Op t.2 a) ((Sw t.1 t.2) u)⟫_ℝ
    by_cases i : t.1 ∈ G <;> by_cases j : t.2 ∈ G
    --> i : t.1 ∈ G;  j : t.2 ∈ G
    · simp [i, j, h1 _ i _ j ne]; /-> ⊢ ⟪(Op t.1 a) u, (Op t.2 a) u⟫_ℝ + -(2 * ⟪(Op t.1 a) u, (Op t.2 a) u⟫_ℝ) + ⟪(Op t.1 a) u, (Op t.2 a) u⟫_ℝ = 0 -/ ring
    --> i : t.1 ∈ G;  j : t.2 ∉ G
    · simp [i, j]
    --> i : t.1 ∉ G;  j : t.2 ∈ G
    · simp [i, j]
    --> i : t.1 ∉ G;  j : t.2 ∉ G
    · simp [i, j, h2 _ (mem_compl.2 i) _ (mem_compl.2 j) ne]; ring
  --> e : ∑ t ∈ univ.offDiag, (⟪(Op t.1 a) u, (Op t.2 a) u⟫_ℝ + 2 * ⟪(Op t.1 a) u, (Sw t.1 t.2) ((Op t.1 a) u)⟫_ℝ + ⟪σ t.1 • (Op t.1 a) u, σ t.2 • (Op t.2 a) u⟫_ℝ) = ∑ t ∈ univ.offDiag, 2 * if t.1 ∈ G ↔ t.2 ∈ G then 0 else ⟪(Op t.1 a) u, (Sw t.1 t.2) ((Op t.1 a) u)⟫_ℝ
  simp only [sum_add_distrib, ← mul_sum] at e; /-> e : ∑ x ∈ univ.offDiag, ⟪(Op x.1 a) u, (Op x.2 a) u⟫_ℝ + 2 * ∑ i ∈ univ.offDiag, ⟪(Op i.1 a) u, (Sw i.1 i.2) ((Op i.1 a) u)⟫_ℝ + ∑ x ∈ univ.offDiag, ⟪σ x.1 • (Op x.1 a) u, σ x.2 • (Op x.2 a) u⟫_ℝ = 2 * ∑ i ∈ univ.offDiag, if i.1 ∈ G ↔ i.2 ∈ G then 0 else ⟪(Op i.1 a) u, (Sw i.1 i.2) ((Op i.1 a) u)⟫_ℝ -/ linarith

theorem sum_fst_snd (F : Fin N → ℝ) : ∑ t ∈ univ.offDiag, F t.1 = (N - 1) * ∑ i, F i ∧ ∑ t ∈ univ.offDiag, F t.2 = (N - 1) * ∑ i, F i := by
  have a := sum_pairs fun i _ => F i; have b := sum_pairs fun _ i => F i
  --> a : ∑ i, ∑ j, F i = ∑ i, F i + ∑ t ∈ univ.offDiag, F t.1
  --> b : ∑ i, ∑ j, F j = ∑ i, F i + ∑ t ∈ univ.offDiag, F t.2
  simp only [sum_const, card_univ, Fintype.card_fin, nsmul_eq_mul, ← mul_sum] at a b; /-> a : ↑N * ∑ i, F i = ∑ i, F i + ∑ t ∈ univ.offDiag, F t.1;  b : ↑N * ∑ j, F j = ∑ j, F j + ∑ t ∈ univ.offDiag, F t.2 -/ constructor <;> linarith

/-- What electrons outside the basis contribute is nonnegative. -/
theorem outside (u : State N) : PH (Gam u) (sqZ 0 (fun r p => outX p r) idS) ≤ (N - 1) * dotS outX (gam u) ∧
    (N - 1) * (2 * dotS idS (gam u) - N * ⟪u, u⟫_ℝ) ≤ PH (Gam u) (sqZ 0 idS idS) := by
  have h0 : 0 < nL := by have := fact_sizes.1; /-> this : 0 < nl -/ sizes
  have e (A) : PH (Gam u) (sqZ 0 A idS) = ∑ t ∈ univ.offDiag, ⟪Op t.1 (ten 0 0 A) u, Op t.2 (ten 0 0 idS) u⟫_ℝ := by
    rw [Gam_sq u h0, rsingle 0 (by sizes) fun i _ h => by simp [ten_zero h, Op]]
  have adj (i : Fin N) (u v) : ⟪Op i (ten 0 0 idS) u, v⟫_ℝ = ⟪u, Op i (ten 0 0 idS) v⟫_ℝ := by simp only [Op_id, sum_inner, inner_sum, TP_adj]
  have idem (i : Fin N) (u) : Op i (ten 0 0 idS) (Op i (ten 0 0 idS) u) = Op i (ten 0 0 idS) u := by
    rw [Op_id, Op_id]; refine sum_congr rfl fun p hp => ?_
    --> p : Ix;  hp : p ∈ II
    --> ⊢ (TP i (phi p) (phi p)) (∑ p ∈ II, (TP i (phi p) (phi p)) u) = (TP i (phi p) (phi p)) u
    rw [map_sum, sum_eq_single_of_mem p hp fun q hq e => by simp [TP_TP, phi_inner hp hq, e.symm], TP_TP, phi_inner hp hp]
    --> ⊢ (if p = p ∧ p.2 ≤ 2 * sl p.1 then 1 else 0) • (TP i (phi p) (phi p)) u = (TP i (phi p) (phi p)) u
    by_cases v : p.2 ≤ 2 * sl p.1; simp [v]; /-> v : ¬p.2 ≤ 2 * sl p.1 -/ simp [phi_out v]
  have sand {j : Fin N} (A : State N →ₗ[ℝ] State N) (c : ∀ v, A (Op j (ten 0 0 idS) v) = Op j (ten 0 0 idS) (A v)) (pos : ∀ v, 0 ≤ ⟪A v, v⟫_ℝ) :
      ⟪A u, Op j (ten 0 0 idS) u⟫_ℝ ≤ ⟪u, A u⟫_ℝ := by
    have := pos (u - Op j (ten 0 0 idS) u)
    --> this : 0 ≤ ⟪A (u - (Op j (ten 0 0 idS)) u), u - (Op j (ten 0 0 idS)) u⟫_ℝ
    simp only [map_sub, c, inner_sub_left, inner_sub_right, adj, idem] at this
    --> this : 0 ≤ ⟪A u, u⟫_ℝ - ⟪A u, (Op j (ten 0 0 idS)) u⟫_ℝ - (⟪A u, (Op j (ten 0 0 idS)) u⟫_ℝ - ⟪A u, (Op j (ten 0 0 idS)) u⟫_ℝ)
    rw [real_inner_comm _ u]; /-> ⊢ ⟪A u, (Op j (ten 0 0 idS)) u⟫_ℝ ≤ ⟪A u, u⟫_ℝ -/ linarith
  rw [e, e]; constructor
  --> ⊢ ∑ t ∈ univ.offDiag, ⟪(Op t.1 (ten 0 0 fun r p => outX p r)) u, (Op t.2 (ten 0 0 idS)) u⟫_ℝ ≤ (↑N - 1) * (dotS outX) (gam u)
  · have tr : (fun r p => ten 0 0 (fun r p => outX p r) p r) = ten 0 0 outX := by
      ext r p; simp only [ten, cg, CG_zero]; congr 1; /-> r p : Ix  ⊢ (if sl r.1 = sl p.1 ∧ True ∧ r.2 = p.2 ∧ r.2 ≤ 2 * sl r.1 then 1 else 0) = if sl p.1 = sl r.1 ∧ True ∧ p.2 = r.2 ∧ p.2 ≤ 2 * sl p.1 then 1 else 0 -/ exact if_congr (by simp only [true_and]; omega) rfl rfl
    rw [← mean_scalar, ← (sum_fst_snd _).1]
    --> ⊢ … ≤ ∑ t ∈ univ.offDiag, ⟪u, (Op t.1 (ten 0 0 outX)) u⟫_ℝ
    refine sum_le_sum fun t ht => (sand _ (Op_comm (mem_offDiag.1 ht).2.2 _ _) fun v => ?_).trans_eq (by rw [real_inner_comm, Op_adj, tr])
    --> t : Fin N × Fin N;  ht : t ∈ univ.offDiag;  v : State N
    --> ⊢ 0 ≤ ⟪(Op t.1 (ten 0 0 fun r p => outX p r)) v, v⟫_ℝ
    rw [Op_adj, tr, Op_scalar _ (A := outX) fun a b h => if_neg h]; simp only [inner_sum, real_inner_smul_right]
    --> ⊢ 0 ≤ ∑ x ∈ range MM, ∑ x_1 ∈ range ns, ∑ x_2 ∈ range ns, outX x_1 x_2 * ⟪v, (TP t.1 (phi (x_1, x)) (phi (x_2, x))) v⟫_ℝ
    refine sum_nonneg fun m _ => (sl1 t.1).nonneg (.sum _ fun a => .sum _ fun b => (lift_TP _ _ _ v v).cmul _) fun x => ?_
    --> m : ℕ;  x✝ : m ∈ range MM;  x : Fin N → Space
    --> ⊢ 0 ≤ ∑ i ∈ range ns, ∑ i_1 ∈ range ns, outX i i_1 * (⟪⋯.cut v x, phi (i, m)⟫_ℂ * ⟪phi (i_1, m), ⋯.cut v x⟫_ℂ).re
    simpa only [inner_conj_symm] using psd_complex fact_out fun a => ⟪phi (a, m), (sl1 t.1).cut v x⟫_ℂ
  --> ⊢ … ≤ ∑ t ∈ univ.offDiag, ⟪(Op t.1 (ten 0 0 idS)) u, (Op t.2 (ten 0 0 idS)) u⟫_ℝ
  · have := sum_le_sum (s := univ.offDiag) fun (t : Fin N × Fin N) ht => sand (j := t.2) (.id - Op t.1 (ten 0 0 idS))
      (fun v => by simp [Op_comm (mem_offDiag.1 ht).2.2]) fun v => by
        --> t : Fin N × Fin N;  ht : t ∈ univ.offDiag;  v : State N
        --> ⊢ 0 ≤ ⟪(LinearMap.id - Op t.1 (ten 0 0 idS)) v, v⟫_ℝ
        have := real_inner_self_nonneg (x := v - Op t.1 (ten 0 0 idS) v)
        --> this : 0 ≤ ⟪v - (Op t.1 (ten 0 0 idS)) v, v - (Op t.1 (ten 0 0 idS)) v⟫_ℝ
        simp only [LinearMap.sub_apply, LinearMap.id_apply, inner_sub_left, inner_sub_right, adj, idem] at this ⊢; /-> this : 0 ≤ ⟪v, v⟫_ℝ - ⟪v, (Op t.1 (ten 0 0 idS)) v⟫_ℝ - (⟪v, (Op t.1 (ten 0 0 idS)) v⟫_ℝ - ⟪v, (Op t.1 (ten 0 0 idS)) v⟫_ℝ)  ⊢ 0 ≤ ⟪v, v⟫_ℝ - ⟪v, (Op t.1 (ten 0 0 idS)) v⟫_ℝ -/ linarith
    --> this : ∑ i ∈ univ.offDiag, ⟪(LinearMap.id - Op i.1 (ten 0 0 idS)) u, (Op i.2 (ten 0 0 idS)) u⟫_ℝ ≤ ∑ i ∈ univ.offDiag, ⟪u, (LinearMap.id - Op i.1 (ten 0 0 idS)) u⟫_ℝ
    have a := sum_fst_snd fun i => ⟪u, Op i (ten 0 0 idS) u⟫_ℝ
    --> a : ∑ t ∈ univ.offDiag, ⟪u, (Op t.1 (ten 0 0 idS)) u⟫_ℝ = (↑N - 1) * ∑ i, ⟪u, (Op i (ten 0 0 idS)) u⟫_ℝ ∧ ∑ t ∈ univ.offDiag, ⟪u, (Op t.2 (ten 0 0 idS)) u⟫_ℝ = (↑N - 1) * ∑ i, ⟪u, (Op i (ten 0 0 idS)) u⟫_ℝ
    simp only [LinearMap.sub_apply, LinearMap.id_apply, inner_sub_left, inner_sub_right, sum_sub_distrib, a.1, a.2, mean_scalar, (sum_fst_snd fun _ => ⟪u, u⟫_ℝ).1] at this
    --> this : (↑N - 1) * (dotS idS) (gam u) - ∑ x ∈ univ.offDiag, ⟪(Op x.1 (ten 0 0 idS)) u, (Op x.2 (ten 0 0 idS)) u⟫_ℝ ≤ (↑N - 1) * ∑ i, ⟪u, u⟫_ℝ - (↑N - 1) * (dotS idS) (gam u)
    simp only [sum_const, card_univ, Fintype.card_fin, nsmul_eq_mul] at this; /-> this : … ≤ (↑N - 1) * (↑N * ⟪u, u⟫_ℝ) - (↑N - 1) * (dotS idS) (gam u) -/ linarith

theorem fluct_mod (f μ : ℕ) : Mod (fluct (N := N) f μ) := (Mod.sum _ fun i _ => mod_at (fld_mod f μ) i).sub (.const _)

/-- The uncertainty principle keeps each mode of the field from being at rest. -/
theorem zero_point (u : State N) {f : ℕ} (hf : f < nf) :
    2 * ∑ m ∈ range MM, ∑ b ∈ range ns, one u (phi (b, m)) (sph (sl b) m (rmul (fR f) (∑ a ∈ range ns, (commut f a b / 2) • RR om (sl a) (sn a)))) -
      (dotS (selfA (modeL f) (recoil f)) (gam u) + dotS (selfC (modeL f) (recoil f)) (gam u)) / 2 ≤
    ∑ μ ∈ range MM, ⟪mulD (fluct f μ) u, mulD (fluct f μ) u⟫_ℝ + PH (Gam u) (sqZ (modeL f) (recoil f) (recoil f)) := by
  have hl := fact_modes f hf; have hK : modeL f < nL := by sizes
  --> hl : modeL f < nl
  have P := sum_nonneg (s := range MM) fun μ _ => real_inner_self_nonneg (x := mulD (fluct f μ) u + ∑ i, Op i (ten (modeL f) μ (recoil f)) u)
  --> P : 0 ≤ ∑ i ∈ range MM, ⟪(mulD (fluct f i)) u + ∑ i_1, (Op i_1 (ten (modeL f) i (recoil f))) u, (mulD (fluct f i)) u + ∑ i_1, (Op i_1 (ten (modeL f) i (recoil f))) u⟫_ℝ
  have Q := sum_nonneg (s := range MM) fun μ _ =>
    real_inner_self_nonneg (x := mulD (fun x => conj (fluct f μ x)) u - ∑ i, Op i (fun r p => ten (modeL f) μ (recoil f) p r) u)
  --> Q : 0 ≤ ∑ i ∈ range MM, ⟪(mulD fun x => (starRingEnd ℂ) (fluct f i x)) u - ∑ i_1, (Op i_1 fun r p => ten (modeL f) i (recoil f) p r) u, (mulD fun x => (starRingEnd ℂ) (fluct f i x)) u - ∑ i_1, (Op i_1 fun r p => ten (modeL f) i (recoil f) p r) u⟫_ℝ
  have n (μ) : ⟪mulD (fun x => conj (fluct f μ x)) u, mulD (fun x => conj (fluct f μ x)) u⟫_ℝ = ⟪mulD (fluct f μ) u, mulD (fluct f μ) u⟫_ℝ := by
    rw [← (hasInt_sq _).2, ← (hasInt_sq _).2]; /-> ⊢ ∫ (x : Fin N → Space), (fun x => Complex.normSq ((… u) x)) x = ∫ (x : Fin N → Space), (fun x => Complex.normSq (((mulD (fluct f μ)) u) x)) x -/ simp [mulD_apply (fluct_mod f μ), mulD_apply (fluct_mod f μ).cj]
  simp only [real_inner_sub_sub_self, real_inner_add_add_self, sq_sum, sum_add_distrib, sum_sub_distrib, self_A u hK, self_C u hl, ← Gam_sq u hK, ← mul_sum, n] at P Q
  --> P : 0 ≤ ∑ x ∈ range MM, ⟪(mulD (fluct f x)) u, (mulD (fluct f x)) u⟫_ℝ + 2 * ∑ i ∈ range MM, ⟪(mulD (fluct f i)) u, …⟫_ℝ + ((dotS (selfA (modeL f) (recoil f))) (gam u) + (PH (Gam u)) (sqZ (modeL f) (recoil f) (recoil f)))
  --> Q : 0 ≤ ∑ x ∈ range MM, ⟪(mulD (fluct f x)) u, (mulD (fluct f x)) u⟫_ℝ - 2 * ∑ i ∈ range MM, ⟪…, …⟫_ℝ + ((dotS (selfC (modeL f) (recoil f))) (gam u) + ∑ x ∈ range MM, ∑ t ∈ univ.offDiag, ⟪(Op t.1 fun r p => ten (modeL f) x (recoil f) p r) u, (Op t.2 fun r p => ten (modeL f) x (recoil f) p r) u⟫_ℝ)
  have T : PH (Gam u) (sqZ (modeL f) (recoil f) (recoil f)) = ∑ μ ∈ range MM, ∑ t ∈ univ.offDiag,
      ⟪Op t.1 (fun r p => ten (modeL f) μ (recoil f) p r) u, Op t.2 (fun r p => ten (modeL f) μ (recoil f) p r) u⟫_ℝ :=
    (Gam_sq u hK _ _).trans (rcongr fun μ _ => sum_congr rfl fun t ht => by
      --> μ : ℕ;  x✝ : μ < MM;  t : Fin N × Fin N;  ht : t ∈ univ.offDiag
      --> ⊢ ⟪(Op t.1 (ten (modeL f) μ (recoil f))) u, (Op t.2 (ten (modeL f) μ (recoil f))) u⟫_ℝ = ⟪(Op t.1 fun r p => ten (modeL f) μ (recoil f) p r) u, (Op t.2 fun r p => ten (modeL f) μ (recoil f) p r) u⟫_ℝ
      rw [real_inner_comm, Op_adj, Op_adj, Op_comm (mem_offDiag.1 ht).2.2])
  have C : ∑ μ ∈ range MM, ⟪mulD (fluct f μ) u, ∑ i, Op i (ten (modeL f) μ (recoil f)) u⟫_ℝ -
      ∑ μ ∈ range MM, ⟪mulD (fun x => conj (fluct f μ x)) u, ∑ i, Op i (fun r p => ten (modeL f) μ (recoil f) p r) u⟫_ℝ =
      ∑ r ∈ II, ∑ p ∈ II, ∑ μ ∈ range MM, ten (modeL f) μ (recoil f) r p *
        (one u (phi p) (mulD (fun y => conj (fld f μ y)) (phi r)) - one u (phi r) (mulD (fld f μ) (phi p))) := by
    rw [← sum_sub_distrib, pull3]; refine rcongr fun μ _ => ?_
    --> μ : ℕ;  x✝ : μ < MM
    --> ⊢ … - … = ∑ a ∈ II, ∑ b ∈ II, ten (modeL f) μ (recoil f) a b * ((one u (phi b)) (… (phi a)) - (one u (phi a)) ((mulD (fld f μ)) (phi b)))
    rw [inner_sum, inner_sum]; simp only [one_apply, ← sum_sub_distrib, mul_sum]; rw [pull3]
    --> ⊢ ∑ x, (⟪(mulD (fluct f μ)) u, (Op x (ten (modeL f) μ (recoil f))) u⟫_ℝ - ⟪…, (Op x …) u⟫_ℝ) = ∑ c, ∑ a ∈ II, ∑ b ∈ II, ten (modeL f) μ (recoil f) a b * (⟪u, (TP c … (phi b)) u⟫_ℝ - ⟪u, (TP c ((mulD (fld f μ)) (phi b)) (phi a)) u⟫_ℝ)
    refine sum_congr rfl fun i _ => ?_
    --> i : Fin N;  x✝ : i ∈ univ
    --> ⊢ ⟪(mulD (fluct f μ)) u, (Op i (ten (modeL f) μ (recoil f))) u⟫_ℝ - ⟪…, (Op i …) u⟫_ℝ = ∑ a ∈ II, ∑ b ∈ II, ten (modeL f) μ (recoil f) a b * (⟪u, (TP i … (phi b)) u⟫_ℝ - ⟪u, (TP i ((mulD (fld f μ)) (phi b)) (phi a)) u⟫_ℝ)
    rw [Op_apply, Op_apply]; nth_rw 2 [sum_comm]
    --> ⊢ ⟪(mulD (fluct f μ)) u, ∑ r ∈ II, ∑ p ∈ II, ten (modeL f) μ (recoil f) r p • (TP i (phi r) (phi p)) u⟫_ℝ - ⟪…, ∑ y ∈ II, ∑ x ∈ II, ten (modeL f) μ (recoil f) y x • (TP i (phi x) (phi y)) u⟫_ℝ = …
    simp only [inner_sum, real_inner_smul_right, ← sum_sub_distrib, ← mul_sub]
    --> ⊢ ∑ x ∈ II, ∑ x_1 ∈ II, ten (modeL f) μ (recoil f) x x_1 * (⟪(mulD (fluct f μ)) u, (TP i (phi x) (phi x_1)) u⟫_ℝ - ⟪…, (TP i (phi x_1) (phi x)) u⟫_ℝ) = …
    exact sum_congr rfl fun _ _ => sum_congr rfl fun _ _ => congrArg _ (commutator (fld_mod f μ) _ i _ _ u)
  have F1 (a) (ha : a < ns) (b) (hb : b < ns) (m) (hm : m < MM) :
      ∑ k ∈ range MM, ∑ μ ∈ range MM, cg (modeL f) μ (a, k) (b, m) • mulD (fun y => conj (fld f μ y)) (phi (a, k)) =
      (gaunt (sl b) (modeL f) (sl a) * normA (sl b) (modeL f) (sl a)) • sph (sl b) m (rmul (fR f) (RR om (sl a) (sn a))) := by
    have la := sl_lt ha; have lb := sl_lt hb
    --> la : sl a < nl;  lb : sl b < nl
    ext x; simp only [DF.sum_apply, DF.rsmul_apply, mulD_apply (fld_mod f _).cj, sph_apply, rmul_apply (fR_mod f), phi, orb, cg]
    --> x : Space
    --> ⊢ ∑ x_1 ∈ range MM, ∑ i ∈ range MM, ↑(CG (sl b) (modeL f) (sl a) m i x_1) * ((starRingEnd ℂ) (fld f i x) * (yy (sl a) x_1 x * ↑((RR om (sl a) (sn a)) ‖x‖))) = ↑… * (yy (sl b) m x * ↑(fR f ‖x‖ * (RR om (sl a) (sn a)) ‖x‖))
    simp only [fld, map_mul, Complex.conj_ofReal, mul_mul_mul_comm (conj _), mul_comm (conj (yy _ _ _)) (yy _ _ _),
      yy_mul_a (c := sl a) (b := modeL f) (L := nL) (M := MM) (by sizes) (by sizes), sum_mul, mul_sum]
    --> ⊢ ∑ x_1 ∈ range MM, ∑ x_2 ∈ range MM, ∑ x_3 ∈ range nL, ∑ i ∈ range MM, ↑(CG (sl b) (modeL f) (sl a) m x_2 x_1) * (↑(gaunt x_3 (modeL f) (sl a) * CG x_3 (modeL f) (sl a) i x_2 x_1) * yy x_3 i x * (↑(fR f ‖x‖) * ↑((RR om (sl a) (sn a)) ‖x‖))) = …
    refine (pull3.trans (rcongr fun d hd => pull3.trans (rcongr (g := fun i => (if sl b = d ∧ m = i ∧ m ≤ 2 * sl b then normA (sl b) (modeL f) (sl a) else 0 : ℝ) *
      (gaunt d (modeL f) (sl a) * yy d i x * fR f ‖x‖ * RR om (sl a) (sn a) ‖x‖)) fun i _ => ?_))).trans ?_
    --> d : ℕ;  hd : d < nL;  i : ℕ;  x✝ : i < MM
    --> ⊢ ∑ a_1 ∈ range MM, ∑ b_1 ∈ range MM, ↑(CG (sl b) (modeL f) (sl a) m b_1 a_1) * (↑(gaunt d (modeL f) (sl a) * CG d (modeL f) (sl a) i b_1 a_1) * yy d i x * …) = ↑(if sl b = d ∧ m = i ∧ m ≤ 2 * sl b then normA (sl b) (modeL f) (sl a) else 0) * (↑(gaunt d (modeL f) (sl a)) * yy d i x * ↑(fR f ‖x‖) * ↑((RR om (sl a) (sn a)) ‖x‖))
    · rw [← orthA lb hd hK la]; push_cast; simp only [sum_mul]; /-> ⊢ ∑ x_1 ∈ range MM, ∑ x_2 ∈ range MM, ↑(CG (sl b) (modeL f) (sl a) m x_2 x_1) * (↑(gaunt d (modeL f) (sl a)) * ↑(CG d (modeL f) (sl a) i x_2 x_1) * yy d i x * …) = ∑ x_1 ∈ range MM, ∑ i_1 ∈ range MM, ↑(CG (sl b) (modeL f) (sl a) m i_1 x_1) * ↑(CG d (modeL f) (sl a) i i_1 x_1) * … -/ exact rcongr fun _ _ => rcongr fun _ _ => by ring
    --> ⊢ ∑ i ∈ range nL, ∑ i_1 ∈ range MM, ↑(if sl b = i ∧ m = i_1 ∧ m ≤ 2 * sl b then normA (sl b) (modeL f) (sl a) else 0) * (↑(gaunt i (modeL f) (sl a)) * yy i i_1 x * ↑(fR f ‖x‖) * ↑((RR om (sl a) (sn a)) ‖x‖)) = …
    rw [rsingle (sl b) (by sizes) fun i _ h => by simp [h.symm], rsingle m hm fun i _ h => by simp [h.symm]]
    --> ⊢ ↑(if sl b = sl b ∧ m = m ∧ m ≤ 2 * sl b then normA (sl b) (modeL f) (sl a) else 0) * (↑(gaunt (sl b) (modeL f) (sl a)) * yy (sl b) m x * ↑(fR f ‖x‖) * ↑((RR om (sl a) (sn a)) ‖x‖)) = …
    by_cases v : m ≤ 2 * sl b; simp [v]; ring; simp [yy, Yh_out (not_le.1 v)]
  have F2 (a) (ha : a < ns) (b) (hb : b < ns) (m) (hm : m < MM) :
      ∑ k ∈ range MM, ∑ μ ∈ range MM, cg (modeL f) μ (b, m) (a, k) • mulD (fld f μ) (phi (a, k)) =
      (gaunt (sl a) (modeL f) (sl b) * normC (sl a) (modeL f) (sl b)) • sph (sl b) m (rmul (fR f) (RR om (sl a) (sn a))) := by
    have la := sl_lt ha; have lb := sl_lt hb
    --> la : sl a < nl;  lb : sl b < nl
    ext x; simp only [DF.sum_apply, DF.rsmul_apply, mulD_apply (fld_mod f _), sph_apply, rmul_apply (fR_mod f), phi, orb, cg]
    --> x : Space
    --> ⊢ ∑ x_1 ∈ range MM, ∑ i ∈ range MM, ↑(CG (sl a) (modeL f) (sl b) x_1 i m) * (fld f i x * (yy (sl a) x_1 x * ↑((RR om (sl a) (sn a)) ‖x‖))) = ↑… * (yy (sl b) m x * ↑(fR f ‖x‖ * (RR om (sl a) (sn a)) ‖x‖))
    simp only [fld, mul_mul_mul_comm (yy _ _ _), mul_comm (yy (modeL f) _ _) (yy (sl a) _ _),
      yy_mul (a := sl a) (b := modeL f) (L := nL) (M := MM) (by sizes) (by sizes), sum_mul, mul_sum]
    --> ⊢ ∑ x_1 ∈ range MM, ∑ x_2 ∈ range MM, ∑ x_3 ∈ range nL, ∑ i ∈ range MM, ↑(CG (sl a) (modeL f) (sl b) x_1 x_2 m) * (↑(gaunt (sl a) (modeL f) x_3 * CG (sl a) (modeL f) x_3 x_1 x_2 i) * yy x_3 i x * (↑(fR f ‖x‖) * ↑((RR om (sl a) (sn a)) ‖x‖))) = …
    refine (pull3.trans (rcongr fun d hd => pull3.trans (rcongr (g := fun i => (if sl b = d ∧ m = i ∧ m ≤ 2 * sl b then normC (sl a) (modeL f) (sl b) else 0 : ℝ) *
      (gaunt (sl a) (modeL f) d * yy d i x * fR f ‖x‖ * RR om (sl a) (sn a) ‖x‖)) fun i _ => ?_))).trans ?_
    --> d : ℕ;  hd : d < nL;  i : ℕ;  x✝ : i < MM
    --> ⊢ ∑ a_1 ∈ range MM, ∑ b_1 ∈ range MM, ↑(CG (sl a) (modeL f) (sl b) a_1 b_1 m) * (↑(gaunt (sl a) (modeL f) d * CG (sl a) (modeL f) d a_1 b_1 i) * yy d i x * …) = ↑(if sl b = d ∧ m = i ∧ m ≤ 2 * sl b then normC (sl a) (modeL f) (sl b) else 0) * (↑(gaunt (sl a) (modeL f) d) * yy d i x * ↑(fR f ‖x‖) * ↑((RR om (sl a) (sn a)) ‖x‖))
    · rw [← orthC la hl (by sizes) hd]; push_cast; simp only [sum_mul]; /-> ⊢ ∑ x_1 ∈ range MM, ∑ x_2 ∈ range MM, ↑(CG (sl a) (modeL f) (sl b) x_1 x_2 m) * (↑(gaunt (sl a) (modeL f) d) * ↑(CG (sl a) (modeL f) d x_1 x_2 i) * yy d i x * …) = ∑ x_1 ∈ range MM, ∑ i_1 ∈ range MM, ↑(CG (sl a) (modeL f) (sl b) x_1 i_1 m) * ↑(CG (sl a) (modeL f) d x_1 i_1 i) * … -/ exact rcongr fun _ _ => rcongr fun _ _ => by ring
    --> ⊢ ∑ i ∈ range nL, ∑ i_1 ∈ range MM, ↑(if sl b = i ∧ m = i_1 ∧ m ≤ 2 * sl b then normC (sl a) (modeL f) (sl b) else 0) * (↑(gaunt (sl a) (modeL f) i) * yy i i_1 x * ↑(fR f ‖x‖) * ↑((RR om (sl a) (sn a)) ‖x‖)) = …
    rw [rsingle (sl b) (by sizes) fun i _ h => by simp [h.symm], rsingle m hm fun i _ h => by simp [h.symm]]
    --> ⊢ ↑(if sl b = sl b ∧ m = m ∧ m ≤ 2 * sl b then normC (sl a) (modeL f) (sl b) else 0) * (↑(gaunt (sl a) (modeL f) (sl b)) * yy (sl b) m x * ↑(fR f ‖x‖) * ↑((RR om (sl a) (sn a)) ‖x‖)) = …
    by_cases v : m ≤ 2 * sl b; simp [v]; ring; simp [yy, Yh_out (not_le.1 v)]
  have D : 2 * ∑ m ∈ range MM, ∑ b ∈ range ns, one u (phi (b, m)) (sph (sl b) m (rmul (fR f) (∑ a ∈ range ns, (commut f a b / 2) • RR om (sl a) (sn a)))) =
      ∑ r ∈ II, ∑ p ∈ II, ∑ μ ∈ range MM, ten (modeL f) μ (recoil f) r p * one u (phi r) (mulD (fld f μ) (phi p)) -
      ∑ p ∈ II, ∑ r ∈ II, ∑ μ ∈ range MM, ten (modeL f) μ (recoil f) r p * one u (phi p) (mulD (fun y => conj (fld f μ y)) (phi r)) := by
    rw [sum_comm, ← sum_sub_distrib, sum_II]; simp only [mul_sum]
    --> ⊢ ∑ x ∈ range ns, ∑ i ∈ range MM, 2 * (one u (phi (x, i))) ((sph (sl x) i) ((rmul (fR f)) (∑ a ∈ range ns, (commut f a x / 2) • RR om (sl a) (sn a)))) = ∑ a ∈ range ns, ∑ m ∈ range MM, (∑ p ∈ II, ∑ μ ∈ range MM, ten (modeL f) μ (recoil f) (a, m) p * (one u (phi (a, m))) ((mulD (fld f μ)) (phi p)) - ∑ r ∈ II, ∑ μ ∈ range MM, ten (modeL f) μ (recoil f) r (a, m) * (one u (phi (a, m))) …)
    refine rcongr fun b hb => rcongr fun m hm => ?_
    --> b : ℕ;  hb : b < ns;  m : ℕ;  hm : m < MM
    --> ⊢ 2 * (one u (phi (b, m))) ((sph (sl b) m) ((rmul (fR f)) (∑ a ∈ range ns, (commut f a b / 2) • RR om (sl a) (sn a)))) = ∑ p ∈ II, ∑ μ ∈ range MM, ten (modeL f) μ (recoil f) (b, m) p * (one u (phi (b, m))) ((mulD (fld f μ)) (phi p)) - ∑ r ∈ II, ∑ μ ∈ range MM, ten (modeL f) μ (recoil f) r (b, m) * (one u (phi (b, m))) …
    rw [sum_II, sum_II, ← sum_sub_distrib, map_sum, map_sum, map_sum, mul_sum]; refine rcongr fun a ha => ?_
    --> a : ℕ;  ha : a < ns
    --> ⊢ 2 * (one u (phi (b, m))) ((sph (sl b) m) ((rmul (fR f)) ((commut f a b / 2) • RR om (sl a) (sn a)))) = ∑ m_1 ∈ range MM, ∑ μ ∈ range MM, ten (modeL f) μ (recoil f) (b, m) (a, m_1) * (one u (phi (b, m))) ((mulD (fld f μ)) (phi (a, m_1))) - ∑ m_1 ∈ range MM, ∑ μ ∈ range MM, ten (modeL f) μ (recoil f) (a, m_1) (b, m) * (one u (phi (b, m))) (… (phi (a, m_1)))
    have e1 := congrArg (one u (phi (b, m))) (F1 a ha b hb m hm); have e2 := congrArg (one u (phi (b, m))) (F2 a ha b hb m hm)
    --> e1 : (one u (phi (b, m))) (∑ k ∈ range MM, ∑ μ ∈ range MM, cg (modeL f) μ (a, k) (b, m) • (mulD fun y => (starRingEnd ℂ) (fld f μ y)) (phi (a, k))) = (one u (phi (b, m))) ((gaunt (sl b) (modeL f) (sl a) * normA (sl b) (modeL f) (sl a)) • (sph (sl b) m) ((rmul (fR f)) (RR om (sl a) (sn a))))
    --> e2 : (one u (phi (b, m))) (∑ k ∈ range MM, ∑ μ ∈ range MM, cg (modeL f) μ (b, m) (a, k) • (mulD (fld f μ)) (phi (a, k))) = (one u (phi (b, m))) ((gaunt (sl a) (modeL f) (sl b) * normC (sl a) (modeL f) (sl b)) • (sph (sl b) m) ((rmul (fR f)) (RR om (sl a) (sn a))))
    simp only [map_sum, map_smul, smul_eq_mul] at e1 e2
    --> e1 : ∑ x ∈ range MM, ∑ x_1 ∈ range MM, cg (modeL f) x_1 (a, x) (b, m) * (one u (phi (b, m))) ((mulD fun y => (starRingEnd ℂ) (fld f x_1 y)) (phi (a, x))) = gaunt (sl b) (modeL f) (sl a) * normA (sl b) (modeL f) (sl a) * (one u (phi (b, m))) ((sph (sl b) m) …)
    --> e2 : ∑ x ∈ range MM, ∑ x_1 ∈ range MM, cg (modeL f) x_1 (b, m) (a, x) * (one u (phi (b, m))) ((mulD (fld f x_1)) (phi (a, x))) = gaunt (sl a) (modeL f) (sl b) * normC (sl a) (modeL f) (sl b) * (one u (phi (b, m))) ((sph (sl b) m) …)
    simp only [ten, mul_assoc, ← mul_sum, e1, e2, map_smul, smul_eq_mul, commut]; ring
  rw [sum_comm (s := II) (t := II) (f := fun p r => ∑ μ ∈ range MM, ten (modeL f) μ (recoil f) r p * one u (phi p) (mulD (fun y => conj (fld f μ y)) (phi r)))] at D
  --> D : … = … - ∑ y ∈ II, ∑ x ∈ II, ∑ μ ∈ range MM, ten (modeL f) μ (recoil f) y x * (one u (phi x)) (… (phi y))
  simp only [mul_sub, sum_sub_distrib] at C; /-> C : … = ∑ x ∈ II, ∑ x_1 ∈ II, ∑ x_2 ∈ range MM, ten (modeL f) x_2 (recoil f) x x_1 * (one u (phi x_1)) ((mulD fun y => (starRingEnd ℂ) (fld f x_2 y)) (phi x)) - ∑ x ∈ II, ∑ x_1 ∈ II, ∑ x_2 ∈ range MM, ten (modeL f) x_2 (recoil f) x x_1 * (one u (phi x)) ((mulD (fld f x_2)) (phi x_1)) -/ linarith

theorem pair_lifted (u : State N) : KK (Gam u) ≤ ∑ t ∈ univ.offDiag, ⟪u, mulR (fun x : Fin N → Space => 1 / SS ‖x t.1 - x t.2‖) u⟫_ℝ := by
  let G (t : Fin N × Fin N) : Four := fun p q r s => ⟪u, TP t.1 (phi p) (phi r) (TP t.2 (phi q) (phi s) u)⟫_ℝ
  have e : KK (Gam u) = ∑ t ∈ univ.offDiag, KK (G t) := map_sum (AddMonoidHom.mk' KK KK_add) G univ.offDiag |>.symm.trans (congrArg KK (by ext; simp [Gam, G])) |>.symm
  have sw : ∑ t ∈ univ.offDiag, KK (G t.swap) = ∑ t ∈ univ.offDiag, KK (G t) := sum_equiv (Equiv.prodComm _ _) (by simp [eq_comm]) (by simp)
  have := sum_le_sum (s := univ.offDiag) fun t ht => show KK (G t) + KK (G t.swap) ≤ 2 * ⟪u, mulR (fun x : Fin N → Space => 1 / SS ‖x t.1 - x t.2‖) u⟫_ℝ by
    have h := (mem_offDiag.1 ht).2.2
    --> h : t.1 ≠ t.2
    have L (p q r s) : Lift _ (fun x => pairG ((sl2 h).cut u x) p q r s) (G t p q r s) := ((sl2 h).lift u _).congr fun x => by
      --> p q r s : Ix;  x : Fin N → Space
      --> ⊢ ⟪⋯.cut u x, ⋯.cut ((TP t.1 (phi p) (phi r)) ((TP t.2 (phi q) (phi s)) u)) x⟫_ℝ = pairG (⋯.cut u x) p q r s
      rw [pairG, mul_comm, ← inner_smul_right, rinner]; congr 2; ext y
      --> y : Space × Space
      --> ⊢ (⋯.cut … x) y = (⟪(tens (phi r)) (phi s), ⋯.cut u x⟫_ℂ • (tens (phi p)) (phi q)) y
      simp [TP_two h, inner_eq, h, Function.update_comm h.symm]; /-> ⊢ (phi p) y.1 * (phi q) y.2 * ∫ (y : Space × Space), (starRingEnd ℂ) ((phi r) y.1) * (starRingEnd ℂ) ((phi s) y.2) * u (Function.update (Function.update x t.1 y.1) t.2 y.2) = (∫ (x_1 : Space × Space), (starRingEnd ℂ) ((phi r) x_1.1) * (starRingEnd ℂ) ((phi s) x_1.2) * u (Function.update (Function.update x t.1 x_1.1) t.2 x_1.2)) * ((phi p) y.1 * (phi q) y.2) -/ ring
    --> L : ∀ (p q r s : Ix), Lift (fun x y => Function.update (Function.update x t.1 y.1) t.2 y.2) (fun x => pairG (⋯.cut u x) p q r s) (G t p q r s)
    have M {Φ : (Fin N → Space) → Four} {Γ : Four} (L : ∀ p q r s, Lift (fun x (y : Space × Space) => Function.update (Function.update x t.1 y.1) t.2 y.2) (fun x => Φ x p q r s) (Γ p q r s)) :
        Lift (fun x (y : Space × Space) => Function.update (Function.update x t.1 y.1) t.2 y.2) (fun x => KK (Φ x)) (KK Γ) := by
      simp only [KK, PH_apply]
      --> ⊢ Lift … (fun x => ∑ p ∈ II, ∑ q ∈ II, ∑ r ∈ II, ∑ s ∈ II, TT (ZZ (-1)) p q r s * Φ x p q r s - 2 * ∑ p ∈ II, ∑ q ∈ II, ∑ r ∈ II, ∑ s ∈ II, TT (ZZ 1 - ZZ 0) p q r s * Φ x p q s r) (∑ p ∈ II, ∑ q ∈ II, ∑ r ∈ II, ∑ s ∈ II, TT (ZZ (-1)) p q r s * Γ p q r s - 2 * ∑ p ∈ II, ∑ q ∈ II, ∑ r ∈ II, ∑ s ∈ II, TT (ZZ 1 - ZZ 0) p q r s * Γ p q s r)
      exact .sub (.sum _ fun p => .sum _ fun q => .sum _ fun r => .sum _ fun s => (L p q r s).cmul _)
        (.cmul _ (.sum _ fun p => .sum _ fun q => .sum _ fun r => .sum _ fun s => (L p q s r).cmul _))
    rw [show G t.swap = fun p q r s => G t q p s r by ext; /-> x✝³ x✝² x✝¹ x✝ : Ix  ⊢ G t.swap x✝³ x✝² x✝¹ x✝ = G t x✝² x✝³ x✝ x✝¹ -/ simp only [G, Prod.fst_swap, Prod.snd_swap, TP_comm h]]
    --> ⊢ (KK (G t) + KK fun p q r s => G t q p s r) ≤ 2 * ⟪u, (mulR fun x => 1 / SS ‖x t.1 - x t.2‖) u⟫_ℝ
    refine (sl2 h).le ((M L).add (M fun p q r s => L q p s r)) (((sl2 h).lift u _).cmul 2) fun x => (pair_bound _).trans_eq ?_
    --> x : Fin N → Space
    --> ⊢ 2 * ⟪⋯.cut u x, (mulR fun p => 1 / SS ‖p.1 - p.2‖) (⋯.cut u x)⟫_ℝ = 2 * ⟪⋯.cut u x, ⋯.cut (… u) x⟫_ℝ
    congr 2; ext y
    --> y : Space × Space
    --> ⊢ ((mulR fun p => 1 / SS ‖p.1 - p.2‖) (⋯.cut u x)) y = (⋯.cut ((mulR fun x => 1 / SS ‖x t.1 - x t.2‖) u) x) y
    rw [Slicer.cut_apply, mulR_apply (invS_mod (by fun_prop)), mulR_apply (invS_mod (by fun_prop))]; /-> ⊢ ↑(1 / SS ‖y.1 - y.2‖) * (⋯.cut u x) y = ↑(1 / SS ‖Function.update (Function.update x t.1 y.1) t.2 y.2 t.1 - Function.update (Function.update x t.1 y.1) t.2 y.2 t.2‖) * u (Function.update (Function.update x t.1 y.1) t.2 y.2) -/ simp [h]
  --> this : ∑ i ∈ univ.offDiag, (KK (G i) + KK (G i.swap)) ≤ ∑ i ∈ univ.offDiag, 2 * ⟪u, (mulR fun x => 1 / SS ‖x i.1 - x i.2‖) u⟫_ℝ
  rw [sum_add_distrib, ← mul_sum] at this; /-> this : ∑ x ∈ univ.offDiag, KK (G x) + ∑ x ∈ univ.offDiag, KK (G x.swap) ≤ 2 * ∑ i ∈ univ.offDiag, … -/ linarith
end

/-! ## Adding up -/

def Zsq (s : ℕ) : Multi := ∑ g ∈ range (2 * nL), ∑ v ∈ range (rank s g), sqZ (g / 2) (ampAt s g v) (ampAt s g v)
def Zfz : Multi := ∑ f ∈ range nf, sqZ (modeL f) (recoil f) (recoil f)

theorem ZZ_eq (Γ : Four) (c : ℝ) : PH Γ (ZZ c) = PH Γ (Zsq 0 + Zfz + c • Zsq 1 + (outPair • sqZ 0 idS idS - sqZ 0 (fun r p => outX p r) idS)) := by
  rw [PH_apply, PH_apply]
  --> ⊢ ∑ p ∈ II, ∑ q ∈ II, ∑ r ∈ II, ∑ s ∈ II, TT (ZZ c) p q r s * Γ p q r s = ∑ p ∈ II, ∑ q ∈ II, ∑ r ∈ II, ∑ s ∈ II, TT … p q r s * Γ p q r s
  refine sum_congr rfl fun ⟨p, _⟩ _ => sum_congr rfl fun ⟨q, _⟩ _ => sum_congr rfl fun ⟨r, _⟩ _ => sum_congr rfl fun ⟨s, _⟩ _ => ?_
  --> x✝⁷ : Ix;  p snd✝³ : ℕ;  x✝⁶ : (p, snd✝³) ∈ II;  x✝⁵ : Ix;  q snd✝² : ℕ;  x✝⁴ : (q, snd✝²) ∈ II
  --> x✝³ : Ix;  r snd✝¹ : ℕ;  x✝² : (r, snd✝¹) ∈ II;  x✝¹ : Ix;  s snd✝ : ℕ;  x✝ : (s, snd✝) ∈ II
  --> ⊢ TT (ZZ c) (p, snd✝³) (q, snd✝²) (r, snd✝¹) (s, snd✝) * Γ (p, snd✝³) (q, snd✝²) (r, snd✝¹) (s, snd✝) = TT … (p, snd✝³) (q, snd✝²) (r, snd✝¹) (s, snd✝) * Γ (p, snd✝³) (q, snd✝²) (r, snd✝¹) (s, snd✝)
  congr 1; refine rcongr fun K hK => ?_; congr 1
  --> K : ℕ;  hK : K < nL
  --> ⊢ ZZ c K (r, snd✝¹).1 (p, snd✝³).1 (q, snd✝²).1 (s, snd✝).1 = … K (r, snd✝¹).1 (p, snd✝³).1 (q, snd✝²).1 (s, snd✝).1
  have mm (F : ℕ → ℝ) (i j : ℕ) : F (max i j) * F (min i j) = F i * F j := by rcases le_total i j with h | h <;> simp [h, mul_comm]
  have e1 (t) : Zsq t K r p q s = if (sl p + sl q + sl r + sl s) % 2 = 0 then ∑ v ∈ range (rank t (2 * K + (sl r + sl p) % 2)),
      amp t (2 * K + (sl r + sl p) % 2) v (gpos K r p) * amp t (2 * K + (sl r + sl p) % 2) v (gpos K q s) else 0 := by
    simp only [Zsq, Finset.sum_apply, sqZ, ampAt]
    --> ⊢ (∑ c ∈ range (2 * nL), ∑ c_1 ∈ range (rank t c), if K = c / 2 then (if (sl r + sl p) % 2 = c % 2 then amp t c c_1 (gpos (c / 2) r p) else 0) * if (sl q + sl s) % 2 = c % 2 then amp t c c_1 (gpos (c / 2) q s) else 0 else 0) = …
    rw [rsingle (2 * K + (sl r + sl p) % 2) (by omega) fun g _ h => rzero fun v _ => by split_ifs <;> first | omega | simp,
      show (2 * K + (sl r + sl p) % 2) / 2 = K by omega]
    --> ⊢ (∑ i ∈ …, if K = K then (if (sl r + sl p) % 2 = (2 * K + (sl r + sl p) % 2) % 2 then amp t (2 * K + (sl r + sl p) % 2) i (gpos K r p) else 0) * if (sl q + sl s) % 2 = (2 * K + (sl r + sl p) % 2) % 2 then amp t (2 * K + (sl r + sl p) % 2) i (gpos K q s) else 0 else 0) = if (sl p + sl q + sl r + sl s) % 2 = 0 then ∑ v ∈ range (rank t (2 * K + (sl r + sl p) % 2)), … else 0
    split_ifs <;> first | omega | simp
  have e2 : Zfz K r p q s = if (sl p + sl q + sl r + sl s) % 2 = 0 then
      ∑ f ∈ range nf, if modeB f = 2 * K + (sl r + sl p) % 2 then recoilData f (gpos K r p) * recoilData f (gpos K q s) else 0 else 0 := by
    simp only [Zfz, Finset.sum_apply, sqZ, recoil]; split_ifs
    --> h✝ : (sl p + sl q + sl r + sl s) % 2 = 0
    --> ⊢ (∑ c ∈ range nf, if K = modeL c then (if (sl r + sl p) % 2 = modeL c % 2 then recoilData c (gpos (modeL c) r p) else 0) * if (sl q + sl s) % 2 = modeL c % 2 then recoilData c (gpos (modeL c) q s) else 0 else 0) = …
    · refine rcongr fun f _ => ?_
      --> f : ℕ;  x✝ : f < nf
      --> ⊢ (if K = modeL f then (if (sl r + sl p) % 2 = modeL f % 2 then recoilData f (gpos (modeL f) r p) else 0) * if (sl q + sl s) % 2 = modeL f % 2 then recoilData f (gpos (modeL f) q s) else 0 else 0) = …
      have : modeB f = 2 * modeL f + modeL f % 2 := rfl
      split_ifs with h <;> first | omega | simp [h]
    --> h✝ : ¬(sl p + sl q + sl r + sl s) % 2 = 0
    --> ⊢ (∑ c ∈ range nf, if K = modeL c then (if (sl r + sl p) % 2 = modeL c % 2 then recoilData c (gpos (modeL c) r p) else 0) * if (sl q + sl s) % 2 = modeL c % 2 then recoilData c (gpos (modeL c) q s) else 0 else 0) = 0
    · exact rzero fun f _ => by split_ifs <;> first | omega | simp
  simp only [Pi.add_apply, Pi.sub_apply, Pi.smul_apply, e1, e2, ZZ, smul_eq_mul]
  split_ifs with h
  --> h : (sl p + sl q + sl r + sl s) % 2 = 0  ⊢ (long)
  · simp only [zK, sqM_eq, sqD, mm, sqZ, idS, if_true, one_ne_zero, if_false, add_zero, eq_comm (a := r)]
    split_ifs <;> first | omega | ring
  --> h : ¬(sl p + sl q + sl r + sl s) % 2 = 0
  --> ⊢ 0 = 0 + 0 + c * 0 + (outPair * sqZ 0 idS idS K r p q s - sqZ 0 (fun r p => outX p r) idS K r p q s)
  · simp only [sqZ, idS, outX]; /-> ⊢ 0 = 0 + 0 + c * 0 + ((outPair * if K = 0 then (if r = p then 1 else 0) * if q = s then 1 else 0 else 0) - if K = 0 then (if sl p = sl r then outData p r else 0) * if q = s then 1 else 0 else 0) -/ split_ifs <;> subst_vars <;> first | omega | simp

section
variable [Fact Facts]

/-- The dropped terms are at least a one-electron operator, less a constant. -/
theorem squares {G : Finset (Fin nel)} {u : State nel} (h1 : Anti G u) (h2 : Anti Gᶜ u) :
    2 * ∑ m ∈ range MM, ∑ b ∈ range ns, one u (phi (b, m)) (sph (sl b) m (gS b)) + dotS oneU (gam u) -
      (outPair * nel * (nel - 1) + ∑ v ∈ range (rank 0 0), shift v ^ 2) * ⟪u, u⟫_ℝ ≤
    ∑ f ∈ range nf, ∑ μ ∈ range MM, ⟪mulD (fluct f μ) u, mulD (fluct f μ) u⟫_ℝ + KK (Gam u) := by
  have h0 : 0 < 2 * nL := by have := fact_sizes.1; sizes
  have l1 := sum_le_sum fun g (hg : g ∈ range (2 * nL)) => sum_le_sum (s := range (rank 0 g)) fun v _ =>
    charge_square u (K := g / 2) (by have := mem_range.1 hg; omega) (ampAt 0 g v) (if g = 0 then shift v else 0) (by split_ifs with h <;> simp [h])
  --> l1 : ∑ i ∈ range (2 * nL), ∑ i_1 ∈ range (rank 0 i), ((2 * if i = 0 then shift i_1 else 0) * (dotS (ampAt 0 i i_1)) (gam u) - (dotS (selfA (i / 2) (ampAt 0 i i_1))) (gam u) - (if i = 0 then shift i_1 else 0) ^ 2 * ⟪u, u⟫_ℝ) ≤ ∑ i ∈ range (2 * nL), ∑ i_1 ∈ range (rank 0 i), (PH (Gam u)) (sqZ (i / 2) (ampAt 0 i i_1) (ampAt 0 i i_1))
  have l2 := sum_le_sum fun g (hg : g ∈ range (2 * nL)) => sum_le_sum (s := range (rank 1 g)) fun v _ =>
    spin_square h1 h2 (K := g / 2) (by have := mem_range.1 hg; omega) (ampAt 1 g v)
  --> l2 : ∑ i ∈ range (2 * nL), ∑ i_1 ∈ range (rank 1 i), ((PH (Gam u)) (sqZ (i / 2) (ampAt 1 i i_1) (ampAt 1 i i_1)) + 2 * (PH fun p q r s => Gam u p q s r) (sqZ (i / 2) (ampAt 1 i i_1) (ampAt 1 i i_1))) ≤ ∑ i ∈ range (2 * nL), ∑ i_1 ∈ range (rank 1 i), 3 * (dotS (selfA (i / 2) (ampAt 1 i i_1))) (gam u)
  have l3 := sum_le_sum fun f hf => zero_point u (mem_range.1 hf)
  --> l3 : ∑ i ∈ range nf, (2 * ∑ m ∈ range MM, ∑ b ∈ range ns, (one u (phi (b, m))) ((sph (sl b) m) ((rmul (fR i)) (∑ a ∈ range ns, (commut i a b / 2) • RR om (sl a) (sn a)))) - ((dotS (selfA (modeL i) (recoil i))) (gam u) + (dotS (selfC (modeL i) (recoil i))) (gam u)) / 2) ≤ ∑ i ∈ range nf, (∑ μ ∈ range MM, ⟪(mulD (fluct i μ)) u, (mulD (fluct i μ)) u⟫_ℝ + (PH (Gam u)) (sqZ (modeL i) (recoil i) (recoil i)))
  obtain ⟨l4, l5⟩ := outside u
  --> l4 : (PH (Gam u)) (sqZ 0 (fun r p => outX p r) idS) ≤ (↑nel - 1) * (dotS outX) (gam u)
  --> l5 : (↑nel - 1) * (2 * (dotS idS) (gam u) - ↑nel * ⟪u, u⟫_ℝ) ≤ (PH (Gam u)) (sqZ 0 idS idS)
  replace l5 := mul_le_mul_of_nonneg_left l5 fact_pos.2.2.2.2
  --> l5 : outPair * ((↑nel - 1) * (2 * (dotS idS) (gam u) - ↑nel * ⟪u, u⟫_ℝ)) ≤ outPair * (PH (Gam u)) (sqZ 0 idS idS)
  simp only [sum_sub_distrib] at l1
  --> l1 : ∑ x ∈ range (2 * nL), ∑ x_1 ∈ range (rank 0 x), (2 * if x = 0 then shift x_1 else 0) * (dotS (ampAt 0 x x_1)) (gam u) - ∑ x ∈ range (2 * nL), ∑ x_1 ∈ range (rank 0 x), (dotS (selfA (x / 2) (ampAt 0 x x_1))) (gam u) - ∑ x ∈ range (2 * nL), ∑ x_1 ∈ range (rank 0 x), (if x = 0 then shift x_1 else 0) ^ 2 * ⟪u, u⟫_ℝ ≤ …
  rw [rsingle 0 h0 fun i _ h => by simp [h], rsingle (f := fun g => ∑ v ∈ range (rank 0 g), _ ^ 2 * _) 0 h0 fun i _ h => by simp [h]] at l1
  --> l1 : ∑ x ∈ range (rank 0 0), (2 * if 0 = 0 then shift x else 0) * (dotS (ampAt 0 0 x)) (gam u) - … - ∑ v ∈ range (rank 0 0), (if 0 = 0 then shift v else 0) ^ 2 * ⟪u, u⟫_ℝ ≤ …
  simp only [if_true, ← sum_mul] at l1
  --> l1 : ∑ x ∈ range (rank 0 0), 2 * shift x * (dotS (ampAt 0 0 x)) (gam u) - … - (∑ i ∈ range (rank 0 0), shift i ^ 2) * ⟪u, u⟫_ℝ ≤ …
  simp only [sum_sub_distrib, sum_add_distrib, ← mul_sum] at l2 l3
  --> l2 : ∑ x ∈ range (2 * nL), ∑ x_1 ∈ range (rank 1 x), (PH (Gam u)) (sqZ (x / 2) (ampAt 1 x x_1) (ampAt 1 x x_1)) + 2 * ∑ i ∈ range (2 * nL), ∑ i_1 ∈ range (rank 1 i), … ≤ 3 * ∑ i ∈ range (2 * nL), ∑ i_1 ∈ range (rank 1 i), …
  --> l3 : 2 * ∑ i ∈ range nf, … - ∑ x ∈ range nf, ((dotS (selfA (modeL x) (recoil x))) (gam u) + (dotS (selfC (modeL x) (recoil x))) (gam u)) / 2 ≤ ∑ x ∈ range nf, ∑ μ ∈ range MM, ⟪(mulD (fluct x μ)) u, (mulD (fluct x μ)) u⟫_ℝ + ∑ x ∈ range nf, (PH (Gam u)) (sqZ (modeL x) (recoil x) (recoil x))
  rw [← pull3] at l3
  --> l3 : 2 * ∑ a ∈ range MM, ∑ b ∈ range ns, ∑ c ∈ range nf, (one u (phi (b, a))) ((sph (sl b) a) ((rmul (fR c)) (∑ a ∈ range ns, (commut c a b / 2) • RR om (sl a) (sn a)))) - … ≤ …
  have e : dotS oneU (gam u) = dotS (∑ v ∈ range (rank 0 0), (2 * shift v) • ampAt 0 0 v - ∑ g ∈ range (2 * nL), ∑ v ∈ range (rank 0 g), selfA (g / 2) (ampAt 0 g v) -
      (3 : ℝ) • ∑ g ∈ range (2 * nL), ∑ v ∈ range (rank 1 g), selfA (g / 2) (ampAt 1 g v) -
      ∑ f ∈ range nf, (2 : ℝ)⁻¹ • (selfA (modeL f) (recoil f) + selfC (modeL f) (recoil f)) + (nel - 1 : ℝ) • ((2 : ℝ) • outPair • idS - outX)) (gam u) := by
    rw [dotS_apply, dotS_apply]; refine rcongr fun a _ => rcongr fun b _ => ?_
    --> a : ℕ;  x✝¹ : a < ns;  b : ℕ;  x✝ : b < ns  ⊢ oneU a b * gam u a b = … a b * gam u a b
    by_cases h : sl a = sl b; swap; /-> h : ¬sl a = sl b -/ simp only [gam, h, if_false, mul_zero]
    --> h : sl a = sl b
    rw [oneU, if_pos h]
    --> ⊢ (∑ v ∈ range (rank 0 0), 2 * shift v * ampAt 0 0 v a b - selfSq 0 a b - 3 * selfSq 1 a b - ∑ f ∈ range nf, selfRecoil f a b + (↑nel - 1) * ((2 * if a = b then outPair else 0) - outX a b)) * gam u a b = …
    simp only [Pi.add_apply, Pi.sub_apply, Pi.smul_apply, Finset.sum_apply, smul_eq_mul, selfSq, selfRecoil, selfA, selfC, idS, mul_boole, inv_mul_eq_div]
  simp only [LinearMap.map_add₂, LinearMap.map_sub₂, LinearMap.map_smul₂, LinearMap.map_sum₂, smul_eq_mul, inv_mul_eq_div] at e
  have g (m b) : one u (phi (b, m)) (sph (sl b) m (gS b)) = _ := (congrArg _ (map_sum _ _ _)).trans (map_sum _ _ _)
  --> g : ∀ (m b : ℕ), (one u (phi (b, m))) ((sph (sl b) m) (gS b)) = ∑ x ∈ range nf, (one u (phi (b, m))) ((sph (sl b) m) ((rmul (fR x)) (∑ a ∈ range ns, (commut x a b / 2) • RR om (sl a) (sn a))))
  simp only [g]
  --> ⊢ 2 * ∑ x ∈ range MM, ∑ x_1 ∈ range ns, ∑ x_2 ∈ range nf, (one u (phi (x_1, x))) ((sph (sl x_1) x) ((rmul (fR x_2)) (∑ a ∈ range ns, (commut x_2 a x_1 / 2) • RR om (sl a) (sn a)))) + (dotS oneU) (gam u) - … ≤ …
  rw [KK, map_sub, ZZ_eq, ZZ_eq, ZZ_eq]
  --> ⊢ … ≤ … + ((PH (Gam u)) (Zsq 0 + Zfz + -1 • Zsq 1 + (outPair • sqZ 0 idS idS - sqZ 0 (fun r p => outX p r) idS)) - 2 * ((PH fun p q r s => Gam u p q s r) (Zsq 0 + Zfz + 1 • Zsq 1 + (outPair • sqZ 0 idS idS - sqZ 0 (fun r p => outX p r) idS)) - (PH fun p q r s => Gam u p q s r) (Zsq 0 + Zfz + 0 • Zsq 1 + (outPair • sqZ 0 idS idS - sqZ 0 (fun r p => outX p r) idS))))
  simp only [map_add, map_sub, map_smul, Zsq, Zfz, map_sum (PH _), smul_eq_mul]
  linarith

theorem levels {N : ℕ} {G : Finset (Fin N)} {u : State N} (h1 : Anti G u) (h2 : Anti Gᶜ u) (du : Fin N → Fin 3 → State N)
    (h : ∀ i x, Der ((sl1 i).cut u x) fun k => (sl1 i).cut (du i k) x) :
    0 ≤ ∑ i, (∑ k, ⟪du i k, du i k⟫_ℝ + ⟪u, mulR (fun x : Fin N → Space => pot ‖x i‖) u⟫_ℝ) +
      2 * ∑ m ∈ range MM, ∑ b ∈ range ns, one u (phi (b, m)) (sph (sl b) m (gS b)) + dotS oneU (gam u) +
      (∑ l ∈ range nb, 2 * (2 * l + 1) * ∑ v ∈ range (npauli l), ∑ n ∈ range (nr l), pauli l v n ^ 2) * ⟪u, u⟫_ℝ := by
  have L (i f g) : Lift _ (fun x => ob ((sl1 i).cut u x) f g) _ := lift_TP i f g u u
  --> L : ∀ (i : Fin N) (f g : DF Space), Lift (fun x y => Function.update x i y) (fun x => ob (⋯.cut u x) f g) ⟪u, (TP i f g) u⟫_ℝ
  have V (i) : Lift _ (fun x => ⟪(sl1 i).cut u x, mulR (fun y => pot ‖y‖) ((sl1 i).cut u x)⟫_ℝ) ⟪u, mulR (fun x : Fin N → Space => pot ‖x i‖) u⟫_ℝ :=
    ((sl1 i).lift _ _).congr fun x => by congr 1; ext y; /-> i : Fin N;  x : Fin N → Space;  y : Space  ⊢ (⋯.cut ((mulR fun x => pot ‖x i‖) u) x) y = ((mulR fun y => pot ‖y‖) (⋯.cut u x)) y -/ simp [mulR_apply pot_mod, mulR_apply (mod_at pot_mod i)]
  --> V : ∀ (i : Fin N), Lift (fun x y => Function.update x i y) (fun x => ⟪⋯.cut u x, (mulR fun y => pot ‖y‖) (⋯.cut u x)⟫_ℝ) ⟪u, (mulR fun x => pot ‖x i‖) u⟫_ℝ
  have P := sum_nonneg (s := univ) fun i _ => (sl1 i).nonneg (((Lift.sum univ fun k => (sl1 i).lift (du i k) (du i k)).add (V i)).add (.sum (range MM) fun m =>
    ((Lift.sum (range ns) fun b => L i (sph (sl b) m (gS b)) (phi (b, m))).cmul 2).add
    ((Lift.sum (range ns) fun a => .sum (range ns) fun b => (L i (phi (a, m)) (phi (b, m))).cmul (oneU a b)).add
    (.sum (range nb) fun l => .sum (range (npauli l)) fun v => L i (sph l m (pauliR l v)) (sph l m (pauliR l v)))))) fun x => one_body (h i x)
  --> P : 0 ≤ ∑ i, (∑ i_1, ⟪du i i_1, du i i_1⟫_ℝ + ⟪u, (mulR fun x => pot ‖x i‖) u⟫_ℝ + ∑ i_1 ∈ range MM, (2 * ∑ i_2 ∈ range ns, ⟪u, (TP i ((sph (sl i_2) i_1) (gS i_2)) (phi (i_2, i_1))) u⟫_ℝ + (∑ i_2 ∈ range ns, ∑ i_3 ∈ range ns, oneU i_2 i_3 * ⟪u, (TP i (phi (i_2, i_1)) (phi (i_3, i_1))) u⟫_ℝ + ∑ i_2 ∈ range nb, ∑ i_3 ∈ range (npauli i_2), ⟪u, (TP i ((sph i_2 i_1) (pauliR i_2 i_3)) ((sph i_2 i_1) (pauliR i_2 i_3))) u⟫_ℝ)))
  have e1 : ∑ i, ∑ m ∈ range MM, ∑ b ∈ range ns, ⟪u, TP i (sph (sl b) m (gS b)) (phi (b, m)) u⟫_ℝ =
    ∑ m ∈ range MM, ∑ b ∈ range ns, one u (phi (b, m)) (sph (sl b) m (gS b)) := pull3.symm
  have e2 := mean_scalar u oneU
  --> e2 : ∑ i, ⟪u, (Op i (ten 0 0 oneU)) u⟫_ℝ = (dotS oneU) (gam u)
  simp only [Op_scalar _ (A := oneU) fun a b h => if_neg h, inner_sum, real_inner_smul_right] at e2
  --> e2 : ∑ x, ∑ x_1 ∈ range MM, ∑ x_2 ∈ range ns, ∑ x_3 ∈ range ns, oneU x_2 x_3 * ⟪u, (TP x (phi (x_2, x_1)) (phi (x_3, x_1))) u⟫_ℝ = (dotS oneU) (gam u)
  have e3 : ∑ i, ∑ m ∈ range MM, ∑ l ∈ range nb, ∑ v ∈ range (npauli l), ⟪u, TP i (sph l m (pauliR l v)) (sph l m (pauliR l v)) u⟫_ℝ ≤
      (∑ l ∈ range nb, 2 * (2 * l + 1) * ∑ v ∈ range (npauli l), ∑ n ∈ range (nr l), pauli l v n ^ 2) * ⟪u, u⟫_ℝ := by
    rw [pull3, sum_mul]; refine sum_le_sum fun l hl => ?_
    --> l : ℕ;  hl : l ∈ range nb
    --> ⊢ ∑ a, ∑ b ∈ range MM, ∑ v ∈ range (npauli l), ⟪u, (TP a ((sph l b) (pauliR l v)) ((sph l b) (pauliR l v))) u⟫_ℝ ≤ (2 * (2 * ↑l + 1) * …) * ⟪u, u⟫_ℝ
    rw [pull3, mul_sum, sum_mul]; refine sum_le_sum fun v _ => ?_
    --> v : ℕ;  x✝ : v ∈ range (npauli l)
    --> ⊢ ∑ a, ∑ b ∈ range MM, … ≤ (2 * (2 * ↑l + 1) * ∑ n ∈ range (nr l), pauli l v n ^ 2) * ⟪u, u⟫_ℝ
    rw [sum_comm, rshrink (2 * l + 1) (by have := mem_range.1 hl; sizes) fun m hm => by simp [sph_out (show ¬m ≤ 2 * l by omega)]]
    --> ⊢ ∑ i ∈ range (2 * l + 1), ∑ x, ⟪u, (TP x ((sph l i) (pauliR l v)) ((sph l i) (pauliR l v))) u⟫_ℝ ≤ …
    refine (sum_le_card_nsmul _ _ (2 * (∑ n ∈ range (nr l), pauli l v n ^ 2) * ⟪u, u⟫_ℝ) fun m hm => ?_).trans_eq (by rw [card_range, nsmul_eq_mul]; push_cast; /-> ⊢ (2 * ↑l + 1) * ((2 * ∑ n ∈ range (nr l), pauli l v n ^ 2) * ⟪u, u⟫_ℝ) = … -/ ring)
    --> m : ℕ;  hm : m ∈ range (2 * l + 1)
    --> ⊢ ∑ x, ⟪u, (TP x ((sph l m) (pauliR l v)) ((sph l m) (pauliR l v))) u⟫_ℝ ≤ (2 * ∑ n ∈ range (nr l), pauli l v n ^ 2) * ⟪u, u⟫_ℝ
    have n : ⟪sph l m (pauliR l v), sph l m (pauliR l v)⟫_ℝ = ∑ n ∈ range (nr l), pauli l v n ^ 2 := by
      rw [rinner, sph_inner, if_pos ⟨rfl, rfl, mem_range_succ_iff.1 hm⟩, Complex.ofReal_re, pauliR, map_sum]
      --> ⊢ ∑ x ∈ range (nr l), (rip (∑ n ∈ range (nr l), pauli l v n • RR om l n)) (pauli l v x • RR om l x) = ∑ n ∈ range (nr l), pauli l v n ^ 2
      exact rcongr fun n hn => by simp [RR_orth om_pos, hn, sq]
    rw [← sum_add_sum_compl G, ← n]; /-> ⊢ ∑ i ∈ G, ⟪u, (TP i ((sph l m) (pauliR l v)) ((sph l m) (pauliR l v))) u⟫_ℝ + ∑ i ∈ Gᶜ, ⟪u, (TP i ((sph l m) (pauliR l v)) ((sph l m) (pauliR l v))) u⟫_ℝ ≤ 2 * ⟪(sph l m) (pauliR l v), (sph l m) (pauliR l v)⟫_ℝ * ⟪u, u⟫_ℝ -/ linarith [pauli_group h1 (sph l m (pauliR l v)), pauli_group h2 (sph l m (pauliR l v))]
  simp only [sum_add_distrib, ← mul_sum] at P ⊢; linarith

theorem distinct_ae (N : ℕ) : ∀ᵐ x : Fin N → Space, ∀ i j, i ≠ j → x i ≠ x j := by
  refine ae_all_iff.2 fun i => ae_all_iff.2 fun j => ae_all_iff.2 fun h => ?_
  --> i j : Fin N;  h : i ≠ j  ⊢ ∀ᵐ (a : Fin N → Space), a i ≠ a j
  let F : (Fin N → Space) →ₗ[ℝ] Space := LinearMap.proj (R := ℝ) (φ := fun _ : Fin N => Space) i - LinearMap.proj j
  refine measure_mono_null (fun x hx => ?_) (Measure.addHaar_submodule volume (LinearMap.ker F) fun e => ?_)
  --> x : Fin N → Space;  hx : x ∈ {x | (fun a => a i ≠ a j) x}ᶜ  ⊢ x ∈ ↑F.ker
  · simpa [F, sub_eq_zero] using hx
  --> e : F.ker = ⊤  ⊢ False
  · have : Pi.single i (ax 0) ∈ LinearMap.ker F := e ▸ trivial
    simp [F, h.symm, ax] at this

theorem energy_bound (up : ℕ) {E : ℝ} (hE : E ≤ twice / 2) : EnergyAtLeast nel up E := by
  intro ψ smooth supp anti
  --> ψ : (Fin nel → Space) → ℝ;  smooth : ContDiff ℝ (↑⊤) ψ;  supp : HasCompactSupport ψ
  --> anti : ∀ (i j : Fin nel), i ≠ j → (↑i < up ↔ ↑j < up) → ∀ (x : Fin nel → Space), ψ (x ∘ ⇑(Equiv.swap i j)) = -ψ x
  --> ⊢ E * ∫ (x : Fin nel → Space), ψ x ^ 2 ≤ ∫ (x : Fin nel → Space), kinetic ψ x + potential x * ψ x ^ 2
  have n0 : 0 ≤ ∫ x, ψ x ^ 2 := integral_nonneg fun _ => sq_nonneg _
  refine (mul_le_mul_of_nonneg_right hE n0).trans ?_
  -- The integrand is in fact always integrable, but the other case is immediate.
  --> ⊢ twice / 2 * ∫ (x : Fin nel → Space), ψ x ^ 2 ≤ ∫ (x : Fin nel → Space), kinetic ψ x + potential x * ψ x ^ 2
  by_cases I : Integrable fun x => kinetic ψ x + potential x * ψ x ^ 2
  swap
  --> I : ¬Integrable (fun x => kinetic ψ x + potential x * ψ x ^ 2) volume
  · rw [integral_undef I]; /-> ⊢ twice / 2 * ∫ (x : Fin nel → Space), ψ x ^ 2 ≤ 0 -/ nlinarith [fact_total.1]
  --> I : Integrable (fun x => kinetic ψ x + potential x * ψ x ^ 2) volume
  obtain ⟨u, hu⟩ : ∃ u : State nel, ∀ x, u x = ψ x := ⟨.mk _ (Dec.compact smooth.continuous supp).ofReal, fun _ => rfl⟩
  obtain ⟨du, hd⟩ : ∃ du : Fin nel → Fin 3 → State nel, ∀ i k x, du i k x = fderiv ℝ ψ x (Pi.single i (ax k)) :=
    ⟨fun i k => .mk _ (Dec.compact ((smooth.continuous_fderiv (by simp)).clm_apply continuous_const) (supp.fderiv_apply ℝ (Pi.single i (ax k)))).ofReal, fun _ _ _ => rfl⟩
  let G : Finset (Fin nel) := {i | i.val < up}
  have h1 : Anti G u := fun i hi j hj h => by ext x; simp [G] at hi hj; /-> i j : Fin nel;  h : i ≠ j;  x : Fin nel → Space;  hi : ↑i < up;  hj : ↑j < up  ⊢ ((Sw i j) u) x = (-u) x -/ simp [Sw_apply, hu, anti i j h (by omega)]
  have h2 : Anti Gᶜ u := fun i hi j hj h => by ext x; simp [G] at hi hj; /-> i j : Fin nel;  h : i ≠ j;  x : Fin nel → Space;  hi : up ≤ ↑i;  hj : up ≤ ↑j  ⊢ ((Sw i j) u) x = (-u) x -/ simp [Sw_apply, hu, anti i j h (by omega)]
  have l1 := levels h1 h2 du fun i x k y => by
    --> i : Fin nel;  x : Fin nel → Space;  k : Fin 3;  y : Space
    --> ⊢ HasDerivAt (fun t => (⋯.cut u x) (y + t • ax k)) (((fun k => ⋯.cut (du i k) x) k) y) 0
    have e (t : ℝ) : Function.update x i (y + t • ax k) = Function.update x i y + t • (Pi.single i (ax k) : Fin nel → Space) := by
      funext j; /-> j : Fin nel  ⊢ Function.update x i (y + t • ax k) j = (Function.update x i y + t • Pi.single i (ax k)) j -/ by_cases h : j = i <;> simp [h]
    simp only [Slicer.cut_apply, hu, hd, e]
    --> ⊢ HasDerivAt (fun t => ↑(ψ (Function.update x i y + t • Pi.single i (ax k)))) (↑((fderiv ℝ ψ (Function.update x i y)) (Pi.single i (ax k)))) 0
    exact HasDerivAt.ofReal_comp ((smooth.differentiable (by simp) _).hasFDerivAt.hasLineDerivAt _)
  --> l1 : 0 ≤ ∑ i, (∑ k, ⟪du i k, du i k⟫_ℝ + ⟪u, (mulR fun x => pot ‖x i‖) u⟫_ℝ) + 2 * ∑ m ∈ range MM, ∑ b ∈ range ns, (one u (phi (b, m))) ((sph (sl b) m) (gS b)) + (dotS oneU) (gam u) + (∑ l ∈ range nb, 2 * (2 * ↑l + 1) * ∑ v ∈ range (npauli l), ∑ n ∈ range (nr l), pauli l v n ^ 2) * ⟪u, u⟫_ℝ
  have l2 := squares h1 h2; have l3 := pair_lifted u
  --> l2 : 2 * ∑ m ∈ range MM, ∑ b ∈ range ns, (one u (phi (b, m))) ((sph (sl b) m) (gS b)) + (dotS oneU) (gam u) - (outPair * ↑nel * (↑nel - 1) + ∑ v ∈ range (rank 0 0), shift v ^ 2) * ⟪u, u⟫_ℝ ≤ ∑ f ∈ range nf, ∑ μ ∈ range MM, ⟪(mulD (fluct f μ)) u, (mulD (fluct f μ)) u⟫_ℝ + KK (Gam u)
  --> l3 : KK (Gam u) ≤ ∑ t ∈ univ.offDiag, ⟪u, (mulR fun x => 1 / SS ‖x t.1 - x t.2‖) u⟫_ℝ
  have H := (((HasInt.sum univ fun i _ => (HasInt.sum univ fun k _ => hasInt_sq (du i k)).add (hasInt_mul (mod_at pot_mod i) u)).add
    (.sum (range nf) fun f _ => .sum (range MM) fun μ _ => hasInt_sq (mulD (fluct f μ) u))).add
    (.sum univ.offDiag fun t _ => hasInt_mul (invS_mod (φ := fun x : Fin nel → Space => x t.1 - x t.2) (by fun_prop)) u)).add
    ((hasInt_sq u).cmul (nel * lam - ∑ f ∈ range nf, mean f ^ 2 - nel * ∑ k ∈ range nc, cloudW k - floor0 * nel * (nel - 1)))
  have l4 := integral_mono_ae H.1.int (I.const_mul 2) ((distinct_ae nel).mono fun x hx => by
    --> x : Fin nel → Space;  hx : ∀ (i j : Fin nel), i ≠ j → x i ≠ x j  ⊢ (long)
    have := mul_le_mul_of_nonneg_right (onsager x hx) (sq_nonneg (ψ x))
    --> this : (∑ i, pot ‖x i‖ + ∑ f ∈ range nf, ∑ μ ∈ range MM, Complex.normSq (fluct f μ x) + ∑ t ∈ univ.offDiag, 1 / SS ‖x t.1 - x t.2‖ + (↑nel * lam - ∑ f ∈ range nf, mean f ^ 2 - ↑nel * ∑ k ∈ range nc, cloudW k - floor0 * ↑nel * (↑nel - 1))) * ψ x ^ 2 ≤ 2 * potential x * ψ x ^ 2
    --> ⊢ (long)
    simp only [mulD_apply (fluct_mod _ _), map_mul, hu, hd, Complex.normSq_ofReal, ← sq, sum_add_distrib, ← sum_mul, kinetic, ← sum_div, ax]
    linarith)
  rw [H.2, integral_const_mul] at l4
  --> l4 : ∑ i, (∑ i_1, ⟪du i i_1, du i i_1⟫_ℝ + ⟪u, (mulR fun x => pot ‖x i‖) u⟫_ℝ) + ∑ i ∈ range nf, ∑ i_1 ∈ range MM, ⟪(mulD (fluct i i_1)) u, (mulD (fluct i i_1)) u⟫_ℝ + ∑ i ∈ univ.offDiag, ⟪u, (mulR fun x => 1 / SS ‖x i.1 - x i.2‖) u⟫_ℝ + (↑nel * lam - ∑ f ∈ range nf, mean f ^ 2 - ↑nel * ∑ k ∈ range nc, cloudW k - floor0 * ↑nel * (↑nel - 1)) * ⟪u, u⟫_ℝ ≤ 2 * ∫ (a : Fin nel → Space), kinetic ψ a + potential a * ψ a ^ 2
  rw [show ∫ x, ψ x ^ 2 = ⟪u, u⟫_ℝ by rw [← (hasInt_sq u).2]; simp [hu, sq], twice]
  --> ⊢ (↑nel * lam - ∑ f ∈ range nf, mean f ^ 2 - ↑nel * ∑ k ∈ range nc, cloudW k - (floor0 + outPair) * ↑nel * (↑nel - 1) - ∑ v ∈ range (rank 0 0), shift v ^ 2 - ∑ l ∈ range nb, 2 * (2 * ↑l + 1) * ∑ v ∈ range (npauli l), ∑ n ∈ range (nr l), pauli l v n ^ 2) / 2 * ⟪u, u⟫_ℝ ≤ …
  linarith

theorem claim {b : ℝ} (h : b ≤ claimed) : Claim b := by
  refine energy_bound _ ?_
  --> ⊢ b - selfEnergy ≤ twice / 2
  have := fact_total.2
  --> this : claimed ≤ total
  rw [total, ballR_eq] at this
  --> this : claimed ≤ twice / 2 + 3 / 5 * ↑nel ^ 2 / radius
  rw [selfEnergy, show electrons = nel from rfl]; /-> ⊢ b - 3 / 5 * ↑nel ^ 2 / radius ≤ twice / 2 -/ linarith
end

end Ons
end

theorem main : Facts → Claim (-1.385032) := fun h => @Ons.claim ⟨h⟩ _ (by norm_num [Numerics.claimed])
```
